# Two shapes of BeH₂: bounds proved in Lean

## Problem

I want rigorous lower and upper bounds on the ground-state energy of BeH₂ at a geometry A minus that at a geometry B, in hartree. A is BeH₂ bent to 90 degrees. B is beryllium hydride (BeH₂). The Hamiltonian is the nonrelativistic Coulomb one, with fixed point nuclei, and each energy includes their repulsion. The Lean file below gives their positions in bohr. Each energy is the infimum over states of every spin.

## Result

The exact value is between -0.0208041 and 0.1569263.

## The claim in Lean 4

```lean
import Mathlib

open MeasureTheory

abbrev Space := EuclideanSpace ℝ (Fin 3)

/-- `N` quantum particles: their masses, their potential energy, and a condition on their wave function. -/
structure Particles (N : ℕ) where
  mass : Fin N → ℝ
  potential : (Fin N → Space) → ℝ
  Allowed : ((Fin N → Space) → ℝ) → Prop

def Particles.IsState {N : ℕ} (S : Particles N) (ψ : (Fin N → Space) → ℝ) : Prop :=
  ContDiff ℝ (⊤ : ℕ∞) ψ ∧ HasCompactSupport ψ ∧ S.Allowed ψ ∧ ∫ x, ψ x ^ 2 = 1

noncomputable def kinetic {N : ℕ} (mass : Fin N → ℝ) (ψ : (Fin N → Space) → ℝ)
    (x : Fin N → Space) : ℝ :=
  ∑ i, ∑ k, fderiv ℝ ψ x (Pi.single i (EuclideanSpace.single k 1)) ^ 2 / (2 * mass i)

noncomputable def Particles.energy {N : ℕ} (S : Particles N) (ψ : (Fin N → Space) → ℝ) : ℝ :=
  ∫ x, (kinetic S.mass ψ x + S.potential x * ψ x ^ 2)

noncomputable def Particles.groundEnergy {N : ℕ} (S : Particles N) : ℝ :=
  sInf (S.energy '' {ψ | S.IsState ψ})

/-- The Pauli principle for electrons, of which the first `up` have spin up and the rest spin down. -/
def Pauli {N : ℕ} (up : ℕ) (ψ : (Fin N → Space) → ℝ) : Prop :=
  ∀ i j : Fin N, i ≠ j → (i.val < up ↔ j.val < up) → ∀ x, ψ (x ∘ Equiv.swap i j) = -ψ x

/-- The Coulomb energy of electrons at `x`, among nuclei given as (charge, position). -/
noncomputable def coulomb {N : ℕ} (nuclei : List (ℝ × Space)) (x : Fin N → Space) : ℝ :=
  ∑ i, ((∑ j ∈ Finset.Iio i, 1 / ‖x i - x j‖) - (nuclei.map fun n => n.1 / ‖x i - n.2‖).sum)

/-- The Coulomb repulsion of the nuclei, with each pair counted once. -/
noncomputable def nuclearRepulsion : List (ℝ × Space) → ℝ
  | [] => 0
  | n :: rest => (rest.map fun m => n.1 * m.1 / ‖n.2 - m.2‖).sum + nuclearRepulsion rest

/-- `N` electrons, `up` of them with spin up, among fixed nuclei. -/
noncomputable def molecule (N up : ℕ) (nuclei : List (ℝ × Space)) : Particles N where
  mass _ := 1
  potential x := coulomb nuclei x + nuclearRepulsion nuclei
  Allowed := Pauli up

/-- The same particles, with a further condition on their wave function. -/
def Particles.restrict {N : ℕ} (S : Particles N) (P : ((Fin N → Space) → ℝ) → Prop) : Particles N :=
  { S with Allowed := fun ψ => S.Allowed ψ ∧ P ψ }

/-- The same particles, with `V` added to their potential energy. -/
def Particles.perturb {N : ℕ} (S : Particles N) (V : (Fin N → Space) → ℝ) : Particles N :=
  { S with potential := fun x => S.potential x + V x }

/-- The energy levels, by the min-max principle. They are counted from 0, with multiplicity. -/
noncomputable def Particles.level {N : ℕ} (S : Particles N) (k : ℕ) : ℝ :=
  sInf {E | ∃ ψ : Fin (k + 1) → (Fin N → Space) → ℝ, ∀ c : Fin (k + 1) → ℝ, ∑ a, c a ^ 2 = 1 →
    S.IsState (∑ a, c a • ψ a) ∧ S.energy (∑ a, c a • ψ a) ≤ E}

noncomputable def mean {N : ℕ} (f ψ : (Fin N → Space) → ℝ) : ℝ :=
  ∫ x, f x * ψ x ^ 2

/-- The value of `A` in the ground state, or its least value if there are several: the lower limit of
`A ψ` as the energy of `ψ` tends to the lowest. -/
noncomputable def Particles.groundValue {N : ℕ} (S : Particles N) (A : ((Fin N → Space) → ℝ) → ℝ) : ℝ :=
  sSup {a | ∃ ε > 0, ∀ ψ, S.IsState ψ → S.energy ψ ≤ S.groundEnergy + ε → a ≤ A ψ}

noncomputable def geometryA : List (ℝ × Space) :=
  [(4, !₂[0, 0, 0]), (1, !₂[2.55, 0, 0]), (1, !₂[0, 2.55, 0])]

noncomputable def geometryB : List (ℝ × Space) :=
  [(4, !₂[0, 0, 0]), (1, !₂[0, 0, 2.507]), (1, !₂[0, 0, -2.507])]

noncomputable def quantity : ℝ :=
  (molecule 6 3 geometryA).groundEnergy
    - (molecule 6 3 geometryB).groundEnergy

def Claim (bound : ℝ) : Prop :=
  bound ≤ quantity
```

## Numerical facts

These assertions were checked in ball arithmetic. The proof assumes them, as the proposition `Facts` about exact real numbers, with their definitions in the namespace `Numerics`. A body of `...` stands for an array in the certificate.

```python
bits = 96
def chi(h: Nat, g: Nat) -> Real: ...
def sg(g: Nat, k: Nat) -> Real: ...
def xr(h: Nat, k: Nat) -> Nat: ...
def trt(j: Nat) -> Nat: ...
def pix(m: Nat, a: Nat, b: Nat) -> Nat:
    return max(a,b)*(max(a,b)+1)//2+min(a,b) if max(a,b)<m else m*(m+1)//2+(max(a,b)-m)*m+min(a,b)
def pn(m: Nat, n: Nat) -> Nat:
    return m*(m+1)//2+(n-m)*m
def pb(m: Nat, j: Nat) -> Nat:
    return trt(j) if j<m*(m+1)//2 else m+(j-m*(m+1)//2)//m
def pa(m: Nat, j: Nat) -> Nat:
    return j-pix(m,0,pb(m,j))
assert all(pa(m,pix(m,a,b))==min(a,b) and pb(m,pix(m,a,b))==max(a,b) for m in range(400) for a in range(m) for b in range(400)) #pix
def de(a: Nat, b: Nat) -> Real:
    return real(1) if a==b else 0
rpi = sqrt(pi)
def zg(a: Real) -> Real:
    return sqrt(pi/a)**3
def sG(a: Real, b: Real, r: Real) -> Real:
    return exp(-(a*b/(a+b))*r)*zg(a+b)
def ki(a: Real, r: Real) -> Real:
    s = sqrt(r)
    return erf(s*sqrt(a))/s if 0.0000000001234567<r else 2/rpi*sqrt(a)*boys(0,r*a)
def kr(a: Real, r: Real) -> Real:
    return (r+1/(2*a))*ki(a,r)+exp(-r*a)/(rpi*sqrt(a))
def zn(c: Nat) -> Real:
    return real(4) if c==0 else 1
def q3(s: Nat, k: Nat) -> Nat:
    return (s//2+(1+s%2)*k)%3
@table(36,6)
def q6(s: Nat, k: Nat) -> Nat:
    return q3(s%6,k) if k<3 else 3+q3(s//6,k)
def glo(a: Real, c: Real, x: Real, h: Real) -> Real:
    return exp(-a*(x-c)**2-(a*h*(2*abs(x-c)+h))**2/8)
def ghi(a: Real, c: Real, x: Real, h: Real) -> Real:
    return exp(-a*((x-c)**2-h**2/4))
def bsr(x: Real, k: Nat, a: Nat) -> Nat:
    return a if k==0 else bsr(x,k-1,a+2**(k-1) if a+2**(k-1)<x else a)
def flo(x: Real) -> Nat:
    return 0 if x<0.9 else bsr(x,44,0)
def s4(i: Nat, k: Nat) -> Real:
    return -1 if (k==1 and 2<=i%4) or (k==2 and i%2==1) else 1
def nuA(c: Nat, k: Nat) -> Real:
    return 0 if c==0 or k==2 else (2.55/sqrt(2) if c==1 or k==0 else -(2.55/sqrt(2)))
def nuB(c: Nat, k: Nat) -> Real:
    return 0 if c==0 or k!=2 else (2.507 if c==1 else -2.507)
def UA_al(a: Nat) -> Real: ...
def UA_ce(a: Nat, k: Nat) -> Real: ...
def UA_pm(g: Nat, a: Nat) -> Nat: ...
def UA_lab(p: Nat) -> Nat: ...
def UA_ro(a: Nat) -> Nat: ...
def UA_go(a: Nat) -> Nat: ...
def UA_Cd(p: Nat, a: Nat) -> Real: ...
@table(66,114)
def UA_C0(p: Nat, a: Nat) -> Real:
    return UA_Cd(p,UA_ro(a))*chi(UA_lab(p),UA_go(a))
assert all(0<UA_al(a) for a in range(114)) and all(UA_lab(p)<4 for p in range(66)) and all(UA_pm(g,a)<114 and UA_pm(g,UA_pm(g,a))==a and UA_al(UA_pm(g,a))==UA_al(a) and all(UA_ce(UA_pm(g,a),k)==sg(g,k)*UA_ce(a,k) for k in range(3)) and all(UA_C0(p,UA_pm(g,a))==chi(UA_lab(p),g)*UA_C0(p,a) for p in range(66)) for g in range(4) for a in range(114)) #UA_bas
assert all(sg(g,k)*sg(g,k)==1 for g in range(4) for k in range(3)) and all(xr(h,k)<4 and all(chi(xr(h,k),g)==chi(h,g)*chi(k,g) and chi(h,g)*chi(h,g)==1 for g in range(4)) and (h==k or sum(chi(h,g)*chi(k,g) for g in range(4))==0) for h in range(4) for k in range(4)) #UA_grp
def UA_dd(a: Nat, b: Nat) -> Real:
    return sum((UA_ce(a,k)-UA_ce(b,k))**2 for k in range(3))
@table(114,114)
def UA_S(a: Nat, b: Nat) -> Real:
    return sG(UA_al(a),UA_al(b),UA_dd(a,b))
def UA_md(a: Nat, b: Nat, k: Nat) -> Real:
    return UA_al(a)/(UA_al(a)+UA_al(b))*UA_ce(a,k)+UA_al(b)/(UA_al(a)+UA_al(b))*UA_ce(b,k)
def UA_dn(c: Nat, a: Nat, b: Nat) -> Real:
    return sum((UA_md(a,b,k)-nuA(c,k))**2 for k in range(3))
def UA_Tk(a: Nat, b: Nat) -> Real:
    return UA_al(a)*UA_al(b)/(UA_al(a)+UA_al(b))*(6-4*(UA_al(a)*UA_al(b)/(UA_al(a)+UA_al(b)))*UA_dd(a,b))*UA_S(a,b)
def UA_Vn(c: Nat, a: Nat, b: Nat) -> Real:
    return UA_S(a,b)*ki(UA_al(a)+UA_al(b),UA_dn(c,a,b))
def UA_Rn(c: Nat, a: Nat, b: Nat) -> Real:
    return UA_S(a,b)*kr(UA_al(a)+UA_al(b),UA_dn(c,a,b))
@table(66,114)
def UA_SC(q: Nat, a: Nat) -> Real:
    return sum(UA_S(a,b)*UA_C0(q,b) for b in range(114))
@table(66,66)
def UA_S0(p: Nat, q: Nat) -> Real:
    return sum(UA_C0(p,a)*UA_SC(q,a) for a in range(114))
@table(66,66)
def UA_Lc(i: Nat, j: Nat) -> Real:
    return (UA_S0(i,j)-sum(UA_Lc(i,k)*UA_Lc(j,k) for k in range(j)))/UA_Lc(j,j) if j<i else (sqrt(UA_S0(i,i)-sum(UA_Lc(i,k)*UA_Lc(i,k) for k in range(j))) if i==j else 0)
assert all(0<UA_Lc(i,i) for i in range(66)) #UA_lc
@table(66,114)
def UA_C(p: Nat, a: Nat) -> Real:
    return (UA_C0(p,a)-sum(UA_Lc(p,j)*UA_C(j,a) for j in range(p)))/UA_Lc(p,p)
def UA_1rp(a: Nat, b: Nat) -> Nat: ...
def UA_1gp(a: Nat, b: Nat) -> Nat: ...
def UA_1ra(j: Nat) -> Nat: ...
def UA_1rb(j: Nat) -> Nat: ...
@table(2*2271)
def UA_1cn(j: Nat) -> Nat:
    return sum(1 if UA_1rp(a,b)==j else 0 for a in range(114) for b in range(114))
assert all(UA_1ra(k)<114 and UA_1rb(k)<114 for k in range(2271)) and all(UA_1rp(a,b)<2*2271 and UA_1gp(a,b)<4 and UA_pm(UA_1gp(a,b),a)==(UA_1ra(UA_1rp(a,b)//2) if UA_1rp(a,b)%2==0 else UA_1rb(UA_1rp(a,b)//2)) and UA_pm(UA_1gp(a,b),b)==(UA_1rb(UA_1rp(a,b)//2) if UA_1rp(a,b)%2==0 else UA_1ra(UA_1rp(a,b)//2)) for a in range(114) for b in range(114)) #UA_1orb
assert all(a<114 or UA_C0(p,a)==0 for p in range(66) for a in range(114)) and all(a<114 or UA_C0(p,a)==0 for p in range(66) for a in range(114)) and all(a<114 or UA_C0(p,a)==0 for p in range(66) for a in range(114)) and all(a<114 or UA_C0(p,a)==0 for p in range(66) for a in range(114)) #UA_1sup
@table(2271,3)
def UA_1ml(k: Nat, t: Nat) -> Real:
    return UA_md(UA_1ra(k),UA_1rb(k),t)
@table(pn(114,114),3)
def UA_1mr(j: Nat, t: Nat) -> Real:
    return UA_md(pa(114,j),pb(114,j),t)
def UA_1I0(k: Nat, j: Nat) -> Real:
    x = UA_al(UA_1ra(k))+UA_al(UA_1rb(k))
    y = UA_al(pa(114,j))+UA_al(pb(114,j))
    return UA_S(UA_1ra(k),UA_1rb(k))*UA_S(pa(114,j),pb(114,j))*ki(x*y/(x+y),sum((UA_1ml(k,t)-UA_1mr(j,t))**2 for t in range(3)))
@table(2271,pn(114,114))
def UA_1I(k: Nat, j: Nat) -> Real:
    return UA_1I0(k,j)
@table(2271,66,114)
def UA_1T1(k: Nat, p: Nat, d: Nat) -> Real:
    return sum(UA_C(p,c)*UA_1I(k,pix(114,c,d)) for c in range(114))
def UA_1T3(k: Nat, p: Nat, q: Nat) -> Real:
    return sum(UA_C(q,d)*UA_1T1(k,p,d) for d in range(114))
@table(pn(66,66),2271)
def UA_1T2(v: Nat, k: Nat) -> Real:
    return 0 if pb(66,v)<0 else UA_1T3(k,pa(66,v),pb(66,v))
@table(pn(66,66),2271)
def UA_1Wt(u: Nat, k: Nat) -> Real:
    return UA_1cn(2*k)*(UA_C(pa(66,u),UA_1ra(k))*UA_C(pb(66,u),UA_1rb(k)))+UA_1cn(2*k+1)*(UA_C(pa(66,u),UA_1rb(k))*UA_C(pb(66,u),UA_1ra(k)))
@table(pn(66,66),pn(66,66))
def UA_1O(u: Nat, v: Nat) -> Real:
    return 0 if pb(66,v)<0 or (1==1 and u<v) or xr(UA_lab(pa(66,u)),UA_lab(pb(66,u)))!=xr(UA_lab(pa(66,v)),UA_lab(pb(66,v))) else sum(UA_1Wt(u,k)*UA_1T2(v,k) for k in range(2271))
def UA_1E(r: Nat, s: Nat, p: Nat, q: Nat) -> Real:
    return UA_1O(pix(66,r,s),pix(66,p,q))
def UA_1F(r: Nat, s: Nat, p: Nat, q: Nat) -> Real:
    return UA_1E(p,q,r,s) if pix(66,r,s)<pix(66,p,q) else UA_1E(r,s,p,q)
@table(114,114)
def UA_Hp(a: Nat, b: Nat) -> Real:
    return 1/2*UA_Tk(a,b)-sum(zn(c)*UA_Vn(c,a,b) for c in range(3))
@table(66,114)
def UA_HC(q: Nat, a: Nat) -> Real:
    return sum(UA_Hp(a,b)*UA_C(q,b) for b in range(114))
@table(66,66)
def UA_h(p: Nat, q: Nat) -> Real:
    return sum(UA_C(p,a)*UA_HC(q,a) for a in range(114))
def UA_oc(d: Nat, k: Nat) -> Nat: ...
def UA_co(d: Nat) -> Real: ...
def UA_mm(d: Nat, f: Nat, s: Nat, m: Nat) -> Nat:
    return 0 if UA_oc(d,m)==UA_oc(f,q6(s,m)) else 1
@table(9000,6,66)
def UA_ab(d: Nat, m: Nat, p: Nat) -> Nat:
    return 1 if sum(1 if UA_oc(d,q6(s,m))==p else 0 for s in range(36))==0 else 0
def UA_kh(d: Nat, f: Nat, s: Nat) -> Real:
    return sum((UA_h(UA_oc(d,i),UA_oc(f,q6(s,i))) if sum(0 if m==i else UA_mm(d,f,s,m) for m in range(6))==0 else 0) for i in range(6))+1/2*sum((0 if i==j else (UA_1F(UA_oc(d,i),UA_oc(f,q6(s,i)),UA_oc(d,j),UA_oc(f,q6(s,j))) if sum(0 if m==i or m==j else UA_mm(d,f,s,m) for m in range(6))==0 else 0)) for i in range(6) for j in range(6))
def UA_sn(s: Nat) -> Real:
    return real(1) if (s+s//6)%2==0 else -1
UA_eH = sum(UA_co(d)*sum((0 if 2<sum(UA_ab(f,m,UA_oc(d,m)) for m in range(6)) else UA_co(f)*sum((0 if 2<sum(UA_mm(d,f,s,m) for m in range(6)) else UA_sn(s)*UA_kh(d,f,s)) for s in range(36))) for f in range(9000)) for d in range(9000))
UA_eS = sum(UA_co(d)*sum((0 if 0<sum(UA_ab(f,m,UA_oc(d,m)) for m in range(6)) else UA_co(f)*sum((0 if 0<sum(UA_mm(d,f,s,m) for m in range(6)) else UA_sn(s)) for s in range(36))) for f in range(9000)) for d in range(9000))
assert all(UA_oc(d,k)<66 for d in range(9000) for k in range(6)) and 0<UA_eS and show(UA_eH/UA_eS)<(-19.238747) #UA_fin
def A_al(a: Nat) -> Real: ...
def A_ce(a: Nat, k: Nat) -> Real: ...
def A_pm(g: Nat, a: Nat) -> Nat: ...
def A_lab(p: Nat) -> Nat: ...
def A_ro(a: Nat) -> Nat: ...
def A_go(a: Nat) -> Nat: ...
def A_Cd(p: Nat, a: Nat) -> Real: ...
@table(329,1594)
def A_C0(p: Nat, a: Nat) -> Real:
    return A_Cd(p,A_ro(a))*chi(A_lab(p),A_go(a))
assert all(0<A_al(a) for a in range(1594)) and all(A_lab(p)<4 for p in range(329)) and all(A_pm(g,a)<1594 and A_pm(g,A_pm(g,a))==a and A_al(A_pm(g,a))==A_al(a) and all(A_ce(A_pm(g,a),k)==sg(g,k)*A_ce(a,k) for k in range(3)) and all(A_C0(p,A_pm(g,a))==chi(A_lab(p),g)*A_C0(p,a) for p in range(329)) for g in range(4) for a in range(1594)) #A_bas
assert all(sg(g,k)*sg(g,k)==1 for g in range(4) for k in range(3)) and all(xr(h,k)<4 and all(chi(xr(h,k),g)==chi(h,g)*chi(k,g) and chi(h,g)*chi(h,g)==1 for g in range(4)) and (h==k or sum(chi(h,g)*chi(k,g) for g in range(4))==0) for h in range(4) for k in range(4)) #A_grp
def A_dd(a: Nat, b: Nat) -> Real:
    return sum((A_ce(a,k)-A_ce(b,k))**2 for k in range(3))
@table(1594,1594)
def A_S(a: Nat, b: Nat) -> Real:
    return sG(A_al(a),A_al(b),A_dd(a,b))
def A_md(a: Nat, b: Nat, k: Nat) -> Real:
    return A_al(a)/(A_al(a)+A_al(b))*A_ce(a,k)+A_al(b)/(A_al(a)+A_al(b))*A_ce(b,k)
def A_dn(c: Nat, a: Nat, b: Nat) -> Real:
    return sum((A_md(a,b,k)-nuA(c,k))**2 for k in range(3))
def A_Tk(a: Nat, b: Nat) -> Real:
    return A_al(a)*A_al(b)/(A_al(a)+A_al(b))*(6-4*(A_al(a)*A_al(b)/(A_al(a)+A_al(b)))*A_dd(a,b))*A_S(a,b)
def A_Vn(c: Nat, a: Nat, b: Nat) -> Real:
    return A_S(a,b)*ki(A_al(a)+A_al(b),A_dn(c,a,b))
def A_Rn(c: Nat, a: Nat, b: Nat) -> Real:
    return A_S(a,b)*kr(A_al(a)+A_al(b),A_dn(c,a,b))
@table(329,1594)
def A_SC(q: Nat, a: Nat) -> Real:
    return sum(A_S(a,b)*A_C0(q,b) for b in range(1594))
@table(329,329)
def A_S0(p: Nat, q: Nat) -> Real:
    return sum(A_C0(p,a)*A_SC(q,a) for a in range(1594))
@table(329,329)
def A_Lc(i: Nat, j: Nat) -> Real:
    return (A_S0(i,j)-sum(A_Lc(i,k)*A_Lc(j,k) for k in range(j)))/A_Lc(j,j) if j<i else (sqrt(A_S0(i,i)-sum(A_Lc(i,k)*A_Lc(i,k) for k in range(j))) if i==j else 0)
assert all(0<A_Lc(i,i) for i in range(329)) #A_lc
@table(329,1594)
def A_C(p: Nat, a: Nat) -> Real:
    return (A_C0(p,a)-sum(A_Lc(p,j)*A_C(j,a) for j in range(p)))/A_Lc(p,p)
def A_ma(i: Nat) -> Real: ...
def A_mc(i: Nat, k: Nat) -> Real: ...
def A_mw(i: Nat) -> Real: ...
assert all(0<A_ma(i) and 0<A_mw(i) and all(abs(A_mc(i,k))<=23 for k in range(3)) for i in range(1066)) #A_mix
def A_Lx(d: Nat, j: Nat) -> Real: ...
def A_LH(d: Nat, j: Nat) -> Real: ...
def A_Ln(d: Nat) -> Nat: ...
assert all(0<A_Ln(d) and A_Lx(d,0)<=(-23 if d==0 else 0) and 23<=A_Lx(d,A_Ln(d)) and all(A_Lx(d,j)<A_Lx(d,j+1) and A_Lx(d,j+1)-A_Lx(d,j)<=A_LH(d,j) and A_Lx(d,j+1)-A_Lx(d,j)<=A_LH(d,j+1) for j in range(A_Ln(d))) for d in range(3)) #A_Lgrid
@table(3,A_Ln(0)+1,1066)
def A_Lg(d: Nat, j: Nat, i: Nat) -> Real:
    return A_mw(i)*glo(A_ma(i),A_mc(i,d),A_Lx(d,j),A_LH(d,j)) if d==0 else glo(A_ma(i),A_mc(i,d),A_Lx(d,j),A_LH(d,j))+glo(A_ma(i),-A_mc(i,d),A_Lx(d,j),A_LH(d,j))
def A_Ux(d: Nat, j: Nat) -> Real: ...
def A_UH(d: Nat, j: Nat) -> Real: ...
def A_Un(d: Nat) -> Nat: ...
assert all(0<A_Un(d) and A_Ux(d,0)<=(-23 if d==0 else 0) and 23<=A_Ux(d,A_Un(d)) and all(A_Ux(d,j)<A_Ux(d,j+1) and A_Ux(d,j+1)-A_Ux(d,j)<=A_UH(d,j) and A_Ux(d,j+1)-A_Ux(d,j)<=A_UH(d,j+1) for j in range(A_Un(d))) for d in range(3)) #A_Ugrid
@table(3,A_Un(0)+1,1066)
def A_Ug(d: Nat, j: Nat, i: Nat) -> Real:
    return A_mw(i)/A_ma(i)*ghi(A_ma(i),A_mc(i,d),A_Ux(d,j),A_UH(d,j)) if d==0 else ghi(A_ma(i),A_mc(i,d),A_Ux(d,j),A_UH(d,j))+ghi(A_ma(i),-A_mc(i,d),A_Ux(d,j),A_UH(d,j))
def A_us(i: Nat) -> Real: ...
def A_ws(r: Nat) -> Nat: ...
def A_wl(r: Nat) -> Nat: ...
def A_wr(d: Nat, j: Nat) -> Nat: ...
@table(3,A_Ln(0)+1,1066)
def A_LN(d: Nat, j: Nat, i: Nat) -> Nat:
    return flo(real(67108864 if d==0 else 2097152)*A_Lg(d,j,i)-0.12345)
@table(3,A_Un(0)+1,1066)
def A_UN(d: Nat, j: Nat, i: Nat) -> Nat:
    return 1+flo(1048576*A_Ug(d,j,i)+0.12345)
assert all(A_LN(d,j,i)==0 or A_LN(d,j,i)<=real(67108864 if d==0 else 2097152)*A_Lg(d,j,i) for d in range(3) for j in range(A_Ln(d)+1) for i in range(1066)) and all(1048576*A_Ug(d,j,i)<=A_UN(d,j,i) for d in range(3) for j in range(A_Un(d)+1) for i in range(1066)) #A_rnd
def A_wsum(a: Nat, b: Nat, c: Nat, s: Nat, m: Nat) -> Real:
    return real(sum(A_LN(0,a,s+i)*A_LN(1,b,s+i)//2097152*A_LN(2,c,s+i) for i in range(min(m,1066-s))))/140737488355328
def A_qn(m: Nat, a: Nat, b: Nat, c: Nat) -> Real:
    return ((A_Lx(0,a)-nuA(m,0))**2-A_LH(0,a)**2/4)+((A_Lx(1,b)-nuA(m,1))**2-A_LH(1,b)**2/4)+((A_Lx(2,c)-nuA(m,2))**2-A_LH(2,c)**2/4)+0.0002**2
assert all(all(0<A_qn(m,a,b,c) for m in range(3)) and 1.05*sum(zn(m)*(1/sqrt(A_qn(m,a,b,c))) for m in range(3))<=0.32+A_wsum(a,b,c,A_ws(A_wr(0,a)+A_wr(1,b)+A_wr(2,c)),A_wl(A_wr(0,a)+A_wr(1,b)+A_wr(2,c))) for a in range(A_Ln(0)+1) for b in range(A_Ln(1)+1) for c in range(A_Ln(2)+1)) #A_glo
assert all(real(sum(A_UN(0,a,i)*A_UN(1,b,i)*A_UN(2,c,i) for i in range(1066)))/1152921504606846976<=0.605 for a in range(A_Un(0)+1) for b in range(A_Un(1)+1) for c in range(A_Un(2)+1)) #A_ghi
assert all(A_us(4*1066+k)!=0 for k in range(329)) #A_us
@table(4*1066,3)
def A_fc(i: Nat, k: Nat) -> Real:
    return s4(i,k)*A_mc(i//4,k)
@table(4*1066)
def A_zf(i: Nat) -> Real:
    return zg(A_ma(i//4))
@table(1594)
def A_zb(a: Nat) -> Real:
    return zg(A_al(a))
p4A_ = 4*pi
def A_Gff(i: Nat, j: Nat) -> Real:
    return A_zf(i)*A_zf(j)*ki(A_ma(i//4)*A_ma(j//4)/(A_ma(i//4)+A_ma(j//4)),sum((A_fc(i,k)-A_fc(j,k))**2 for k in range(3)))/p4A_
@table(4*1066,1594)
def A_Gfb(i: Nat, b: Nat) -> Real:
    return A_zf(i)*A_zb(b)*ki(A_ma(i//4)*A_al(b)/(A_ma(i//4)+A_al(b)),sum((A_fc(i,k)-A_ce(b,k))**2 for k in range(3)))/p4A_
@table(1594,1594)
def A_Gbb(a: Nat, b: Nat) -> Real:
    return A_zb(a)*A_zb(b)*ki(A_al(a)*A_al(b)/(A_al(a)+A_al(b)),A_dd(a,b))/p4A_
def A_Bm(p: Nat, q: Nat) -> Real: ...
@table(329,1594)
def A_Cp(p: Nat, a: Nat) -> Real:
    return sum(A_Bm(p,q)*A_C(q,a) for q in range(329))
@table(329,1594)
def A_GC(q: Nat, a: Nat) -> Real:
    return sum(A_Gbb(a,b)*A_Cp(q,b) for b in range(1594))
def A_Ud(i: Nat, k: Nat) -> Nat: ...
@table(4*1066+329,329)
def A_Un2(i: Nat, k: Nat) -> Nat:
    return (A_Ud(i//4,k) if 0<chi(A_lab(k),i%4) else 65536-A_Ud(i//4,k)) if i<4*1066 else 32768+(1 if i==4*1066+k else 0)
@table(4*1066+329)
def A_Us(i: Nat) -> Nat:
    return sum(A_Un2(i,k) for k in range(329))
def A_UU(i: Nat, j: Nat) -> Real:
    return A_us(i)*A_us(j)*(real(sum(A_Un2(i,k)*A_Un2(j,k) for k in range(329))+329*32768*32768)-real(32768*(A_Us(i)+A_Us(j))))
def A_Gall(i: Nat, j: Nat) -> Real:
    return A_Gff(i,j) if i<4*1066 else (sum(A_Gfb(j,b)*A_Cp(i-4*1066,b) for b in range(1594)) if j<4*1066 else sum(A_Cp(i-4*1066,a)*A_GC(j-4*1066,a) for a in range(1594)))
def A_dg(i: Nat) -> Real:
    return 0.18246*A_zf(i)/A_mw(i//4) if i<4*1066 else -0.18246
assert psd(4*1066+329,lambda i,j: 0 if i<j else (1 if i==j else real(2))*((A_dg(i) if i==j else 0)-A_Gall(i,j)+A_UU(i,j))) #A_crude
def A_pd(p: Nat, a: Nat) -> Real: ...
def A_fd(c: Nat, p: Nat, a: Nat) -> Real: ...
def A_Y(p: Nat, q: Nat) -> Real: ...
@table(329,1594)
def A_ph(p: Nat, a: Nat) -> Real:
    return A_pd(p,A_ro(a))*chi(A_lab(p),A_go(a))
@table(3,329,1594)
def A_f(c: Nat, p: Nat, a: Nat) -> Real:
    return chi(A_lab(p),A_go(a))*(A_fd(0,p,A_ro(a)) if c==0 else A_fd(1,p,A_ro(a))+(1 if c==1 else -1)*chi(2,A_go(a))*A_fd(2,p,A_ro(a)))
@table(329,1594)
def A_y(p: Nat, a: Nat) -> Real:
    return sum(A_Y(p,q)*A_C(q,a) for q in range(329))
@table(329,1594)
def A_fT(p: Nat, a: Nat) -> Real:
    return 2*(A_y(p,a)-0.32*A_ph(p,a)+sum(zn(c)*A_f(c,p,a) for c in range(3)))
@table(329,1594)
def A_uu(p: Nat, a: Nat) -> Real:
    return -2*A_y(p,a)+40*sum(zn(c)*A_f(c,p,a) for c in range(3))+50*A_fT(p,a)+0.32*A_ph(p,a)
@table(1594,1594)
def A_Ap(a: Nat, b: Nat) -> Real:
    return -24.5*A_Tk(a,b)-21*sum(zn(c)*A_Vn(c,a,b) for c in range(3))
@table(3,1594,1594)
def A_Rp(c: Nat, a: Nat, b: Nat) -> Real:
    return A_Rn(c,a,b)
@table(329,1594)
def A_Sp(q: Nat, a: Nat) -> Real:
    return sum(A_S(a,b)*A_ph(q,b) for b in range(1594))
@table(329,1594)
def A_Aq(q: Nat, a: Nat) -> Real:
    return sum(A_Ap(a,b)*A_ph(q,b) for b in range(1594))
@table(329,1594)
def A_Gq(q: Nat, a: Nat) -> Real:
    return sum(A_Gbb(a,b)*A_fT(q,b) for b in range(1594))
@table(3,329,1594)
def A_Rq(c: Nat, q: Nat, a: Nat) -> Real:
    return sum(A_Rp(c,a,b)*A_f(c,q,b) for b in range(1594))
@table(329,329)
def A_er(p: Nat, q: Nat) -> Real:
    return A_Bm(p,q)-sum(A_Cp(p,a)*A_Sp(q,a) for a in range(1594))
def A_Ht(p: Nat, q: Nat) -> Real:
    return sum(A_ph(p,a)*A_Aq(q,a) for a in range(1594))+sum(A_uu(p,a)*A_Sp(q,a) for a in range(1594))-25*sum(A_fT(p,a)*A_Gq(q,a) for a in range(1594))-20*sum(zn(c)*sum(A_f(c,p,a)*A_Rq(c,q,a) for a in range(1594)) for c in range(3))+2*A_Y(p,q)-sum(A_er(k,p)*A_er(k,q) for k in range(329))
def A_1rp(a: Nat, b: Nat) -> Nat: ...
def A_1gp(a: Nat, b: Nat) -> Nat: ...
def A_1ra(j: Nat) -> Nat: ...
def A_1rb(j: Nat) -> Nat: ...
@table(2*2424)
def A_1cn(j: Nat) -> Nat:
    return sum(1 if A_1rp(a,b)==j else 0 for a in range(122) for b in range(122))
assert all(A_1ra(k)<1594 and A_1rb(k)<1594 for k in range(2424)) and all(A_1rp(a,b)<2*2424 and A_1gp(a,b)<4 and A_pm(A_1gp(a,b),a)==(A_1ra(A_1rp(a,b)//2) if A_1rp(a,b)%2==0 else A_1rb(A_1rp(a,b)//2)) and A_pm(A_1gp(a,b),b)==(A_1rb(A_1rp(a,b)//2) if A_1rp(a,b)%2==0 else A_1ra(A_1rp(a,b)//2)) for a in range(122) for b in range(122)) #A_1orb
assert all(a<122 or A_C0(p,a)==0 for p in range(70) for a in range(1594)) and all(a<122 or A_C0(p,a)==0 for p in range(70) for a in range(1594)) and all(a<122 or A_C0(p,a)==0 for p in range(70) for a in range(1594)) and all(a<122 or A_C0(p,a)==0 for p in range(70) for a in range(1594)) #A_1sup
@table(2424,3)
def A_1ml(k: Nat, t: Nat) -> Real:
    return A_md(A_1ra(k),A_1rb(k),t)
@table(pn(122,122),3)
def A_1mr(j: Nat, t: Nat) -> Real:
    return A_md(pa(122,j),pb(122,j),t)
def A_1I0(k: Nat, j: Nat) -> Real:
    x = A_al(A_1ra(k))+A_al(A_1rb(k))
    y = A_al(pa(122,j))+A_al(pb(122,j))
    return A_S(A_1ra(k),A_1rb(k))*A_S(pa(122,j),pb(122,j))*kr(x*y/(x+y),sum((A_1ml(k,t)-A_1mr(j,t))**2 for t in range(3)))
@table(2424,pn(122,122))
def A_1I(k: Nat, j: Nat) -> Real:
    return A_1I0(k,j)
@table(2424,70,122)
def A_1T1(k: Nat, p: Nat, d: Nat) -> Real:
    return sum(A_C(p,c)*A_1I(k,pix(122,c,d)) for c in range(122))
def A_1T3(k: Nat, p: Nat, q: Nat) -> Real:
    return sum(A_C(q,d)*A_1T1(k,p,d) for d in range(122))
@table(pn(70,70),2424)
def A_1T2(v: Nat, k: Nat) -> Real:
    return 0 if pb(70,v)<0 else A_1T3(k,pa(70,v),pb(70,v))
@table(pn(70,70),2424)
def A_1Wt(u: Nat, k: Nat) -> Real:
    return A_1cn(2*k)*(A_C(pa(70,u),A_1ra(k))*A_C(pb(70,u),A_1rb(k)))+A_1cn(2*k+1)*(A_C(pa(70,u),A_1rb(k))*A_C(pb(70,u),A_1ra(k)))
@table(pn(70,70),pn(70,70))
def A_1O(u: Nat, v: Nat) -> Real:
    return 0 if pb(70,v)<0 or (1==1 and u<v) or xr(A_lab(pa(70,u)),A_lab(pb(70,u)))!=xr(A_lab(pa(70,v)),A_lab(pb(70,v))) else sum(A_1Wt(u,k)*A_1T2(v,k) for k in range(2424))
def A_1E(r: Nat, s: Nat, p: Nat, q: Nat) -> Real:
    return A_1O(pix(70,r,s),pix(70,p,q))
def A_1F(r: Nat, s: Nat, p: Nat, q: Nat) -> Real:
    return A_1E(p,q,r,s) if pix(70,r,s)<pix(70,p,q) else A_1E(r,s,p,q)
# Left out here: 116 repetitive lines, which define A_2rp, A_2gp, A_2ra, A_2rb, A_2cn, A_2ml, A_2mr, A_2I0, A_2I, A_2T1, A_2T3, A_2T2 and more.

def A_Sd(k: Nat, t: Nat) -> Nat: ...
def A_Ss(k: Nat) -> Real: ...
def A_Sll(k: Nat) -> Nat: ...
@table(4901)
def A_Sl(k: Nat) -> Nat:
    return A_Sll(k)%8
def A_Sr(h: Nat) -> Nat: ...
@table(4901)
def A_Sm(k: Nat) -> Nat:
    return sum(A_Sd(k,t) for t in range(A_Sr(A_Sl(k))))
@table(4901,4901)
def A_St(k: Nat, j: Nat) -> Nat:
    return sum(A_Sd(k,t)*A_Sd(j,t) for t in range(A_Sr(A_Sl(k)))) if A_Sl(k)==A_Sl(j) else 0
def A_SZ(k: Nat, j: Nat) -> Real:
    return A_Ss(k)*A_Ss(j)*(real(A_St(k,j)+A_Sr(A_Sl(k))*32768*32768)-real(32768*(A_Sm(k)+A_Sm(j)))) if A_Sl(k)==A_Sl(j) else 0
def A_Td(k: Nat, t: Nat) -> Nat: ...
def A_Ts(k: Nat) -> Real: ...
def A_Tll(k: Nat) -> Nat: ...
@table(4901)
def A_Tl(k: Nat) -> Nat:
    return A_Tll(k)%8
def A_Tr(h: Nat) -> Nat: ...
@table(4901)
def A_Tm(k: Nat) -> Nat:
    return sum(A_Td(k,t) for t in range(A_Tr(A_Tl(k))))
@table(4901,4901)
def A_Tt(k: Nat, j: Nat) -> Nat:
    return sum(A_Td(k,t)*A_Td(j,t) for t in range(A_Tr(A_Tl(k)))) if A_Tl(k)==A_Tl(j) else 0
def A_TZ(k: Nat, j: Nat) -> Real:
    return A_Ts(k)*A_Ts(j)*(real(A_Tt(k,j)+A_Tr(A_Tl(k))*32768*32768)-real(32768*(A_Tm(k)+A_Tm(j)))) if A_Tl(k)==A_Tl(j) else 0
def A_ld(a: Nat, t: Nat) -> Real: ...
def A_dr(r: Nat) -> Real: ...
def A_Lm(a: Nat, c: Nat) -> Real:
    return sum(A_ld(a,t)*A_ld(c,t) for t in range(70))
@table(70,70)
def A_La(a: Nat, c: Nat) -> Real:
    return A_Lm(a,c)
def A_id(a: Nat, b: Nat) -> Nat:
    return 1+a*70+b
def A_hP(a: Nat, c: Nat) -> Real:
    return 5*A_La(a,c)+sum(A_SZ(A_id(p,a),A_id(p,c))+3*A_TZ(A_id(p,a),A_id(p,c)) for p in range(70))+2*A_SZ(0,A_id(a,c))-de(a,c)*(10*0.0443318+5*0.11601+(5*0.11601 if a<3 else 0))
def A_hh(p: Nat, q: Nat) -> Real:
    return A_hP(p,q) if p<70 and q<70 else (-A_dr(p) if p==q and p<205 else 0)
assert psd(329,lambda p,q: A_Ht(p,q)-A_hh(p,q)) #A_one
assert all(A_dr(r)<=5*0.11601 for r in range(205)) and -19.332011<=show(-30*0.11601-30*0.0443318-A_SZ(0,0)-6*0.32) #A_fin
def A_W(a: Nat, b: Nat, c: Nat, d: Nat) -> Real:
    return A_SZ(A_id(c,a),A_id(b,d))-A_TZ(A_id(c,a),A_id(b,d))-2*A_TZ(A_id(d,a),A_id(b,c))-(A_La(a,c)-de(a,c)*(0.0443318+(0.11601 if b<3 else 0)) if b==d else 0)
def A_ka(k: Nat) -> Nat: ...
def A_kb(k: Nat) -> Nat: ...
def A_kx(a: Nat, b: Nat) -> Nat: ...
def A_st(k: Nat) -> Nat: ...
def A_ln(k: Nat) -> Nat: ...
@table(2890)
def A_kl(k: Nat) -> Nat:
    return xr(A_lab(A_ka(k)),A_lab(A_kb(k)))
assert all((A_ka(k)<70 and A_kb(k)<70) or (A_ka(k)<3 and 70<=A_kb(k) and A_kb(k)<205) for k in range(2890)) and all(A_kx(a,b)<2890 and ((A_ka(A_kx(a,b))==a and A_kb(A_kx(a,b))==b) or (A_ka(A_kx(a,b))==b and A_kb(A_kx(a,b))==a)) for a in range(70) for b in range(70)) and all(A_kx(o,r)<2890 and A_ka(A_kx(o,r))==min(o,r) and A_kb(A_kx(o,r))==max(o,r) for o in range(3) for r in range(205)) and all(A_st(k)+A_ln(k)<=2890 and all((A_kl(j)==A_kl(k) and A_st(j)==A_st(k) and A_ln(j)==A_ln(k)) if A_st(k)<=j and j<A_st(k)+A_ln(k) else A_kl(j)!=A_kl(k) for j in range(2890)) for k in range(2890)) #A_prs
@table(2890)
def A_kc(k: Nat) -> Nat:
    return sum(1 if A_kx(a,b)==k else 0 for a in range(70) for b in range(70))
@table(2890)
def A_ku(k: Nat) -> Real:
    return sum(((A_dr(r)/5 if 70<=r else 0) if A_kx(o,r)==k else 0) for o in range(3) for r in range(205))
def A_rd(a: Nat, b: Nat, c: Nat, d: Nat) -> Real:
    return (A_1F(a,c,b,d) if d<70 else A_2E(c,a,b,d)) if b<70 else (A_2E(a,c,d,b) if d<70 else A_3E(a,c,b,d))
def A_rx(a: Nat, b: Nat, c: Nat, d: Nat) -> Real:
    return (A_1F(a,d,b,c) if d<70 else A_2E(c,b,a,d)) if b<70 else (A_2E(a,d,c,b) if d<70 else A_4F(a,d,c,b))
def A_PXd(k: Nat, t: Nat) -> Nat: ...
def A_Pxs(k: Nat) -> Real: ...
@table(2890,942)
def A_PX(k: Nat, t: Nat) -> Real:
    return A_Pxs(k)*A_Pxs(A_st(k)+t)*(real(A_PXd(max(k,A_st(k)+t),min(k-A_st(k),t)))-32768) if t<A_ln(k) else 0
@table(2890,942)
def A_PR(k: Nat, t: Nat) -> Real:
    return (A_rd(A_ka(k),A_kb(k),A_ka(A_st(k)+t),A_kb(A_st(k)+t))+(real(1))*A_rx(A_ka(k),A_kb(k),A_ka(A_st(k)+t),A_kb(A_st(k)+t)))/2 if t<A_ln(k) else 0
def A_PY0(k: Nat, j: Nat, m: Nat) -> Real:
    return sum(A_PR(j,u)*A_PX(k,u) for u in range(m))
@table(2890,942)
def A_PY(k: Nat, t: Nat) -> Real:
    return A_PY0(k,A_st(k)+t,A_ln(k)) if t<A_ln(k) else 0
def A_PXf(k: Nat, j: Nat) -> Real:
    return A_PX(k,j-A_st(k)) if A_st(k)<=j and j<A_st(k)+A_ln(k) else 0
def A_PQ(k: Nat, j: Nat) -> Real:
    return sum(A_PX(k,t)*A_PY(j,t) for t in range(A_ln(k))) if A_kl(k)==A_kl(j) else 0
def A_PWs(a: Nat, b: Nat, c: Nat, d: Nat) -> Real:
    return A_W(a,b,c,d)+A_W(b,a,d,c)+(real(1))*(A_W(a,b,d,c)+A_W(b,a,c,d))
def A_PWk(k: Nat, j: Nat) -> Real:
    return 0 if A_kc(k)*A_kc(j)==0 else real(A_kc(k)*A_kc(j))*A_PWs(A_ka(k),A_kb(k),A_ka(j),A_kb(j))/2
assert psd(2890,lambda k,j: (0 if k<j else (1 if k==j else real(2))*(-A_PQ(k,j)))+2*A_PXf(k,j)-A_PWk(k,j)+(((1-(real(1)))*50*de(A_ka(k),A_kb(k))-2*A_ku(k)) if k==j else 0)) #A_Ppsd
def A_MXd(k: Nat, t: Nat) -> Nat: ...
def A_Mxs(k: Nat) -> Real: ...
@table(2890,942)
def A_MX(k: Nat, t: Nat) -> Real:
    return A_Mxs(k)*A_Mxs(A_st(k)+t)*(real(A_MXd(max(k,A_st(k)+t),min(k-A_st(k),t)))-32768) if t<A_ln(k) else 0
@table(2890,942)
def A_MR(k: Nat, t: Nat) -> Real:
    return (A_rd(A_ka(k),A_kb(k),A_ka(A_st(k)+t),A_kb(A_st(k)+t))+(-1)*A_rx(A_ka(k),A_kb(k),A_ka(A_st(k)+t),A_kb(A_st(k)+t)))/2 if t<A_ln(k) else 0
def A_MY0(k: Nat, j: Nat, m: Nat) -> Real:
    return sum(A_MR(j,u)*A_MX(k,u) for u in range(m))
@table(2890,942)
def A_MY(k: Nat, t: Nat) -> Real:
    return A_MY0(k,A_st(k)+t,A_ln(k)) if t<A_ln(k) else 0
def A_MXf(k: Nat, j: Nat) -> Real:
    return A_MX(k,j-A_st(k)) if A_st(k)<=j and j<A_st(k)+A_ln(k) else 0
def A_MQ(k: Nat, j: Nat) -> Real:
    return sum(A_MX(k,t)*A_MY(j,t) for t in range(A_ln(k))) if A_kl(k)==A_kl(j) else 0
def A_MWs(a: Nat, b: Nat, c: Nat, d: Nat) -> Real:
    return A_W(a,b,c,d)+A_W(b,a,d,c)+(-1)*(A_W(a,b,d,c)+A_W(b,a,c,d))
def A_MWk(k: Nat, j: Nat) -> Real:
    return 0 if A_kc(k)*A_kc(j)==0 else real(A_kc(k)*A_kc(j))*A_MWs(A_ka(k),A_kb(k),A_ka(j),A_kb(j))/2
assert psd(2890,lambda k,j: (0 if k<j else (1 if k==j else real(2))*(-A_MQ(k,j)))+2*A_MXf(k,j)-A_MWk(k,j)+(((1-(-1))*50*de(A_ka(k),A_kb(k))-2*A_ku(k)) if k==j else 0)) #A_Mpsd
def UB_al(a: Nat) -> Real: ...
def UB_ce(a: Nat, k: Nat) -> Real: ...
def UB_pm(g: Nat, a: Nat) -> Nat: ...
def UB_lab(p: Nat) -> Nat: ...
def UB_ro(a: Nat) -> Nat: ...
def UB_go(a: Nat) -> Nat: ...
def UB_Cd(p: Nat, a: Nat) -> Real: ...
@table(66,114)
def UB_C0(p: Nat, a: Nat) -> Real:
    return UB_Cd(p,UB_ro(a))*chi(UB_lab(p),UB_go(a))
assert all(0<UB_al(a) for a in range(114)) and all(UB_lab(p)<8 for p in range(66)) and all(UB_pm(g,a)<114 and UB_pm(g,UB_pm(g,a))==a and UB_al(UB_pm(g,a))==UB_al(a) and all(UB_ce(UB_pm(g,a),k)==sg(g,k)*UB_ce(a,k) for k in range(3)) and all(UB_C0(p,UB_pm(g,a))==chi(UB_lab(p),g)*UB_C0(p,a) for p in range(66)) for g in range(8) for a in range(114)) #UB_bas
assert all(sg(g,k)*sg(g,k)==1 for g in range(8) for k in range(3)) and all(xr(h,k)<8 and all(chi(xr(h,k),g)==chi(h,g)*chi(k,g) and chi(h,g)*chi(h,g)==1 for g in range(8)) and (h==k or sum(chi(h,g)*chi(k,g) for g in range(8))==0) for h in range(8) for k in range(8)) #UB_grp
def UB_dd(a: Nat, b: Nat) -> Real:
    return sum((UB_ce(a,k)-UB_ce(b,k))**2 for k in range(3))
@table(114,114)
def UB_S(a: Nat, b: Nat) -> Real:
    return sG(UB_al(a),UB_al(b),UB_dd(a,b))
def UB_md(a: Nat, b: Nat, k: Nat) -> Real:
    return UB_al(a)/(UB_al(a)+UB_al(b))*UB_ce(a,k)+UB_al(b)/(UB_al(a)+UB_al(b))*UB_ce(b,k)
def UB_dn(c: Nat, a: Nat, b: Nat) -> Real:
    return sum((UB_md(a,b,k)-nuB(c,k))**2 for k in range(3))
def UB_Tk(a: Nat, b: Nat) -> Real:
    return UB_al(a)*UB_al(b)/(UB_al(a)+UB_al(b))*(6-4*(UB_al(a)*UB_al(b)/(UB_al(a)+UB_al(b)))*UB_dd(a,b))*UB_S(a,b)
def UB_Vn(c: Nat, a: Nat, b: Nat) -> Real:
    return UB_S(a,b)*ki(UB_al(a)+UB_al(b),UB_dn(c,a,b))
def UB_Rn(c: Nat, a: Nat, b: Nat) -> Real:
    return UB_S(a,b)*kr(UB_al(a)+UB_al(b),UB_dn(c,a,b))
@table(66,114)
def UB_SC(q: Nat, a: Nat) -> Real:
    return sum(UB_S(a,b)*UB_C0(q,b) for b in range(114))
@table(66,66)
def UB_S0(p: Nat, q: Nat) -> Real:
    return sum(UB_C0(p,a)*UB_SC(q,a) for a in range(114))
@table(66,66)
def UB_Lc(i: Nat, j: Nat) -> Real:
    return (UB_S0(i,j)-sum(UB_Lc(i,k)*UB_Lc(j,k) for k in range(j)))/UB_Lc(j,j) if j<i else (sqrt(UB_S0(i,i)-sum(UB_Lc(i,k)*UB_Lc(i,k) for k in range(j))) if i==j else 0)
assert all(0<UB_Lc(i,i) for i in range(66)) #UB_lc
@table(66,114)
def UB_C(p: Nat, a: Nat) -> Real:
    return (UB_C0(p,a)-sum(UB_Lc(p,j)*UB_C(j,a) for j in range(p)))/UB_Lc(p,p)
def UB_1rp(a: Nat, b: Nat) -> Nat: ...
def UB_1gp(a: Nat, b: Nat) -> Nat: ...
def UB_1ra(j: Nat) -> Nat: ...
def UB_1rb(j: Nat) -> Nat: ...
@table(2*1495)
def UB_1cn(j: Nat) -> Nat:
    return sum(1 if UB_1rp(a,b)==j else 0 for a in range(114) for b in range(114))
assert all(UB_1ra(k)<114 and UB_1rb(k)<114 for k in range(1495)) and all(UB_1rp(a,b)<2*1495 and UB_1gp(a,b)<8 and UB_pm(UB_1gp(a,b),a)==(UB_1ra(UB_1rp(a,b)//2) if UB_1rp(a,b)%2==0 else UB_1rb(UB_1rp(a,b)//2)) and UB_pm(UB_1gp(a,b),b)==(UB_1rb(UB_1rp(a,b)//2) if UB_1rp(a,b)%2==0 else UB_1ra(UB_1rp(a,b)//2)) for a in range(114) for b in range(114)) #UB_1orb
assert all(a<114 or UB_C0(p,a)==0 for p in range(66) for a in range(114)) and all(a<114 or UB_C0(p,a)==0 for p in range(66) for a in range(114)) and all(a<114 or UB_C0(p,a)==0 for p in range(66) for a in range(114)) and all(a<114 or UB_C0(p,a)==0 for p in range(66) for a in range(114)) #UB_1sup
@table(1495,3)
def UB_1ml(k: Nat, t: Nat) -> Real:
    return UB_md(UB_1ra(k),UB_1rb(k),t)
@table(pn(114,114),3)
def UB_1mr(j: Nat, t: Nat) -> Real:
    return UB_md(pa(114,j),pb(114,j),t)
def UB_1I0(k: Nat, j: Nat) -> Real:
    x = UB_al(UB_1ra(k))+UB_al(UB_1rb(k))
    y = UB_al(pa(114,j))+UB_al(pb(114,j))
    return UB_S(UB_1ra(k),UB_1rb(k))*UB_S(pa(114,j),pb(114,j))*ki(x*y/(x+y),sum((UB_1ml(k,t)-UB_1mr(j,t))**2 for t in range(3)))
@table(1495,pn(114,114))
def UB_1I(k: Nat, j: Nat) -> Real:
    return UB_1I0(k,j)
@table(1495,66,114)
def UB_1T1(k: Nat, p: Nat, d: Nat) -> Real:
    return sum(UB_C(p,c)*UB_1I(k,pix(114,c,d)) for c in range(114))
def UB_1T3(k: Nat, p: Nat, q: Nat) -> Real:
    return sum(UB_C(q,d)*UB_1T1(k,p,d) for d in range(114))
@table(pn(66,66),1495)
def UB_1T2(v: Nat, k: Nat) -> Real:
    return 0 if pb(66,v)<0 else UB_1T3(k,pa(66,v),pb(66,v))
@table(pn(66,66),1495)
def UB_1Wt(u: Nat, k: Nat) -> Real:
    return UB_1cn(2*k)*(UB_C(pa(66,u),UB_1ra(k))*UB_C(pb(66,u),UB_1rb(k)))+UB_1cn(2*k+1)*(UB_C(pa(66,u),UB_1rb(k))*UB_C(pb(66,u),UB_1ra(k)))
@table(pn(66,66),pn(66,66))
def UB_1O(u: Nat, v: Nat) -> Real:
    return 0 if pb(66,v)<0 or (1==1 and u<v) or xr(UB_lab(pa(66,u)),UB_lab(pb(66,u)))!=xr(UB_lab(pa(66,v)),UB_lab(pb(66,v))) else sum(UB_1Wt(u,k)*UB_1T2(v,k) for k in range(1495))
def UB_1E(r: Nat, s: Nat, p: Nat, q: Nat) -> Real:
    return UB_1O(pix(66,r,s),pix(66,p,q))
def UB_1F(r: Nat, s: Nat, p: Nat, q: Nat) -> Real:
    return UB_1E(p,q,r,s) if pix(66,r,s)<pix(66,p,q) else UB_1E(r,s,p,q)
@table(114,114)
def UB_Hp(a: Nat, b: Nat) -> Real:
    return 1/2*UB_Tk(a,b)-sum(zn(c)*UB_Vn(c,a,b) for c in range(3))
@table(66,114)
def UB_HC(q: Nat, a: Nat) -> Real:
    return sum(UB_Hp(a,b)*UB_C(q,b) for b in range(114))
@table(66,66)
def UB_h(p: Nat, q: Nat) -> Real:
    return sum(UB_C(p,a)*UB_HC(q,a) for a in range(114))
def UB_oc(d: Nat, k: Nat) -> Nat: ...
def UB_co(d: Nat) -> Real: ...
def UB_mm(d: Nat, f: Nat, s: Nat, m: Nat) -> Nat:
    return 0 if UB_oc(d,m)==UB_oc(f,q6(s,m)) else 1
@table(9000,6,66)
def UB_ab(d: Nat, m: Nat, p: Nat) -> Nat:
    return 1 if sum(1 if UB_oc(d,q6(s,m))==p else 0 for s in range(36))==0 else 0
def UB_kh(d: Nat, f: Nat, s: Nat) -> Real:
    return sum((UB_h(UB_oc(d,i),UB_oc(f,q6(s,i))) if sum(0 if m==i else UB_mm(d,f,s,m) for m in range(6))==0 else 0) for i in range(6))+1/2*sum((0 if i==j else (UB_1F(UB_oc(d,i),UB_oc(f,q6(s,i)),UB_oc(d,j),UB_oc(f,q6(s,j))) if sum(0 if m==i or m==j else UB_mm(d,f,s,m) for m in range(6))==0 else 0)) for i in range(6) for j in range(6))
def UB_sn(s: Nat) -> Real:
    return real(1) if (s+s//6)%2==0 else -1
UB_eH = sum(UB_co(d)*sum((0 if 2<sum(UB_ab(f,m,UB_oc(d,m)) for m in range(6)) else UB_co(f)*sum((0 if 2<sum(UB_mm(d,f,s,m) for m in range(6)) else UB_sn(s)*UB_kh(d,f,s)) for s in range(36))) for f in range(9000)) for d in range(9000))
UB_eS = sum(UB_co(d)*sum((0 if 0<sum(UB_ab(f,m,UB_oc(d,m)) for m in range(6)) else UB_co(f)*sum((0 if 0<sum(UB_mm(d,f,s,m) for m in range(6)) else UB_sn(s)) for s in range(36))) for f in range(9000)) for d in range(9000))
assert all(UB_oc(d,k)<66 for d in range(9000) for k in range(6)) and 0<UB_eS and show(UB_eH/UB_eS)<(-19.287162) #UB_fin
def B_al(a: Nat) -> Real: ...
def B_ce(a: Nat, k: Nat) -> Real: ...
def B_pm(g: Nat, a: Nat) -> Nat: ...
def B_lab(p: Nat) -> Nat: ...
def B_ro(a: Nat) -> Nat: ...
def B_go(a: Nat) -> Nat: ...
def B_Cd(p: Nat, a: Nat) -> Real: ...
@table(279,1394)
def B_C0(p: Nat, a: Nat) -> Real:
    return B_Cd(p,B_ro(a))*chi(B_lab(p),B_go(a))
assert all(0<B_al(a) for a in range(1394)) and all(B_lab(p)<8 for p in range(279)) and all(B_pm(g,a)<1394 and B_pm(g,B_pm(g,a))==a and B_al(B_pm(g,a))==B_al(a) and all(B_ce(B_pm(g,a),k)==sg(g,k)*B_ce(a,k) for k in range(3)) and all(B_C0(p,B_pm(g,a))==chi(B_lab(p),g)*B_C0(p,a) for p in range(279)) for g in range(8) for a in range(1394)) #B_bas
assert all(sg(g,k)*sg(g,k)==1 for g in range(8) for k in range(3)) and all(xr(h,k)<8 and all(chi(xr(h,k),g)==chi(h,g)*chi(k,g) and chi(h,g)*chi(h,g)==1 for g in range(8)) and (h==k or sum(chi(h,g)*chi(k,g) for g in range(8))==0) for h in range(8) for k in range(8)) #B_grp
def B_dd(a: Nat, b: Nat) -> Real:
    return sum((B_ce(a,k)-B_ce(b,k))**2 for k in range(3))
@table(1394,1394)
def B_S(a: Nat, b: Nat) -> Real:
    return sG(B_al(a),B_al(b),B_dd(a,b))
def B_md(a: Nat, b: Nat, k: Nat) -> Real:
    return B_al(a)/(B_al(a)+B_al(b))*B_ce(a,k)+B_al(b)/(B_al(a)+B_al(b))*B_ce(b,k)
def B_dn(c: Nat, a: Nat, b: Nat) -> Real:
    return sum((B_md(a,b,k)-nuB(c,k))**2 for k in range(3))
def B_Tk(a: Nat, b: Nat) -> Real:
    return B_al(a)*B_al(b)/(B_al(a)+B_al(b))*(6-4*(B_al(a)*B_al(b)/(B_al(a)+B_al(b)))*B_dd(a,b))*B_S(a,b)
def B_Vn(c: Nat, a: Nat, b: Nat) -> Real:
    return B_S(a,b)*ki(B_al(a)+B_al(b),B_dn(c,a,b))
def B_Rn(c: Nat, a: Nat, b: Nat) -> Real:
    return B_S(a,b)*kr(B_al(a)+B_al(b),B_dn(c,a,b))
@table(279,1394)
def B_SC(q: Nat, a: Nat) -> Real:
    return sum(B_S(a,b)*B_C0(q,b) for b in range(1394))
@table(279,279)
def B_S0(p: Nat, q: Nat) -> Real:
    return sum(B_C0(p,a)*B_SC(q,a) for a in range(1394))
@table(279,279)
def B_Lc(i: Nat, j: Nat) -> Real:
    return (B_S0(i,j)-sum(B_Lc(i,k)*B_Lc(j,k) for k in range(j)))/B_Lc(j,j) if j<i else (sqrt(B_S0(i,i)-sum(B_Lc(i,k)*B_Lc(i,k) for k in range(j))) if i==j else 0)
assert all(0<B_Lc(i,i) for i in range(279)) #B_lc
@table(279,1394)
def B_C(p: Nat, a: Nat) -> Real:
    return (B_C0(p,a)-sum(B_Lc(p,j)*B_C(j,a) for j in range(p)))/B_Lc(p,p)
def B_ma(i: Nat) -> Real: ...
def B_mc(i: Nat, k: Nat) -> Real: ...
def B_mw(i: Nat) -> Real: ...
assert all(0<B_ma(i) and 0<B_mw(i) and all(abs(B_mc(i,k))<=20 for k in range(3)) for i in range(776)) #B_mix
def B_Lx(d: Nat, j: Nat) -> Real: ...
def B_LH(d: Nat, j: Nat) -> Real: ...
def B_Ln(d: Nat) -> Nat: ...
assert all(0<B_Ln(d) and B_Lx(d,0)<=(-20 if d==0 else 0) and 20<=B_Lx(d,B_Ln(d)) and all(B_Lx(d,j)<B_Lx(d,j+1) and B_Lx(d,j+1)-B_Lx(d,j)<=B_LH(d,j) and B_Lx(d,j+1)-B_Lx(d,j)<=B_LH(d,j+1) for j in range(B_Ln(d))) for d in range(3)) #B_Lgrid
@table(3,B_Ln(0)+1,776)
def B_Lg(d: Nat, j: Nat, i: Nat) -> Real:
    return B_mw(i)*glo(B_ma(i),B_mc(i,d),B_Lx(d,j),B_LH(d,j)) if d==0 else glo(B_ma(i),B_mc(i,d),B_Lx(d,j),B_LH(d,j))+glo(B_ma(i),-B_mc(i,d),B_Lx(d,j),B_LH(d,j))
def B_Ux(d: Nat, j: Nat) -> Real: ...
def B_UH(d: Nat, j: Nat) -> Real: ...
def B_Un(d: Nat) -> Nat: ...
assert all(0<B_Un(d) and B_Ux(d,0)<=(-20 if d==0 else 0) and 20<=B_Ux(d,B_Un(d)) and all(B_Ux(d,j)<B_Ux(d,j+1) and B_Ux(d,j+1)-B_Ux(d,j)<=B_UH(d,j) and B_Ux(d,j+1)-B_Ux(d,j)<=B_UH(d,j+1) for j in range(B_Un(d))) for d in range(3)) #B_Ugrid
@table(3,B_Un(0)+1,776)
def B_Ug(d: Nat, j: Nat, i: Nat) -> Real:
    return B_mw(i)/B_ma(i)*ghi(B_ma(i),B_mc(i,d),B_Ux(d,j),B_UH(d,j)) if d==0 else ghi(B_ma(i),B_mc(i,d),B_Ux(d,j),B_UH(d,j))+ghi(B_ma(i),-B_mc(i,d),B_Ux(d,j),B_UH(d,j))
def B_us(i: Nat) -> Real: ...
def B_ws(r: Nat) -> Nat: ...
def B_wl(r: Nat) -> Nat: ...
def B_wr(d: Nat, j: Nat) -> Nat: ...
@table(3,B_Ln(0)+1,776)
def B_LN(d: Nat, j: Nat, i: Nat) -> Nat:
    return flo(real(67108864 if d==0 else 2097152)*B_Lg(d,j,i)-0.12345)
@table(3,B_Un(0)+1,776)
def B_UN(d: Nat, j: Nat, i: Nat) -> Nat:
    return 1+flo(1048576*B_Ug(d,j,i)+0.12345)
assert all(B_LN(d,j,i)==0 or B_LN(d,j,i)<=real(67108864 if d==0 else 2097152)*B_Lg(d,j,i) for d in range(3) for j in range(B_Ln(d)+1) for i in range(776)) and all(1048576*B_Ug(d,j,i)<=B_UN(d,j,i) for d in range(3) for j in range(B_Un(d)+1) for i in range(776)) #B_rnd
def B_wsum(a: Nat, b: Nat, c: Nat, s: Nat, m: Nat) -> Real:
    return real(sum(B_LN(0,a,s+i)*B_LN(1,b,s+i)//2097152*B_LN(2,c,s+i) for i in range(min(m,776-s))))/140737488355328
def B_qn(m: Nat, a: Nat, b: Nat, c: Nat) -> Real:
    return ((B_Lx(0,a)-nuB(m,0))**2-B_LH(0,a)**2/4)+((B_Lx(1,b)-nuB(m,1))**2-B_LH(1,b)**2/4)+((B_Lx(2,c)-nuB(m,2))**2-B_LH(2,c)**2/4)+0.0002**2
assert all(all(0<B_qn(m,a,b,c) for m in range(3)) and 1.05*sum(zn(m)*(1/sqrt(B_qn(m,a,b,c))) for m in range(3))<=0.385+B_wsum(a,b,c,B_ws(B_wr(0,a)+B_wr(1,b)+B_wr(2,c)),B_wl(B_wr(0,a)+B_wr(1,b)+B_wr(2,c))) for a in range(B_Ln(0)+1) for b in range(B_Ln(1)+1) for c in range(B_Ln(2)+1)) #B_glo
assert all(real(sum(B_UN(0,a,i)*B_UN(1,b,i)*B_UN(2,c,i) for i in range(776)))/1152921504606846976<=0.613 for a in range(B_Un(0)+1) for b in range(B_Un(1)+1) for c in range(B_Un(2)+1)) #B_ghi
assert all(B_us(4*776+k)!=0 for k in range(279)) #B_us
@table(4*776,3)
def B_fc(i: Nat, k: Nat) -> Real:
    return s4(i,k)*B_mc(i//4,k)
@table(4*776)
def B_zf(i: Nat) -> Real:
    return zg(B_ma(i//4))
@table(1394)
def B_zb(a: Nat) -> Real:
    return zg(B_al(a))
p4B_ = 4*pi
def B_Gff(i: Nat, j: Nat) -> Real:
    return B_zf(i)*B_zf(j)*ki(B_ma(i//4)*B_ma(j//4)/(B_ma(i//4)+B_ma(j//4)),sum((B_fc(i,k)-B_fc(j,k))**2 for k in range(3)))/p4B_
@table(4*776,1394)
def B_Gfb(i: Nat, b: Nat) -> Real:
    return B_zf(i)*B_zb(b)*ki(B_ma(i//4)*B_al(b)/(B_ma(i//4)+B_al(b)),sum((B_fc(i,k)-B_ce(b,k))**2 for k in range(3)))/p4B_
@table(1394,1394)
def B_Gbb(a: Nat, b: Nat) -> Real:
    return B_zb(a)*B_zb(b)*ki(B_al(a)*B_al(b)/(B_al(a)+B_al(b)),B_dd(a,b))/p4B_
def B_Bm(p: Nat, q: Nat) -> Real: ...
@table(279,1394)
def B_Cp(p: Nat, a: Nat) -> Real:
    return sum(B_Bm(p,q)*B_C(q,a) for q in range(279))
@table(279,1394)
def B_GC(q: Nat, a: Nat) -> Real:
    return sum(B_Gbb(a,b)*B_Cp(q,b) for b in range(1394))
def B_Ud(i: Nat, k: Nat) -> Nat: ...
@table(4*776+279,279)
def B_Un2(i: Nat, k: Nat) -> Nat:
    return (B_Ud(i//4,k) if 0<chi(B_lab(k),i%4) else 65536-B_Ud(i//4,k)) if i<4*776 else 32768+(1 if i==4*776+k else 0)
@table(4*776+279)
def B_Us(i: Nat) -> Nat:
    return sum(B_Un2(i,k) for k in range(279))
def B_UU(i: Nat, j: Nat) -> Real:
    return B_us(i)*B_us(j)*(real(sum(B_Un2(i,k)*B_Un2(j,k) for k in range(279))+279*32768*32768)-real(32768*(B_Us(i)+B_Us(j))))
def B_Gall(i: Nat, j: Nat) -> Real:
    return B_Gff(i,j) if i<4*776 else (sum(B_Gfb(j,b)*B_Cp(i-4*776,b) for b in range(1394)) if j<4*776 else sum(B_Cp(i-4*776,a)*B_GC(j-4*776,a) for a in range(1394)))
def B_dg(i: Nat) -> Real:
    return 0.17846*B_zf(i)/B_mw(i//4) if i<4*776 else -0.17846
assert psd(4*776+279,lambda i,j: 0 if i<j else (1 if i==j else real(2))*((B_dg(i) if i==j else 0)-B_Gall(i,j)+B_UU(i,j))) #B_crude
def B_pd(p: Nat, a: Nat) -> Real: ...
def B_fd(c: Nat, p: Nat, a: Nat) -> Real: ...
def B_Y(p: Nat, q: Nat) -> Real: ...
@table(279,1394)
def B_ph(p: Nat, a: Nat) -> Real:
    return B_pd(p,B_ro(a))*chi(B_lab(p),B_go(a))
@table(3,279,1394)
def B_f(c: Nat, p: Nat, a: Nat) -> Real:
    return chi(B_lab(p),B_go(a))*(B_fd(0,p,B_ro(a)) if c==0 else B_fd(1,p,B_ro(a))+(1 if c==1 else -1)*chi(1,B_go(a))*B_fd(2,p,B_ro(a)))
@table(279,1394)
def B_y(p: Nat, a: Nat) -> Real:
    return sum(B_Y(p,q)*B_C(q,a) for q in range(279))
@table(279,1394)
def B_fT(p: Nat, a: Nat) -> Real:
    return 2*(B_y(p,a)-0.385*B_ph(p,a)+sum(zn(c)*B_f(c,p,a) for c in range(3)))
@table(279,1394)
def B_uu(p: Nat, a: Nat) -> Real:
    return -2*B_y(p,a)+40*sum(zn(c)*B_f(c,p,a) for c in range(3))+50*B_fT(p,a)+0.385*B_ph(p,a)
@table(1394,1394)
def B_Ap(a: Nat, b: Nat) -> Real:
    return -24.5*B_Tk(a,b)-21*sum(zn(c)*B_Vn(c,a,b) for c in range(3))
@table(3,1394,1394)
def B_Rp(c: Nat, a: Nat, b: Nat) -> Real:
    return B_Rn(c,a,b)
@table(279,1394)
def B_Sp(q: Nat, a: Nat) -> Real:
    return sum(B_S(a,b)*B_ph(q,b) for b in range(1394))
@table(279,1394)
def B_Aq(q: Nat, a: Nat) -> Real:
    return sum(B_Ap(a,b)*B_ph(q,b) for b in range(1394))
@table(279,1394)
def B_Gq(q: Nat, a: Nat) -> Real:
    return sum(B_Gbb(a,b)*B_fT(q,b) for b in range(1394))
@table(3,279,1394)
def B_Rq(c: Nat, q: Nat, a: Nat) -> Real:
    return sum(B_Rp(c,a,b)*B_f(c,q,b) for b in range(1394))
@table(279,279)
def B_er(p: Nat, q: Nat) -> Real:
    return B_Bm(p,q)-sum(B_Cp(p,a)*B_Sp(q,a) for a in range(1394))
def B_Ht(p: Nat, q: Nat) -> Real:
    return sum(B_ph(p,a)*B_Aq(q,a) for a in range(1394))+sum(B_uu(p,a)*B_Sp(q,a) for a in range(1394))-25*sum(B_fT(p,a)*B_Gq(q,a) for a in range(1394))-20*sum(zn(c)*sum(B_f(c,p,a)*B_Rq(c,q,a) for a in range(1394)) for c in range(3))+2*B_Y(p,q)-sum(B_er(k,p)*B_er(k,q) for k in range(279))
def B_1rp(a: Nat, b: Nat) -> Nat: ...
def B_1gp(a: Nat, b: Nat) -> Nat: ...
def B_1ra(j: Nat) -> Nat: ...
def B_1rb(j: Nat) -> Nat: ...
@table(2*1488)
def B_1cn(j: Nat) -> Nat:
    return sum(1 if B_1rp(a,b)==j else 0 for a in range(122) for b in range(122))
assert all(B_1ra(k)<1394 and B_1rb(k)<1394 for k in range(1488)) and all(B_1rp(a,b)<2*1488 and B_1gp(a,b)<8 and B_pm(B_1gp(a,b),a)==(B_1ra(B_1rp(a,b)//2) if B_1rp(a,b)%2==0 else B_1rb(B_1rp(a,b)//2)) and B_pm(B_1gp(a,b),b)==(B_1rb(B_1rp(a,b)//2) if B_1rp(a,b)%2==0 else B_1ra(B_1rp(a,b)//2)) for a in range(122) for b in range(122)) #B_1orb
assert all(a<122 or B_C0(p,a)==0 for p in range(76) for a in range(1394)) and all(a<122 or B_C0(p,a)==0 for p in range(76) for a in range(1394)) and all(a<122 or B_C0(p,a)==0 for p in range(76) for a in range(1394)) and all(a<122 or B_C0(p,a)==0 for p in range(76) for a in range(1394)) #B_1sup
@table(1488,3)
def B_1ml(k: Nat, t: Nat) -> Real:
    return B_md(B_1ra(k),B_1rb(k),t)
@table(pn(122,122),3)
def B_1mr(j: Nat, t: Nat) -> Real:
    return B_md(pa(122,j),pb(122,j),t)
def B_1I0(k: Nat, j: Nat) -> Real:
    x = B_al(B_1ra(k))+B_al(B_1rb(k))
    y = B_al(pa(122,j))+B_al(pb(122,j))
    return B_S(B_1ra(k),B_1rb(k))*B_S(pa(122,j),pb(122,j))*kr(x*y/(x+y),sum((B_1ml(k,t)-B_1mr(j,t))**2 for t in range(3)))
@table(1488,pn(122,122))
def B_1I(k: Nat, j: Nat) -> Real:
    return B_1I0(k,j)
@table(1488,76,122)
def B_1T1(k: Nat, p: Nat, d: Nat) -> Real:
    return sum(B_C(p,c)*B_1I(k,pix(122,c,d)) for c in range(122))
def B_1T3(k: Nat, p: Nat, q: Nat) -> Real:
    return sum(B_C(q,d)*B_1T1(k,p,d) for d in range(122))
@table(pn(76,76),1488)
def B_1T2(v: Nat, k: Nat) -> Real:
    return 0 if pb(76,v)<0 else B_1T3(k,pa(76,v),pb(76,v))
@table(pn(76,76),1488)
def B_1Wt(u: Nat, k: Nat) -> Real:
    return B_1cn(2*k)*(B_C(pa(76,u),B_1ra(k))*B_C(pb(76,u),B_1rb(k)))+B_1cn(2*k+1)*(B_C(pa(76,u),B_1rb(k))*B_C(pb(76,u),B_1ra(k)))
@table(pn(76,76),pn(76,76))
def B_1O(u: Nat, v: Nat) -> Real:
    return 0 if pb(76,v)<0 or (1==1 and u<v) or xr(B_lab(pa(76,u)),B_lab(pb(76,u)))!=xr(B_lab(pa(76,v)),B_lab(pb(76,v))) else sum(B_1Wt(u,k)*B_1T2(v,k) for k in range(1488))
def B_1E(r: Nat, s: Nat, p: Nat, q: Nat) -> Real:
    return B_1O(pix(76,r,s),pix(76,p,q))
def B_1F(r: Nat, s: Nat, p: Nat, q: Nat) -> Real:
    return B_1E(p,q,r,s) if pix(76,r,s)<pix(76,p,q) else B_1E(r,s,p,q)
# Left out here: 116 repetitive lines, which define B_2rp, B_2gp, B_2ra, B_2rb, B_2cn, B_2ml, B_2mr, B_2I0, B_2I, B_2T1, B_2T3, B_2T2 and more.

def B_Sd(k: Nat, t: Nat) -> Nat: ...
def B_Ss(k: Nat) -> Real: ...
def B_Sll(k: Nat) -> Nat: ...
@table(5777)
def B_Sl(k: Nat) -> Nat:
    return B_Sll(k)%8
def B_Sr(h: Nat) -> Nat: ...
@table(5777)
def B_Sm(k: Nat) -> Nat:
    return sum(B_Sd(k,t) for t in range(B_Sr(B_Sl(k))))
@table(5777,5777)
def B_St(k: Nat, j: Nat) -> Nat:
    return sum(B_Sd(k,t)*B_Sd(j,t) for t in range(B_Sr(B_Sl(k)))) if B_Sl(k)==B_Sl(j) else 0
def B_SZ(k: Nat, j: Nat) -> Real:
    return B_Ss(k)*B_Ss(j)*(real(B_St(k,j)+B_Sr(B_Sl(k))*32768*32768)-real(32768*(B_Sm(k)+B_Sm(j)))) if B_Sl(k)==B_Sl(j) else 0
def B_Td(k: Nat, t: Nat) -> Nat: ...
def B_Ts(k: Nat) -> Real: ...
def B_Tll(k: Nat) -> Nat: ...
@table(5777)
def B_Tl(k: Nat) -> Nat:
    return B_Tll(k)%8
def B_Tr(h: Nat) -> Nat: ...
@table(5777)
def B_Tm(k: Nat) -> Nat:
    return sum(B_Td(k,t) for t in range(B_Tr(B_Tl(k))))
@table(5777,5777)
def B_Tt(k: Nat, j: Nat) -> Nat:
    return sum(B_Td(k,t)*B_Td(j,t) for t in range(B_Tr(B_Tl(k)))) if B_Tl(k)==B_Tl(j) else 0
def B_TZ(k: Nat, j: Nat) -> Real:
    return B_Ts(k)*B_Ts(j)*(real(B_Tt(k,j)+B_Tr(B_Tl(k))*32768*32768)-real(32768*(B_Tm(k)+B_Tm(j)))) if B_Tl(k)==B_Tl(j) else 0
def B_ld(a: Nat, t: Nat) -> Real: ...
def B_dr(r: Nat) -> Real: ...
def B_Lm(a: Nat, c: Nat) -> Real:
    return sum(B_ld(a,t)*B_ld(c,t) for t in range(76))
@table(76,76)
def B_La(a: Nat, c: Nat) -> Real:
    return B_Lm(a,c)
def B_id(a: Nat, b: Nat) -> Nat:
    return 1+a*76+b
def B_hP(a: Nat, c: Nat) -> Real:
    return 5*B_La(a,c)+sum(B_SZ(B_id(p,a),B_id(p,c))+3*B_TZ(B_id(p,a),B_id(p,c)) for p in range(76))+2*B_SZ(0,B_id(a,c))-de(a,c)*(10*0.0285290+5*0.13001+(5*0.13001 if a<3 else 0))
def B_hh(p: Nat, q: Nat) -> Real:
    return B_hP(p,q) if p<76 and q<76 else (-B_dr(p) if p==q and p<190 else 0)
assert psd(279,lambda p,q: B_Ht(p,q)-B_hh(p,q)) #B_one
assert all(B_dr(r)<=5*0.13001 for r in range(190)) and -19.371628<=show(-30*0.13001-30*0.0285290-B_SZ(0,0)-6*0.385) #B_fin
def B_W(a: Nat, b: Nat, c: Nat, d: Nat) -> Real:
    return B_SZ(B_id(c,a),B_id(b,d))-B_TZ(B_id(c,a),B_id(b,d))-2*B_TZ(B_id(d,a),B_id(b,c))-(B_La(a,c)-de(a,c)*(0.0285290+(0.13001 if b<3 else 0)) if b==d else 0)
def B_ka(k: Nat) -> Nat: ...
def B_kb(k: Nat) -> Nat: ...
def B_kx(a: Nat, b: Nat) -> Nat: ...
def B_st(k: Nat) -> Nat: ...
def B_ln(k: Nat) -> Nat: ...
@table(3268)
def B_kl(k: Nat) -> Nat:
    return xr(B_lab(B_ka(k)),B_lab(B_kb(k)))
assert all((B_ka(k)<76 and B_kb(k)<76) or (B_ka(k)<3 and 76<=B_kb(k) and B_kb(k)<190) for k in range(3268)) and all(B_kx(a,b)<3268 and ((B_ka(B_kx(a,b))==a and B_kb(B_kx(a,b))==b) or (B_ka(B_kx(a,b))==b and B_kb(B_kx(a,b))==a)) for a in range(76) for b in range(76)) and all(B_kx(o,r)<3268 and B_ka(B_kx(o,r))==min(o,r) and B_kb(B_kx(o,r))==max(o,r) for o in range(3) for r in range(190)) and all(B_st(k)+B_ln(k)<=3268 and all((B_kl(j)==B_kl(k) and B_st(j)==B_st(k) and B_ln(j)==B_ln(k)) if B_st(k)<=j and j<B_st(k)+B_ln(k) else B_kl(j)!=B_kl(k) for j in range(3268)) for k in range(3268)) #B_prs
@table(3268)
def B_kc(k: Nat) -> Nat:
    return sum(1 if B_kx(a,b)==k else 0 for a in range(76) for b in range(76))
@table(3268)
def B_ku(k: Nat) -> Real:
    return sum(((B_dr(r)/5 if 76<=r else 0) if B_kx(o,r)==k else 0) for o in range(3) for r in range(190))
def B_rd(a: Nat, b: Nat, c: Nat, d: Nat) -> Real:
    return (B_1F(a,c,b,d) if d<76 else B_2E(c,a,b,d)) if b<76 else (B_2E(a,c,d,b) if d<76 else B_3E(a,c,b,d))
def B_rx(a: Nat, b: Nat, c: Nat, d: Nat) -> Real:
    return (B_1F(a,d,b,c) if d<76 else B_2E(c,b,a,d)) if b<76 else (B_2E(a,d,c,b) if d<76 else B_4F(a,d,c,b))
def B_PXd(k: Nat, t: Nat) -> Nat: ...
def B_Pxs(k: Nat) -> Real: ...
@table(3268,578)
def B_PX(k: Nat, t: Nat) -> Real:
    return B_Pxs(k)*B_Pxs(B_st(k)+t)*(real(B_PXd(max(k,B_st(k)+t),min(k-B_st(k),t)))-32768) if t<B_ln(k) else 0
@table(3268,578)
def B_PR(k: Nat, t: Nat) -> Real:
    return (B_rd(B_ka(k),B_kb(k),B_ka(B_st(k)+t),B_kb(B_st(k)+t))+(real(1))*B_rx(B_ka(k),B_kb(k),B_ka(B_st(k)+t),B_kb(B_st(k)+t)))/2 if t<B_ln(k) else 0
def B_PY0(k: Nat, j: Nat, m: Nat) -> Real:
    return sum(B_PR(j,u)*B_PX(k,u) for u in range(m))
@table(3268,578)
def B_PY(k: Nat, t: Nat) -> Real:
    return B_PY0(k,B_st(k)+t,B_ln(k)) if t<B_ln(k) else 0
def B_PXf(k: Nat, j: Nat) -> Real:
    return B_PX(k,j-B_st(k)) if B_st(k)<=j and j<B_st(k)+B_ln(k) else 0
def B_PQ(k: Nat, j: Nat) -> Real:
    return sum(B_PX(k,t)*B_PY(j,t) for t in range(B_ln(k))) if B_kl(k)==B_kl(j) else 0
def B_PWs(a: Nat, b: Nat, c: Nat, d: Nat) -> Real:
    return B_W(a,b,c,d)+B_W(b,a,d,c)+(real(1))*(B_W(a,b,d,c)+B_W(b,a,c,d))
def B_PWk(k: Nat, j: Nat) -> Real:
    return 0 if B_kc(k)*B_kc(j)==0 else real(B_kc(k)*B_kc(j))*B_PWs(B_ka(k),B_kb(k),B_ka(j),B_kb(j))/2
assert psd(3268,lambda k,j: (0 if k<j else (1 if k==j else real(2))*(-B_PQ(k,j)))+2*B_PXf(k,j)-B_PWk(k,j)+(((1-(real(1)))*50*de(B_ka(k),B_kb(k))-2*B_ku(k)) if k==j else 0)) #B_Ppsd
def B_MXd(k: Nat, t: Nat) -> Nat: ...
def B_Mxs(k: Nat) -> Real: ...
@table(3268,578)
def B_MX(k: Nat, t: Nat) -> Real:
    return B_Mxs(k)*B_Mxs(B_st(k)+t)*(real(B_MXd(max(k,B_st(k)+t),min(k-B_st(k),t)))-32768) if t<B_ln(k) else 0
@table(3268,578)
def B_MR(k: Nat, t: Nat) -> Real:
    return (B_rd(B_ka(k),B_kb(k),B_ka(B_st(k)+t),B_kb(B_st(k)+t))+(-1)*B_rx(B_ka(k),B_kb(k),B_ka(B_st(k)+t),B_kb(B_st(k)+t)))/2 if t<B_ln(k) else 0
def B_MY0(k: Nat, j: Nat, m: Nat) -> Real:
    return sum(B_MR(j,u)*B_MX(k,u) for u in range(m))
@table(3268,578)
def B_MY(k: Nat, t: Nat) -> Real:
    return B_MY0(k,B_st(k)+t,B_ln(k)) if t<B_ln(k) else 0
def B_MXf(k: Nat, j: Nat) -> Real:
    return B_MX(k,j-B_st(k)) if B_st(k)<=j and j<B_st(k)+B_ln(k) else 0
def B_MQ(k: Nat, j: Nat) -> Real:
    return sum(B_MX(k,t)*B_MY(j,t) for t in range(B_ln(k))) if B_kl(k)==B_kl(j) else 0
def B_MWs(a: Nat, b: Nat, c: Nat, d: Nat) -> Real:
    return B_W(a,b,c,d)+B_W(b,a,d,c)+(-1)*(B_W(a,b,d,c)+B_W(b,a,c,d))
def B_MWk(k: Nat, j: Nat) -> Real:
    return 0 if B_kc(k)*B_kc(j)==0 else real(B_kc(k)*B_kc(j))*B_MWs(B_ka(k),B_kb(k),B_ka(j),B_kb(j))/2
assert psd(3268,lambda k,j: (0 if k<j else (1 if k==j else real(2))*(-B_MQ(k,j)))+2*B_MXf(k,j)-B_MWk(k,j)+(((1-(-1))*50*de(B_ka(k),B_kb(k))-2*B_ku(k)) if k==j else 0)) #B_Mpsd
```

The certificate's arrays, by value or by size: UA_al: 114; UA_ce: 114 × 3; UA_pm: 4 × 114; UA_lab: 66; UA_ro: 114; UA_go: 114; UA_Cd: 66 × 54; UA_1rp: 114 × 114; UA_1gp: 114 × 114; UA_1ra: 2271; UA_1rb: 2271; UA_oc: 9000 × 6; UA_co: 9000; A_al: 1594; A_ce: 1594 × 3; A_pm: 4 × 1594; A_lab: 329; A_ro: 1594; A_go: 1594; A_Cd: 329 × 513; A_1rp: 122 × 122; A_1gp: 122 × 122; A_1ra: 2424; A_1rb: 2424; A_2rp: 13 × 122; A_2gp: 13 × 122; A_2ra: 569; A_2rb: 569; A_3rp: 13 × 13; A_3gp: 13 × 13; A_3ra: 51; A_3rb: 51; A_4rp: 13 × 338; A_4gp: 13 × 338; A_4ra: 1271; A_4rb: 1271; A_Lx: 3 × 330; A_LH: 3 × 330; A_Ln = [329, 187, 140]; A_Ux: 3 × 210; A_UH: 3 × 210; A_Un = [209, 117, 91]; A_ma: 1066; A_mc: 1066 × 3; A_mw: 1066; A_ws: 31741; A_wl: 31741; A_wr: 3 × 330; A_Ud: 1066 × 329; A_us: 4593; A_Bm: 329 × 329; A_pd: 329 × 513; A_fd: 3 × 329 × 513; A_Y: 329 × 329; A_ld: 70 × 70; A_dr: 205; A_Sd: 4901 × 377; A_Ss: 4901; A_Sll: 4901; A_Sr = [377, 270, 315, 227]; A_Td: 4901 × 390; A_Ts: 4901; A_Tll: 4901; A_Tr = [390, 257, 303, 216]; A_ka: 2890; A_kb: 2890; A_kx: 205 × 205; A_st: 2890; A_ln: 2890; A_PXd: 2890 × 942; A_Pxs: 2890; A_MXd: 2890 × 942; A_Mxs: 2890; UB_al: 114; UB_ce: 114 × 3; UB_pm: 8 × 114; UB_lab: 66; UB_ro: 114; UB_go: 114; UB_Cd: 66 × 42; ….

The calls to `show` printed:

```text
[-19.23875029739419530911668 +/- 1.96e-12]
[-19.33201034402108426796015 +/- 4.90e-24]
[-19.28716498244138507742171 +/- 2.09e-13]
[-19.37162661431251097054954 +/- 1.06e-24]
```

## Proof

Comments that start with `-->` or `/->` are Lean's own output: what is new in the first goal and its hypotheses before the next tactic, apart from very long entries. In them, … is a subterm that hasn't changed since that goal or hypothesis was last shown.

```lean
noncomputable section
open MeasureTheory Real Finset
set_option maxHeartbeats 1000000

section
variable {X : Type} [TopologicalSpace X]
def Dom (w f : X → ℝ) : Prop := Continuous f ∧ ∃ C, 0 ≤ C ∧ ∀ x, |f x| ≤ C * w x
variable {w v f g : X → ℝ}
lemma Dom.add (h : Dom w f) (k : Dom w g) : Dom w fun x => f x + g x := by
  obtain ⟨a, C, c, h⟩ := h; obtain ⟨b, D, d, k⟩ := k
  --> a : Continuous f;  C : ℝ;  c : 0 ≤ C;  h : ∀ (x : X), |f x| ≤ C * w x;  b : Continuous g;  D : ℝ
  --> d : 0 ≤ D;  k : ∀ (x : X), |g x| ≤ D * w x
  exact ⟨a.add b, C + D, by positivity, fun x => by linarith [h x, k x, abs_add_le (f x) (g x)]⟩
lemma Dom.mul (h : Dom w f) (k : Dom v g) : Dom (fun x => w x * v x) fun x => f x * g x := …  -- left out, as it's much like another proof
abbrev Bd (f : X → ℝ) := Dom (fun _ => 1) f
lemma Bd.const (c : ℝ) : Bd fun _ : X => c := ⟨continuous_const, |c|, abs_nonneg _, by simp⟩
lemma Dom.bmul (k : Dom w g) (h : Bd f) : Dom w fun x => f x * g x := by simpa using Dom.mul h k
lemma Dom.smul (k : Dom w g) (c : ℝ) : Dom w fun x => c * g x := k.bmul (Bd.const c)
lemma Dom.sub (h : Dom w f) (k : Dom w g) : Dom w fun x => f x - g x := by
  simpa [sub_eq_add_neg] using h.add (k.smul (-1))
lemma Dom.zero : Dom w fun _ => 0 := ⟨continuous_const, 0, le_rfl, by simp⟩
lemma Dom.sum {ι} (s : Finset ι) {f : ι → X → ℝ} (h : ∀ i ∈ s, Dom w (f i)) : Dom w fun x => ∑ i ∈ s, f i x := by
  rw [← Finset.sum_fn]; exact Finset.sum_induction _ (Dom w) (fun _ _ => Dom.add) Dom.zero h
lemma Dom.mono (h : Dom w f) (D : ℝ) (d : 0 ≤ D) (k : ∀ x, w x ≤ D * v x) : Dom v f := by
  obtain ⟨a, C, c, h⟩ := h
  --> a : Continuous f;  C : ℝ;  c : 0 ≤ C;  h : ∀ (x : X), |f x| ≤ C * w x
  exact ⟨a, C * D, by positivity, fun x => by nlinarith [h x, k x]⟩
lemma Dom.comp {Y : Type} [TopologicalSpace Y] (h : Dom w f) {p : Y → X} (k : Continuous p) : Dom (fun y => w (p y)) fun y => f (p y) := by
  obtain ⟨a, C, c, h⟩ := h
  --> a : Continuous f;  C : ℝ;  c : 0 ≤ C;  h : ∀ (x : X), |f x| ≤ C * w x
  exact ⟨a.comp k, C, c, fun x => h _⟩
lemma Dom.cs (h : Continuous f) (k : HasCompactSupport f) (a : Continuous w) (b : ∀ x, 0 < w x) : Dom w f := by
  obtain ⟨C, c⟩ := (h.mul (a.inv₀ fun x => (b x).ne')).bounded_above_of_compact_support k.mul_right
  --> C : ℝ;  c : ∀ (x : X), ‖(f * w⁻¹) x‖ ≤ C
  refine ⟨h, |C|, abs_nonneg _, fun x => ?_⟩
  --> x : X  ⊢ |f x| ≤ |C| * w x
  rw [← div_le_iff₀ (b x)]
  --> ⊢ |f x| / w x ≤ |C|
  simpa [abs_of_pos (b x), div_eq_mul_inv] using (c x).trans (le_abs_self C)
variable [MeasureSpace X] [OpensMeasurableSpace X]
def Pot (w k : X → ℝ) : Prop := Measurable k ∧ Integrable fun x => k x * w x
lemma Dom.pot {k} (h : Dom w f) (p : Pot w k) : Integrable fun x => k x * f x := by
  obtain ⟨a, C, c, h⟩ := h
  --> a : Continuous f;  C : ℝ;  c : 0 ≤ C;  h : ∀ (x : X), |f x| ≤ C * w x
  refine (p.2.norm.const_mul C).mono' (p.1.mul a.measurable).aestronglyMeasurable (.of_forall fun x => ?_)
  --> x : X  ⊢ ‖k x * f x‖ ≤ C * ‖k x * w x‖
  simp only [norm_mul, norm_eq_abs]
  --> ⊢ |k x| * |f x| ≤ C * (|k x| * |w x|)
  rw [mul_left_comm]; gcongr; /-> ⊢ |f x| ≤ C * |w x| -/ exact (h x).trans (by gcongr; /-> ⊢ w x ≤ |w x| -/ exact le_abs_self _)
lemma Dom.int (h : Dom w f) (p : Integrable w) : Integrable f := by
  simpa using h.pot (k := fun _ => 1) ⟨measurable_const, by simpa⟩
end

section
variable {X : Type} [MeasureSpace X] {f g : X → ℝ} {a b : ℝ}
structure HI (f : X → ℝ) (a : ℝ) : Prop where
  i : Integrable f
  e : ∫ x, f x = a
lemma MeasureTheory.Integrable.hi (h : Integrable f) : HI f (∫ x, f x) := ⟨h, rfl⟩
lemma HI.add (h : HI f a) (k : HI g b) : HI (fun x => f x + g x) (a + b) := ⟨h.i.add k.i, by rw [integral_add h.i k.i, h.e, k.e]⟩
lemma HI.sub (h : HI f a) (k : HI g b) : HI (fun x => f x - g x) (a - b) := ⟨h.i.sub k.i, by rw [integral_sub h.i k.i, h.e, k.e]⟩
lemma HI.smul (h : HI f a) (c : ℝ) : HI (fun x => c * f x) (c * a) := ⟨h.i.const_mul c, by rw [integral_const_mul, h.e]⟩
lemma HI.sum {ι} (s : Finset ι) {f : ι → X → ℝ} {a : ι → ℝ} (h : ∀ i ∈ s, HI (f i) (a i)) : HI (fun x => ∑ i ∈ s, f i x) (∑ i ∈ s, a i) :=
  ⟨integrable_finsetSum _ fun i k => (h i k).i, by rw [integral_finsetSum _ fun i k => (h i k).i]; exact sum_congr rfl fun i k => (h i k).e⟩
lemma HI.cg (h : HI f a) (k : ∀ x, g x = f x) (l : b = a) : HI g b := by rwa [funext k, l]
lemma HI.le (h : HI f a) (k : HI g b) (l : ∀ x, f x ≤ g x) : a ≤ b := by rw [← h.e, ← k.e]; exact integral_mono h.i k.i l
lemma HI.lea (h : HI f a) (k : HI g b) (l : ∀ᵐ x, f x ≤ g x) : a ≤ b := by rw [← h.e, ← k.e]; exact integral_mono_ae h.i k.i l
lemma HI.eq (h : HI f a) (k : HI g b) (l : ∀ x, f x = g x) : a = b := by rw [← h.e, ← k.e, funext l]
lemma HI.mk0 (h : ∫ x, f x = a) (k : a ≠ 0) : HI f a := ⟨.of_integral_ne_zero (h ▸ k), h⟩
lemma HI.mp {Y : Type} [MeasureSpace Y] {e : Y ≃ᵐ X} (m : MeasurePreserving e) : HI (fun y => f (e y)) a ↔ HI f a :=
  ⟨fun h => ⟨(m.integrable_comp_emb e.measurableEmbedding).1 h.i, (m.integral_comp' f).symm.trans h.e⟩,
  fun h => ⟨(m.integrable_comp_emb e.measurableEmbedding).2 h.i, (m.integral_comp' f).trans h.e⟩⟩
lemma HI.prod {Y : Type} [MeasureSpace Y] [SigmaFinite (volume : Measure X)] [SigmaFinite (volume : Measure Y)] {g : Y → ℝ} (h : HI f a) (k : HI g b) : HI (fun p : X × Y => f p.1 * g p.2) (a * b) :=
  ⟨h.i.mul_prod k.i, by rw [← h.e, ← k.e]; exact integral_prod_mul f g⟩
lemma HI.pi {n} [SigmaFinite (volume : Measure X)] {f : Fin n → X → ℝ} {a : Fin n → ℝ} (h : ∀ i, HI (f i) (a i)) : HI (fun x : Fin n → X => ∏ i, f i (x i)) (∏ i, a i) := …  -- left out, as it's much like another proof
open Function
variable [SigmaFinite (volume : Measure X)] [Zero X]
lemma HI.sle {n} {f g : (Fin (n+1) → X) → ℝ} (h : HI f a) (k : HI g b) (i) (l : ∀ x, ∫ y, f (update x i y) ≤ ∫ y, g (update x i y)) : a ≤ b := by
  have m := (volume_preserving_piFinSuccAbove (fun _ : Fin (n+1) => X) i).symm
  --> m : MeasurePreserving (⇑(MeasurableEquiv.piFinSuccAbove (fun x => X) i).symm) volume volume
  have h := (HI.mp m).2 h; have k := (HI.mp m).2 k
  --> h : HI (fun y => f ((MeasurableEquiv.piFinSuccAbove (fun x => X) i).symm y)) a
  --> k : HI (fun y => g ((MeasurableEquiv.piFinSuccAbove (fun x => X) i).symm y)) b
  rw [← h.e, ← k.e, Measure.volume_eq_prod, integral_prod_symm _ h.i, integral_prod_symm _ k.i]
  --> ⊢ ∫ (y : Fin n → X) (x : X), f ((MeasurableEquiv.piFinSuccAbove (fun x => X) i).symm (x, y)) ≤ ∫ (y : Fin n → X) (x : X), g ((MeasurableEquiv.piFinSuccAbove (fun x => X) i).symm (x, y))
  refine integral_mono h.i.integral_prod_right k.i.integral_prod_right fun z => ?_
  --> z : Fin n → X  ⊢ ∫ (x : X), f (… (x, z)) ≤ ∫ (x : X), g (… (x, z))
  simpa [Fin.insertNthEquiv] using l (i.insertNth 0 z)
lemma HI.seq {n} {f g : (Fin (n+1) → X) → ℝ} (h : HI f a) (k : HI g b) (i) (l : ∀ x, ∫ y, f (update x i y) = ∫ y, g (update x i y)) : a = b :=
  le_antisymm (h.sle k i fun x => (l x).le) (k.sle h i fun x => (l x).ge)
lemma split2 (i : Fin 6) (j : Fin 5) : ∃ e : (X × X) × (Fin 4 → X) ≃ᵐ (Fin 6 → X), MeasurePreserving e ∧ ∀ p, e p = i.insertNth p.1.1 (j.insertNth p.1.2 p.2) :=
  ⟨MeasurableEquiv.prodAssoc.trans (((MeasurableEquiv.refl X).prodCongr (MeasurableEquiv.piFinSuccAbove (fun _ => X) j).symm).trans (MeasurableEquiv.piFinSuccAbove (fun _ => X) i).symm),
   ((volume_preserving_piFinSuccAbove (fun _ => X) i).symm.comp ((MeasurePreserving.id volume).prod (volume_preserving_piFinSuccAbove (fun _ => X) j).symm)).comp volume_preserving_prodAssoc, fun _ => rfl⟩
lemma HI.sle2 {f g : (Fin 6 → X) → ℝ} (h : HI f a) (k : HI g b) {i j} (n : i ≠ j) (l : ∀ x, ∫ y : X × X, f (update (update x i y.1) j y.2) ≤ ∫ y : X × X, g (update (update x i y.1) j y.2)) : a ≤ b := by
  obtain ⟨j, rfl⟩ := Fin.exists_succAbove_eq n.symm
  --> j : Fin 5;  n : i ≠ i.succAbove j
  --> l : ∀ (x : Fin 6 → X), ∫ (y : X × X), f (update (update x i y.1) (i.succAbove j) y.2) ≤ ∫ (y : X × X), g (update (update x i y.1) (i.succAbove j) y.2)
  obtain ⟨e, m, he⟩ := split2 (X := X) i j
  --> e : (X × X) × (Fin 4 → X) ≃ᵐ (Fin 6 → X);  m : MeasurePreserving (⇑e) volume volume
  --> he : ∀ (p : (X × X) × (Fin 4 → X)), e p = i.insertNth p.1.1 (j.insertNth p.1.2 p.2)
  have h := (HI.mp m).2 h; have k := (HI.mp m).2 k
  --> h : HI (fun y => f (e y)) a;  k : HI (fun y => g (e y)) b
  rw [← h.e, ← k.e, Measure.volume_eq_prod, integral_prod_symm _ h.i, integral_prod_symm _ k.i]
  --> ⊢ ∫ (y : Fin 4 → X) (x : X × X), f (e (x, y)) ≤ ∫ (y : Fin 4 → X) (x : X × X), g (e (x, y))
  refine integral_mono h.i.integral_prod_right k.i.integral_prod_right fun z => ?_
  --> z : Fin 4 → X  ⊢ ∫ (x : X × X), f (e (x, z)) ≤ ∫ (x : X × X), g (e (x, z))
  have (y : X × X) : update (update (e (0, z)) i y.1) (i.succAbove j) y.2 = e (y, z) := by
    rw [he, he, Fin.update_insertNth, ← Fin.insertNth_update, Fin.update_insertNth]
  simpa only [this] using l (e (0, z))
lemma HI.pi2 {f : Fin 6 → X → ℝ} {s : Fin 6 → ℝ} (h : ∀ i, HI (f i) (s i)) {i j} (n : i ≠ j) {k : X × X → ℝ} (l : HI (fun p => k p * (f i p.1 * f j p.2)) a) :
    HI (fun x : Fin 6 → X => k (x i, x j) * ∏ i, f i (x i)) (a * ∏ m, if m = i ∨ m = j then 1 else s m) := by
  obtain ⟨j, rfl⟩ := Fin.exists_succAbove_eq n.symm
  --> j : Fin 5;  n : i ≠ i.succAbove j;  l : HI (fun p => k p * (f i p.1 * f (i.succAbove j) p.2)) a
  --> ⊢ HI (fun x => k (x i, x (i.succAbove j)) * ∏ i, f i (x i)) (a * ∏ m, if m = i ∨ m = i.succAbove j then 1 else s m)
  obtain ⟨e, m, he⟩ := split2 (X := X) i j
  --> e : (X × X) × (Fin 4 → X) ≃ᵐ (Fin 6 → X);  m : MeasurePreserving (⇑e) volume volume
  --> he : ∀ (p : (X × X) × (Fin 4 → X)), e p = i.insertNth p.1.1 (j.insertNth p.1.2 p.2)
  refine (HI.mp m).1 ((l.prod (HI.pi fun m => h (i.succAbove (j.succAbove m)))).cg (fun p => ?_) ?_) <;>
    rw [Fin.prod_univ_succAbove _ i, Fin.prod_univ_succAbove _ j] <;> simp [he, mul_assoc]
lemma HI.pi1 {f : Fin 6 → X → ℝ} {s : Fin 6 → ℝ} (h : ∀ i, HI (f i) (s i)) (i) (l : HI g a) :
    HI (fun x : Fin 6 → X => g (x i) * ∏ m ∈ univ.erase i, f m (x m)) (a * ∏ m, if m = i then 1 else s m) := by
  refine (HI.pi (f := fun m => if m = i then g else f m) (a := fun m => if m = i then a else s m) fun m => by split_ifs; exacts [l, h m]).cg (fun x => ?_) ?_
  --> x : Fin 6 → X
  --> ⊢ g (x i) * ∏ m ∈ univ.erase i, f m (x m) = ∏ i_1, (if i_1 = i then g else f i_1) (x i_1)
  · simp [ite_apply, prod_ite, filter_eq', filter_ne']
  --> ⊢ (a * ∏ m, if m = i then 1 else s m) = ∏ i_1, if i_1 = i then a else s i_1
  · simp [prod_ite, filter_eq', filter_ne']
end

/-- the envelope -/
def en (x : Space) : ℝ := exp (-‖x‖)
lemma en_pos (x) : 0 < en x := exp_pos _
lemma en_le (x) : en x ≤ 1 := by simp [en]
@[fun_prop] lemma en_c : Continuous en := by unfold en; fun_prop
lemma en_rpow {s : ℝ} (h : -3 < s) : Integrable fun x : Space => ‖x‖ ^ s * en x := by
  refine (integrable_fun_norm_addHaar (volume : Measure Space) (f := fun r => r ^ s * exp (-r))).2 ?_
  --> ⊢ IntegrableOn (fun y => y ^ (Module.finrank ℝ Space - 1) • (y ^ s * rexp (-y))) (Set.Ioi 0) volume
  refine (GammaIntegral_convergent (s := s + 3) (by linarith)).congr_fun (fun r hr => ?_) measurableSet_Ioi
  --> r : ℝ;  hr : r ∈ Set.Ioi 0
  --> ⊢ (fun x => rexp (-x) * x ^ (s + 3 - 1)) r = r ^ (Module.finrank ℝ Space - 1) • (r ^ s * rexp (-r))
  simp [show s + 3 - 1 = s + 2 by ring, rpow_add hr]; /-> ⊢ rexp (-r) * (r ^ s * r ^ 2) = r ^ 2 * (r ^ s * rexp (-r)) -/ ring
lemma en_int : Integrable en := by simpa using en_rpow (s := 0) (by norm_num)
lemma en_sh (x c : Space) : en x ≤ exp ‖c‖ * en (x - c) := by
  simp only [en, ← exp_add, exp_le_exp]; /-> ⊢ -‖x‖ ≤ ‖c‖ + -‖x - c‖ -/ linarith [norm_sub_le x c]
abbrev Dec := Dom en
lemma Dom.bd {f} (h : Dec f) : Bd f := h.mono 1 zero_le_one (by simpa using en_le)
lemma Dom.dm {f g} (h : Dec f) (k : Dec g) : Dec fun x => f x * g x := k.bmul h.bd
lemma Dom.hi {f} (h : Dec f) : HI f (∫ x, f x) := (h.int en_int).hi
lemma en_dec : Dec en := ⟨en_c, 1, zero_le_one, fun x => by simp [abs_of_pos (en_pos x)]⟩
lemma pot_sh {k : Space → ℝ} (h : Pot en k) (c) : Pot en fun x => k (x - c) := by
  have m : Measurable fun x => k (x - c) := h.1.comp (by fun_prop)
  exact ⟨m, (en_dec.mono _ (exp_pos _).le (en_sh · c)).pot ⟨m, h.2.comp_sub_right c⟩⟩
lemma pot_i (c) : Pot en fun x => 1 / ‖x - c‖ :=
  pot_sh (k := fun x => 1 / ‖x‖) ⟨by fun_prop, by simpa [rpow_neg_one] using en_rpow (s := -1) (by norm_num)⟩ c
lemma pot_r (c) : Pot en fun x => ‖x - c‖ :=
  pot_sh (k := fun x => ‖x‖) ⟨by fun_prop, by simpa using en_rpow (s := 1) (by norm_num)⟩ c
lemma pot_1 : Pot en fun _ => 1 := ⟨measurable_const, by simpa using en_int⟩
def en2 (p : Space × Space) := en p.1 * en p.2
lemma pot2 {k : Space → ℝ} (h : Pot en k) : Pot (fun p => en2 p * en2 p) fun p => k (p.1 - p.2) := by
  have m : Measurable fun p : Space × Space => k (p.1 - p.2) := h.1.comp (by fun_prop)
  have d : Dom en2 en2 := (en_dec.comp continuous_fst).mul (en_dec.comp continuous_snd)
  refine ⟨m, ((d.mul d).mono (v := fun p => en (p.1 - p.2) * en p.2) 1 zero_le_one fun p => ?_).pot ⟨m, ?_⟩⟩
  --> p : Space × Space  ⊢ en2 p * en2 p ≤ 1 * (en (p.1 - p.2) * en p.2)
  · simp only [en2, en, ← exp_add, exp_le_exp, one_mul]; /-> ⊢ -‖p.1‖ + -‖p.2‖ + (-‖p.1‖ + -‖p.2‖) ≤ -‖p.1 - p.2‖ + -‖p.2‖ -/ linarith [norm_sub_le p.1 p.2, norm_nonneg p.1]
  --> ⊢ Integrable (fun x => (fun p => k (p.1 - p.2)) x * (fun p => en (p.1 - p.2) * en p.2) x) volume
  · simp only [← mul_assoc]
    --> ⊢ Integrable (fun x => k (x.1 - x.2) * en (x.1 - x.2) * en x.2) volume
    exact (measurePreserving_sub_prod volume volume).integrable_comp_of_integrable (h.2.mul_prod en_int)
lemma pot2i : Pot (fun p => en2 p * en2 p) fun p => 1 / ‖p.1 - p.2‖ := by simpa using pot2 (pot_i 0)
lemma pot2r : Pot (fun p => en2 p * en2 p) fun p => ‖p.1 - p.2‖ := by simpa using pot2 (pot_r 0)

def ga (a : ℝ) (c x : Space) : ℝ := exp (-a * ‖x - c‖ ^ 2)
lemma ga_pos (a c x) : 0 < ga a c x := exp_pos _
@[fun_prop] lemma ga_sm (a c) : ContDiff ℝ (⊤ : ℕ∞) (ga a c) :=
  (contDiff_const.mul ((contDiff_id.sub contDiff_const).norm_sq ℝ)).exp
lemma nsq (x : Space) : ‖x‖ ^ 2 = x 0 ^ 2 + x 1 ^ 2 + x 2 ^ 2 := by
  simp [EuclideanSpace.norm_sq_eq, Fin.sum_univ_three]
lemma ga_dec' {a : ℝ} (h : 0 < a) (c) {f : Space → ℝ} (k : Continuous f) (l : ∀ x, |f x| ≤ ‖x - c‖ + 1) : Dec fun x => f x * ga a c x := by
  refine ⟨k.mul (ga_sm a c).continuous, exp (‖c‖ + 1 / a), (exp_pos _).le, fun x => ?_⟩
  --> x : Space  ⊢ |(fun x => f x * ga a c x) x| ≤ rexp (‖c‖ + 1 / a) * en x
  rw [abs_mul, abs_of_pos (ga_pos ..)]
  --> ⊢ |f x| * ga a c x ≤ rexp (‖c‖ + 1 / a) * en x
  refine (mul_le_mul_of_nonneg_right ((l x).trans (add_one_le_exp _)) (ga_pos ..).le).trans ?_
  --> ⊢ rexp ‖x - c‖ * ga a c x ≤ rexp (‖c‖ + 1 / a) * en x
  simp only [ga, en, ← exp_add, exp_le_exp]
  --> ⊢ ‖x - c‖ + -a * ‖x - c‖ ^ 2 ≤ ‖c‖ + 1 / a + -‖x‖
  have : 2 * ‖x - c‖ - a * ‖x - c‖ ^ 2 ≤ 1 / a := by rw [le_div_iff₀ h]; /-> ⊢ (2 * ‖x - c‖ - a * ‖x - c‖ ^ 2) * a ≤ 1 -/ nlinarith [sq_nonneg (a * ‖x - c‖ - 1)]
  linarith [norm_sub_norm_le x c]
lemma ga_dec {a : ℝ} (h : 0 < a) (c) : Dec (ga a c) := by simpa using ga_dec' h c (f := fun _ => 1) continuous_const (by simp)
def ee (k : Fin 3) : Space := EuclideanSpace.single k 1
def pd (k : Fin 3) (f : Space → ℝ) (x : Space) : ℝ := fderiv ℝ f x (ee k)
structure Nice (f : Space → ℝ) : Prop where
  s : ContDiff ℝ (⊤ : ℕ∞) f
  d : Dec f
  p : ∀ k, Dec (pd k f)
lemma Nice.df {f} (h : Nice f) : Differentiable ℝ f := h.s.differentiable (by simp)
lemma hd_nsq (c x : Space) : ∃ L : Space →L[ℝ] ℝ, HasFDerivAt (fun x => ‖x - c‖ ^ 2) L x ∧ ∀ k, L (ee k) = 2 * (x k - c k) :=
  ⟨_, ((hasFDerivAt_id x).sub_const c).norm_sq, fun k => by simp [ee, EuclideanSpace.inner_single_right]⟩
lemma pd_ga (a c k) : pd k (ga a c) = fun x => -2 * a * ((x k - c k) * ga a c x) := by
  ext x; obtain ⟨L, h, l⟩ := hd_nsq c x
  unfold pd ga; rw [(h.const_mul (-a)).exp.fderiv]; simp [l]; ring
lemma ga_dec1 {a : ℝ} (h : 0 < a) (c : Space) (k) : Dec fun x => (x k - c k) * ga a c x :=
  ga_dec' h c (by fun_prop) fun x => by have := PiLp.norm_apply_le (x - c) k; simp at this; /-> this : |x.ofLp k - c.ofLp k| ≤ ‖x - c‖  ⊢ |x.ofLp k - c.ofLp k| ≤ ‖x - c‖ + 1 -/ linarith
lemma ga_nice {a : ℝ} (h : 0 < a) (c) : Nice (ga a c) := ⟨ga_sm a c, ga_dec h c, fun k => by rw [pd_ga]; /-> ⊢ Dec fun x => -2 * a * ((x.ofLp k - c.ofLp k) * ga a c x) -/ exact (ga_dec1 h c k).smul _⟩
lemma pd_add {f g} (h : Nice f) (l : Nice g) (k) : pd k (f + g) = pd k f + pd k g := by
  ext x; /-> x : Space  ⊢ pd k (f + g) x = (pd k f + pd k g) x -/ simp [pd, fderiv_add (h.df x) (l.df x)]
lemma pd_smul {f} (h : Nice f) (c : ℝ) (k) : pd k (c • f) = c • pd k f := by
  ext x; /-> x : Space  ⊢ pd k (c • f) x = (c • pd k f) x -/ simp [pd, fderiv_const_smul (h.df x)]
lemma pd_mul {f g} (h : Differentiable ℝ f) (l : Differentiable ℝ g) (k x) : pd k (fun x => f x * g x) x = pd k f x * g x + f x * pd k g x := by
  simp [pd, fderiv_fun_mul (h x) (l x)]; ring
def NS : Submodule ℝ (Space → ℝ) where
  carrier := {f | Nice f}
  add_mem' {f g} h l := ⟨h.s.add l.s, h.d.add l.d, fun k => by rw [pd_add h l]; /-> ⊢ Dec (pd k f + pd k g) -/ exact (h.p k).add (l.p k)⟩
  zero_mem' := ⟨contDiff_const, Dom.zero, fun k => by unfold pd; /-> ⊢ Dec fun x => (fderiv ℝ 0 x) (ee k) -/ simpa using Dom.zero⟩
  smul_mem' c f h := ⟨h.s.const_smul c, h.d.smul c, fun k => by rw [pd_smul h]; /-> ⊢ Dec (c • pd k f) -/ exact (h.p k).smul c⟩
lemma ni (f : NS) : Nice f.1 := f.2
lemma ibp {f g : Space → ℝ} (h : Differentiable ℝ f) (l : Differentiable ℝ g) (k) {f' g' : Space → ℝ} (a : ∀ x, pd k f x = f' x) (b : ∀ x, pd k g x = g' x)
    (c : Dec fun x => f' x * g x) (d : Dec fun x => f x * g' x) (e : Dec fun x => f x * g x) : HI (fun x => f x * g' x + f' x * g x) 0 := by
  obtain rfl := funext a; obtain rfl := funext b
  --> a : ∀ (x : Space), pd k f x = pd k f x;  c : Dec fun x => pd k f x * g x
  --> b : ∀ (x : Space), pd k g x = pd k g x;  d : Dec fun x => f x * pd k g x
  --> ⊢ HI (fun x => f x * pd k g x + pd k f x * g x) 0
  refine (d.hi.add c.hi).cg (fun _ => rfl) ?_
  --> ⊢ 0 = (∫ (x : Space), f x * pd k g x) + ∫ (x : Space), pd k f x * g x
  have := integral_mul_fderiv_eq_neg_fderiv_mul_of_integrable c.hi.i d.hi.i e.hi.i (fun x _ => h x) (fun x _ => l x)
  --> this : ∫ (x : Space), f x * (fderiv ℝ g x) (ee k) = -∫ (x : Space), (fderiv ℝ f x) (ee k) * g x
  unfold pd; /-> ⊢ 0 = (∫ (x : Space), f x * (fderiv ℝ g x) (ee k)) + ∫ (x : Space), (fderiv ℝ f x) (ee k) * g x -/ linarith
lemma pd_co (c : Space) (k x) : pd k (fun x => x k - c k) x = 1 := by
  have : HasFDerivAt (fun x : Space => x k - c k) _ x := (EuclideanSpace.proj k : Space →L[ℝ] ℝ).hasFDerivAt.sub_const (c k)
  --> this : HasFDerivAt (fun x => x.ofLp k - c.ofLp k) (EuclideanSpace.proj k) x
  rw [pd, this.fderiv]; /-> ⊢ (EuclideanSpace.proj k) (ee k) = 1 -/ simp [ee]

def Zg (a : ℝ) := √(π / a) ^ 3
lemma Zg_pos {a} (h : 0 < a) : 0 < Zg a := by unfold Zg; positivity
lemma ga_int {a : ℝ} (h : 0 < a) (c) : HI (ga a c) (Zg a) := by
  refine ⟨(ga_dec h c).hi.i, ?_⟩
  --> ⊢ ∫ (x : Space), ga a c x = Zg a
  unfold ga
  --> ⊢ ∫ (x : Space), rexp (-a * ‖x - c‖ ^ 2) = Zg a
  rw [integral_sub_right_eq_self (fun x : Space => exp (-a * ‖x‖ ^ 2)), GaussianFourier.integral_rexp_neg_mul_sq_norm h, Zg, sqrt_eq_rpow, ← rpow_natCast, ← rpow_mul (by positivity)]
  --> ⊢ (π / a) ^ (↑(Module.finrank ℝ Space) / 2) = (π / a) ^ (1 / 2 * ↑3)
  norm_num
def mid (a b : ℝ) (A B : Space) : Space := (a / (a + b)) • A + (b / (a + b)) • B
lemma ga_mul {a b : ℝ} (h : 0 < a + b) (A B x) : ga a A x * ga b B x = exp (-(a * b / (a + b)) * ‖A - B‖ ^ 2) * ga (a + b) (mid a b A B) x := by
  simp only [ga, ← exp_add, nsq, mid]; congr 1; simp; field_simp; ring
def Sg (a b R : ℝ) := exp (-(a * b / (a + b)) * R) * Zg (a + b)
lemma ga_S {a b : ℝ} (h : 0 < a + b) (A B) : HI (fun x => ga a A x * ga b B x) (Sg a b (‖A - B‖ ^ 2)) :=
  ((ga_int h _).smul _).cg (ga_mul h A B) rfl
lemma ga_m1 {a : ℝ} (h : 0 < a) (c : Space) (k) : HI (fun x : Space => (x k - c k) * ga a c x) 0 := by
  have := ibp (f := fun _ => 1) (f' := fun _ => 0) (by fun_prop) (ga_nice h c).df k (by simp [pd]) (fun _ => rfl) ((ga_dec h c).smul _) (((ga_nice h c).p k).smul _) ((ga_dec h c).smul _)
  --> this : HI (fun x => 1 * pd k (ga a c) x + 0 * ga a c x) 0
  exact (this.smul (-1 / (2 * a))).cg (fun x => by rw [pd_ga]; field_simp; ring) (by simp)
lemma ga_half (a c x) : ga a c x = ga (a / 2) c x * ga (a / 2) c x := by simp only [ga, ← exp_add]; congr 1; ring
lemma ga_dec2 {a : ℝ} (h : 0 < a) (c : Space) (k) : Dec fun x => (x k - c k) * ((x k - c k) * ga a c x) := by
  convert (ga_dec1 (half_pos h) c k).dm (ga_dec1 (half_pos h) c k) using 2; rw [ga_half]; /-> ⊢ (x✝.ofLp k - c.ofLp k) * ((x✝.ofLp k - c.ofLp k) * (ga (a / 2) c x✝ * ga (a / 2) c x✝)) = (x✝.ofLp k - c.ofLp k) * ga (a / 2) c x✝ * ((x✝.ofLp k - c.ofLp k) * ga (a / 2) c x✝) -/ ring
lemma ga_m2 {a : ℝ} (h : 0 < a) (c : Space) (k) : HI (fun x : Space => (x k - c k) ^ 2 * ga a c x) (Zg a / (2 * a)) := by
  have := ibp (f := fun x => x k - c k) (by fun_prop) (ga_nice h c).df k (pd_co c k) (congrFun (pd_ga a c k)) ((ga_dec h c).smul _) (by convert (ga_dec2 h c k).smul (-2 * a) using 2; ring) (ga_dec1 h c k)
  --> this : HI (fun x => (x.ofLp k - c.ofLp k) * (-2 * a * ((x.ofLp k - c.ofLp k) * ga a c x)) + 1 * ga a c x) 0
  exact (((ga_int h c).sub this).smul (1 / (2 * a))).cg (fun x => by field_simp; ring) (by ring)
def gg (f g : Space → ℝ) (x : Space) := ∑ k, pd k f x * pd k g x
def Tg (a b R : ℝ) := a * b / (a + b) * (6 - 4 * (a * b / (a + b)) * R) * Sg a b R
lemma ga_T {a b : ℝ} (h : 0 < a + b) (A B) : HI (gg (ga a A) (ga b B)) (Tg a b (‖A - B‖ ^ 2)) := by
  let P := mid a b A B
  refine (HI.sum univ fun k _ => (((ga_m2 h P k).add ((ga_m1 h P k).smul (2 * P k - A k - B k))).add ((ga_int h P).smul ((P k - A k) * (P k - B k)))).smul (4 * a * b * exp (-(a * b / (a + b)) * ‖A - B‖ ^ 2))).cg (fun x => sum_congr rfl fun k _ => ?_) ?_
  --> x : Space;  k : Fin 3;  x✝ : k ∈ univ
  --> ⊢ pd k (ga a A) x * pd k (ga b B) x = 4 * a * b * rexp (-(a * b / (a + b)) * ‖A - B‖ ^ 2) * ((x.ofLp k - P.ofLp k) ^ 2 * ga (a + b) P x + (2 * P.ofLp k - A.ofLp k - B.ofLp k) * ((x.ofLp k - P.ofLp k) * ga (a + b) P x) + (P.ofLp k - A.ofLp k) * (P.ofLp k - B.ofLp k) * ga (a + b) P x)
  · simp only [pd_ga, P]; /-> ⊢ -2 * a * ((x.ofLp k - A.ofLp k) * ga a A x) * (-2 * b * ((x.ofLp k - B.ofLp k) * ga b B x)) = … * ((x.ofLp k - (mid a b A B).ofLp k) ^ 2 * ga (a + b) (mid a b A B) x + (2 * (mid a b A B).ofLp k - A.ofLp k - B.ofLp k) * ((x.ofLp k - (mid a b A B).ofLp k) * ga (a + b) (mid a b A B) x) + ((mid a b A B).ofLp k - A.ofLp k) * ((mid a b A B).ofLp k - B.ofLp k) * ga (a + b) (mid a b A B) x) -/ linear_combination 4 * a * b * (x k - A k) * (x k - B k) * ga_mul h A B x
  --> ⊢ Tg a b (‖A - B‖ ^ 2) = ∑ i, 4 * a * b * rexp (-(a * b / (a + b)) * ‖A - B‖ ^ 2) * (Zg (a + b) / (2 * (a + b)) + (2 * P.ofLp i - A.ofLp i - B.ofLp i) * 0 + (P.ofLp i - A.ofLp i) * (P.ofLp i - B.ofLp i) * Zg (a + b))
  · unfold Tg Sg; generalize exp _ = e
    --> e : ℝ
    --> ⊢ a * b / (a + b) * (6 - 4 * (a * b / (a + b)) * ‖A - B‖ ^ 2) * (e * Zg (a + b)) = ∑ i, 4 * a * b * e * …
    simp [nsq, Fin.sum_univ_three, P, mid]; field_simp; ring

end
noncomputable section
open MeasureTheory Real Finset
set_option maxHeartbeats 1000000
open Filter Topology
def Ie (R u : ℝ) := ∫ x in (0:ℝ)..u, exp (-R * x ^ 2)
lemma Ie_d (R u) : HasDerivAt (Ie R) (exp (-R * u ^ 2)) u :=
  ((by fun_prop : Continuous fun x : ℝ => exp (-R * x ^ 2)).integral_hasStrictDerivAt 0 u).hasDerivAt
def uu (a t : ℝ) := √a * t / √(a + t ^ 2)
lemma uu_sq {a} (h : 0 < a) (t) : uu a t ^ 2 = a * t ^ 2 / (a + t ^ 2) := by
  rw [uu, div_pow, mul_pow, sq_sqrt h.le, sq_sqrt (by positivity)]
lemma uu_d {a R} (h : 0 < a) {G p : ℝ → ℝ} (g : ∀ u, HasDerivAt G (p (u ^ 2) * exp (-R * u ^ 2)) u) (t) :
    HasDerivAt (fun t => Zg a * G (uu a t)) (p (a * t ^ 2 / (a + t ^ 2)) * Sg a (t ^ 2) R) t := by
  have q : 0 < a + t ^ 2 := by positivity
  have : HasDerivAt (uu a) _ t := ((hasDerivAt_id' t).const_mul √a).div (((hasDerivAt_pow 2 t).const_add a).sqrt q.ne') (by positivity)
  --> this : HasDerivAt (uu a) ((√a * 1 * √(a + t ^ 2) - √a * t * (↑2 * t ^ (2 - 1) / (2 * √(a + t ^ 2)))) / √(a + t ^ 2) ^ 2) t
  refine (((g _).comp t this).const_mul (Zg a)).congr_deriv ?_
  --> ⊢ Zg a * (p (uu a t ^ 2) * rexp (-R * uu a t ^ 2) * ((√a * 1 * √(a + t ^ 2) - √a * t * (↑2 * t ^ (2 - 1) / (2 * √(a + t ^ 2)))) / √(a + t ^ 2) ^ 2)) = p (a * t ^ 2 / (a + t ^ 2)) * Sg a (t ^ 2) R
  rw [uu_sq h, Sg, Zg, Zg, sqrt_div pi_pos.le, sqrt_div pi_pos.le, show ∀ z, -R * z = -z * R from fun _ => by ring]
  --> ⊢ (√π / √a) ^ 3 * (p (a * t ^ 2 / (a + t ^ 2)) * rexp (-(a * t ^ 2 / (a + t ^ 2)) * R) * …) = p (a * t ^ 2 / (a + t ^ 2)) * (rexp (-(a * t ^ 2 / (a + t ^ 2)) * R) * (√π / √(a + t ^ 2)) ^ 3)
  generalize exp _ = e; generalize p _ = z
  --> e z : ℝ  ⊢ (√π / √a) ^ 3 * (z * e * …) = z * (e * (√π / √(a + t ^ 2)) ^ 3)
  norm_num; field_simp; rw [sq_sqrt q.le, sq_sqrt h.le]; /-> ⊢ z * e * (a + t ^ 2 - t ^ 2) = a * z * e -/ ring
lemma uu_lim {a} (h : 0 < a) : Tendsto (uu a) atTop (𝓝 √a) := by
  have : Tendsto (fun t : ℝ => √(a - a ^ 2 / (a + t ^ 2))) atTop (𝓝 √(a - 0)) :=
    (((tendsto_atTop_add_const_left _ a (tendsto_pow_atTop two_ne_zero)).const_div_atTop _).const_sub a).sqrt
  rw [sub_zero] at this
  --> this : Tendsto (fun t => √(a - a ^ 2 / (a + t ^ 2))) atTop (𝓝 √a)
  refine this.congr' ((eventually_ge_atTop 0).mono fun t k => ?_)
  --> t : ℝ;  k : 0 ≤ t  ⊢ √(a - a ^ 2 / (a + t ^ 2)) = uu a t
  rw [← sqrt_sq (x := uu a t) (by unfold uu; positivity), uu_sq h]; beta_reduce; congr 1; field_simp; /-> ⊢ a + t ^ 2 - a = t ^ 2 -/ ring
lemma lapl {a R} (h : 0 < a) {G p : ℝ → ℝ} (g : ∀ u, HasDerivAt G (p (u ^ 2) * exp (-R * u ^ 2)) u) (g0 : G 0 = 0) (c) {f : Space → ℝ} (fc : Continuous f) (f0 : ∀ x, 0 ≤ f x)
    (l : ∀ t : ℝ, HI (fun x => f x * ga (t ^ 2) c x) (p (a * t ^ 2 / (a + t ^ 2)) * Sg a (t ^ 2) R)) : HI (fun x => 1 / ‖x - c‖ * f x) (2 / √π * (Zg a * G √a)) := by
  have lim := ((g _).continuousAt.tendsto.comp (uu_lim h)).const_mul (Zg a)
  --> lim : Tendsto (fun x => Zg a * (G ∘ uu a) x) atTop (𝓝 (Zg a * G √a))
  have n (t x) : 0 ≤ f x * ga t c x := mul_nonneg (f0 x) (ga_pos ..).le
  have nn (t) := (integral_nonneg (n _)).trans_eq (l t).e
  --> nn : ∀ (t : ℝ), 0 ≤ p (a * t ^ 2 / (a + t ^ 2)) * Sg a (t ^ 2) R
  have i : Integrable (Function.uncurry fun (t : ℝ) x => f x * ga (t ^ 2) c x) ((volume.restrict (Set.Ioi 0)).prod volume) := by
    refine (integrable_prod_iff (Continuous.aestronglyMeasurable (by unfold ga; fun_prop))).2 ⟨.of_forall fun t => (l t).i, ?_⟩
    --> ⊢ Integrable (fun x => ∫ (y : Space), ‖Function.uncurry (fun t x => f x * ga (t ^ 2) c x) (x, y)‖) (volume.restrict (Set.Ioi 0))
    simp only [Function.uncurry, norm_of_nonneg (n _ _), (l _).e]
    --> ⊢ Integrable (fun x => p (a * x ^ 2 / (a + x ^ 2)) * Sg a (x ^ 2) R) (volume.restrict (Set.Ioi 0))
    exact integrableOn_Ioi_deriv_of_nonneg' (fun t _ => uu_d h g t) (fun t _ => nn t) lim
  refine ((HI.mk i.integral_prod_right (integral_integral_swap i).symm).smul (2 / √π)).cg (fun x => ?_) ?_
  --> x : Space
  --> ⊢ 1 / ‖x - c‖ * f x = 2 / √π * ∫ (x_1 : ℝ) in Set.Ioi 0, Function.uncurry (fun t x => f x * ga (t ^ 2) c x) (x_1, x)
  · simp only [Function.uncurry, integral_const_mul, ga, show ∀ t : ℝ, -t ^ 2 * ‖x - c‖ ^ 2 = -‖x - c‖ ^ 2 * t ^ 2 from fun _ => by ring]
    --> ⊢ 1 / ‖x - c‖ * f x = 2 / √π * (f x * ∫ (a : ℝ) in Set.Ioi 0, rexp (-‖x - c‖ ^ 2 * a ^ 2))
    rw [integral_gaussian_Ioi, sqrt_div pi_pos.le, sqrt_sq (norm_nonneg _)]; /-> ⊢ 1 / ‖x - c‖ * f x = 2 / √π * (f x * (√π / ‖x - c‖ / 2)) -/ field_simp
  --> ⊢ 2 / √π * (Zg a * G √a) = 2 / √π * ∫ (x : ℝ) in Set.Ioi 0, ∫ (y : Space), f y * ga (x ^ 2) c y
  · simp only [(l _).e]
    --> ⊢ 2 / √π * (Zg a * G √a) = 2 / √π * ∫ (x : ℝ) in Set.Ioi 0, p (a * x ^ 2 / (a + x ^ 2)) * Sg a (x ^ 2) R
    rw [integral_Ioi_of_hasDerivAt_of_nonneg' (fun t _ => uu_d h g t) (fun t _ => nn t) lim]; /-> ⊢ 2 / √π * (Zg a * G √a) = 2 / √π * (Zg a * G √a - Zg a * G (uu a 0)) -/ simp [uu, g0]
def Ki (a R : ℝ) := 2 / √π * Ie R √a
def Kr (a R : ℝ) := (R + 1 / (2 * a)) * Ki a R + exp (-R * a) / (√π * √a)
def Ker (k : Space → ℝ) (K : ℝ → ℝ → ℝ) := Pot en k ∧ ∀ a > 0, ∀ A c, HI (fun x => k (x - c) * ga a A x) (Zg a * K a (‖A - c‖ ^ 2))
lemma ker_i : Ker (fun x => 1 / ‖x‖) Ki := ⟨by simpa using pot_i 0, fun a h A c =>
  (lapl h (p := fun _ => 1) (fun u => by simpa using Ie_d (‖A - c‖ ^ 2) u) (by simp [Ie]) c (ga_sm a A).continuous (fun x => (ga_pos ..).le)
    fun t => (ga_S (by positivity) A c).cg (fun _ => rfl) (one_mul _)).cg (fun _ => rfl) (by rw [Ki]; /-> ⊢ Zg a * (2 / √π * Ie (‖A - c‖ ^ 2) √a) = 2 / √π * (Zg a * Ie (‖A - c‖ ^ 2) √a) -/ ring)⟩
lemma ker_r : Ker (fun x => ‖x‖) Kr := by
  refine ⟨by simpa using pot_r 0, fun a h A c => ?_⟩
  --> a : ℝ;  h : a > 0;  A c : Space
  --> ⊢ HI (fun x => (fun x => ‖x‖) (x - c) * ga a A x) (Zg a * Kr a (‖A - c‖ ^ 2))
  obtain ⟨R, hR⟩ : ∃ R, R = ‖A - c‖ ^ 2 := ⟨_, rfl⟩
  refine (lapl (R := R) h (p := fun z => 3 / (2 * a) * (1 - z / a) + R * (1 - z / a) ^ 2) (G := fun u => (R + 1 / (2 * a)) * Ie R u + (u / a - u ^ 3 / (2 * a ^ 2)) * exp (-R * u ^ 2))
    (fun u => ?_) (by simp [Ie]) c (f := fun x => ‖x - c‖ ^ 2 * ga a A x) (by unfold ga; fun_prop) (fun x => by unfold ga; positivity) fun t => ?_).cg (fun x => ?_) ?_
  --> u : ℝ
  --> ⊢ HasDerivAt (fun u => (R + 1 / (2 * a)) * Ie R u + (u / a - u ^ 3 / (2 * a ^ 2)) * rexp (-R * u ^ 2)) ((3 / (2 * a) * (1 - u ^ 2 / a) + R * (1 - u ^ 2 / a) ^ 2) * rexp (-R * u ^ 2)) u
  · refine (((Ie_d R u).const_mul _).add ((((hasDerivAt_id' u).div_const a).sub ((hasDerivAt_pow 3 u).div_const _)).mul ((hasDerivAt_pow 2 u).const_mul (-R)).exp)).congr_deriv ?_
    --> ⊢ (R + 1 / (2 * a)) * rexp (-R * u ^ 2) + ((1 / a - ↑3 * u ^ (3 - 1) / (2 * a ^ 2)) * rexp (-R * u ^ 2) + ((fun x => x / a) - fun x => x ^ 3 / (2 * a ^ 2)) u * (rexp (-R * u ^ 2) * (-R * (↑2 * u ^ (2 - 1))))) = … * rexp (-R * u ^ 2)
    simp; field_simp; /-> ⊢ a * (R * a * 2 + 1) + (a * 2 - u ^ 2 * 3 + -(R * 2 * u ^ 2 * (a * 2 - u ^ 2))) = (a - u ^ 2) * (3 + R * 2 * (a - u ^ 2)) -/ ring
  --> t : ℝ
  --> ⊢ HI (fun x => ‖x - c‖ ^ 2 * ga a A x * ga (t ^ 2) c x) ((3 / (2 * a) * (1 - a * t ^ 2 / (a + t ^ 2) / a) + R * (1 - a * t ^ 2 / (a + t ^ 2) / a) ^ 2) * Sg a (t ^ 2) R)
  · have q : 0 < a + t ^ 2 := by positivity
    let P := mid a (t ^ 2) A c
    refine (HI.sum univ fun k _ => (((ga_m2 q P k).add ((ga_m1 q P k).smul (2 * (P k - c k)))).add ((ga_int q P).smul ((P k - c k) ^ 2))).smul (exp (-(a * t ^ 2 / (a + t ^ 2)) * R))).cg (fun x => ?_) ?_
    --> x : Space
    --> ⊢ … = ∑ i, rexp (-(a * t ^ 2 / (a + t ^ 2)) * R) * ((x.ofLp i - P.ofLp i) ^ 2 * ga (a + t ^ 2) P x + 2 * (P.ofLp i - c.ofLp i) * ((x.ofLp i - P.ofLp i) * ga (a + t ^ 2) P x) + (P.ofLp i - c.ofLp i) ^ 2 * ga (a + t ^ 2) P x)
    · rw [mul_assoc, ga_mul q, ← hR]; simp [nsq, Fin.sum_univ_three, P]; ring
    --> ⊢ … * Sg a (t ^ 2) R = ∑ i, rexp (-(a * t ^ 2 / (a + t ^ 2)) * R) * (Zg (a + t ^ 2) / (2 * (a + t ^ 2)) + 2 * (P.ofLp i - c.ofLp i) * 0 + (P.ofLp i - c.ofLp i) ^ 2 * Zg (a + t ^ 2))
    · unfold Sg; generalize exp _ = e
      --> e : ℝ  ⊢ … * (e * Zg (a + t ^ 2)) = ∑ i, e * …
      simp [hR, nsq, Fin.sum_univ_three, P, mid]; field_simp; ring
  --> x : Space  ⊢ (fun x => ‖x‖) (x - c) * ga a A x = 1 / ‖x - c‖ * (‖x - c‖ ^ 2 * ga a A x)
  · by_cases z : ‖x - c‖ = 0
    --> z : ‖x - c‖ = 0
    · simp [z]
    --> z : ¬‖x - c‖ = 0
    · field_simp
  --> ⊢ Zg a * Kr a (‖A - c‖ ^ 2) = 2 / √π * (Zg a * ((R + 1 / (2 * a)) * Ie R √a + (√a / a - √a ^ 3 / (2 * a ^ 2)) * rexp (-R * √a ^ 2)))
  · rw [← hR, Kr, Ki]
    --> ⊢ Zg a * ((R + 1 / (2 * a)) * (2 / √π * Ie R √a) + rexp (-R * a) / (√π * √a)) = …
    obtain ⟨s, p, rfl⟩ : ∃ s, 0 < s ∧ a = s ^ 2 := ⟨√a, by positivity, (sq_sqrt h.le).symm⟩
    --> ⊢ Zg (s ^ 2) * ((R + 1 / (2 * s ^ 2)) * (2 / √π * Ie R √(s ^ 2)) + rexp (-R * s ^ 2) / (√π * √(s ^ 2))) = 2 / √π * (Zg (s ^ 2) * ((R + 1 / (2 * s ^ 2)) * Ie R √(s ^ 2) + (√(s ^ 2) / s ^ 2 - √(s ^ 2) ^ 3 / (2 * (s ^ 2) ^ 2)) * rexp (-R * √(s ^ 2) ^ 2)))
    rw [sqrt_sq p.le]; field_simp; /-> ⊢ Zg (s ^ 2) * ((s ^ 2 * R * 2 + 1) * Ie R s + s * rexp (-(s ^ 2 * R))) = Zg (s ^ 2) * ((s ^ 2 * R * 2 + 1) * Ie R s + s * rexp (-(s ^ 2 * R)) * (2 - 1)) -/ ring
lemma Ker.one {k K} (h : Ker k K) {a b : ℝ} (p : 0 < a + b) (A B c) : HI (fun x => k (x - c) * (ga a A x * ga b B x)) (Sg a b (‖A - B‖ ^ 2) * K (a + b) (‖mid a b A B - c‖ ^ 2)) :=
  ((h.2 _ p (mid a b A B) c).smul (exp (-(a * b / (a + b)) * ‖A - B‖ ^ 2))).cg (fun x => by rw [ga_mul p]; ring) (by rw [Sg]; /-> ⊢ rexp (-(a * b / (a + b)) * ‖A - B‖ ^ 2) * Zg (a + b) * K (a + b) (‖mid a b A B - c‖ ^ 2) = rexp (-(a * b / (a + b)) * ‖A - B‖ ^ 2) * (Zg (a + b) * K (a + b) (‖mid a b A B - c‖ ^ 2)) -/ ring)
lemma Dom.t2 {f g} (h : Dec f) (k : Dec g) : Dom en2 fun p => f p.1 * g p.2 := (h.comp continuous_fst).mul (k.comp continuous_snd)
lemma Ker.two {k K} (h : Ker k K) {a b : ℝ} (p : 0 < a) (q : 0 < b) (A B) : HI (fun x : Space × Space => k (x.1 - x.2) * (ga a A x.1 * ga b B x.2)) (Zg a * Zg b * K (a * b / (a + b)) (‖A - B‖ ^ 2)) := by
  have i : Integrable fun x : Space × Space => k (x.1 - x.2) * (ga a A x.1 * ga b B x.2) := by
    have d := (ga_dec (half_pos p) A).t2 (ga_dec (half_pos q) B)
    --> d : Dom en2 fun p => ga (a / 2) A p.1 * ga (b / 2) B p.2
    convert (d.mul d).pot (pot2 h.1) using 2; rw [ga_half a, ga_half b]; /-> x✝ : Space × Space  ⊢ k (x✝.1 - x✝.2) * (ga (a / 2) A x✝.1 * ga (a / 2) A x✝.1 * (ga (b / 2) B x✝.2 * ga (b / 2) B x✝.2)) = k (x✝.1 - x✝.2) * (ga (a / 2) A x✝.1 * ga (b / 2) B x✝.2 * (ga (a / 2) A x✝.1 * ga (b / 2) B x✝.2)) -/ ring
  refine ⟨i, ?_⟩
  --> ⊢ ∫ (x : Space × Space), … = Zg a * Zg b * K (a * b / (a + b)) (‖A - B‖ ^ 2)
  have m := measurePreserving_add_prod (volume : Measure Space) volume
  --> m : MeasurePreserving (fun z => (z.1 + z.2, z.2)) (volume.prod volume) (volume.prod volume)
  rw [Measure.volume_eq_prod, ← m.map_eq, integral_map m.measurable.aemeasurable (by rw [m.map_eq]; /-> ⊢ AEStronglyMeasurable (fun x => k (x.1 - x.2) * (ga a A x.1 * ga b B x.2)) (volume.prod volume) -/ exact i.1)]
  --> ⊢ ∫ (x : Space × Space), k ((x.1 + x.2, x.2).1 - (x.1 + x.2, x.2).2) * (ga a A (x.1 + x.2, x.2).1 * ga b B (x.1 + x.2, x.2).2) ∂volume.prod volume = …
  refine (integral_prod _ (m.integrable_comp_of_integrable i)).trans ?_
  --> ⊢ ∫ (x : Space) (y : Space), ((fun x => k (x.1 - x.2) * (ga a A x.1 * ga b B x.2)) ∘ fun z => (z.1 + z.2, z.2)) (x, y) = …
  have e (z y) : ga a A (z + y) = ga a (A - z) y := by unfold ga; congr 4; /-> ⊢ z + y - A = y - (A - z) -/ abel
  simp only [Function.comp, add_sub_cancel_right, integral_const_mul, e, (ga_S (add_pos p q) _ _).e]
  --> ⊢ ∫ (x : Space), k x * Sg a b (‖A - x - B‖ ^ 2) = Zg a * Zg b * K (a * b / (a + b)) (‖A - B‖ ^ 2)
  refine (((h.2 (a * b / (a + b)) (by positivity) (A - B) 0).smul (Zg (a + b))).cg (fun z => ?_) ?_).e
  --> z : Space
  --> ⊢ k z * Sg a b (‖A - z - B‖ ^ 2) = Zg (a + b) * (k (z - 0) * ga (a * b / (a + b)) (A - B) z)
  · rw [Sg, ga, norm_sub_rev z, sub_right_comm, sub_zero]; /-> ⊢ k z * (rexp (-(a * b / (a + b)) * ‖A - B - z‖ ^ 2) * Zg (a + b)) = Zg (a + b) * (k z * rexp (-(a * b / (a + b)) * ‖A - B - z‖ ^ 2)) -/ ring
  --> ⊢ … = Zg (a + b) * (Zg (a * b / (a + b)) * K (a * b / (a + b)) (‖A - B - 0‖ ^ 2))
  · rw [sub_zero, ← mul_assoc]; congr 1; simp only [Zg, ← mul_pow]
    --> ⊢ (√(π / a) * √(π / b)) ^ 3 = (√(π / (a + b)) * √(π / (a * b / (a + b)))) ^ 3
    rw [← sqrt_mul (by positivity), ← sqrt_mul (by positivity)]; congr 2; /-> ⊢ π / a * (π / b) = π / (a + b) * (π / (a * b / (a + b))) -/ field_simp
lemma Ker.four {k K} (h : Ker k K) {a b c d : ℝ} (p : 0 < a + b) (q : 0 < c + d) (A B C D) :
    HI (fun x : Space × Space => k (x.1 - x.2) * ((ga a A x.1 * ga b B x.1) * (ga c C x.2 * ga d D x.2)))
    (Sg a b (‖A - B‖ ^ 2) * Sg c d (‖C - D‖ ^ 2) * K ((a + b) * (c + d) / (a + b + (c + d))) (‖mid a b A B - mid c d C D‖ ^ 2)) :=
  ((h.two p q (mid a b A B) (mid c d C D)).smul (exp (-(a * b / (a + b)) * ‖A - B‖ ^ 2) * exp (-(c * d / (c + d)) * ‖C - D‖ ^ 2))).cg (fun x => by rw [ga_mul p, ga_mul q]; ring) (by rw [Sg, Sg]; /-> ⊢ rexp (-(a * b / (a + b)) * ‖A - B‖ ^ 2) * Zg (a + b) * (rexp (-(c * d / (c + d)) * ‖C - D‖ ^ 2) * Zg (c + d)) * K ((a + b) * (c + d) / (a + b + (c + d))) (‖mid a b A B - mid c d C D‖ ^ 2) = rexp (-(a * b / (a + b)) * ‖A - B‖ ^ 2) * rexp (-(c * d / (c + d)) * ‖C - D‖ ^ 2) * (Zg (a + b) * Zg (c + d) * K ((a + b) * (c + d) / (a + b + (c + d))) (‖mid a b A B - mid c d C D‖ ^ 2)) -/ ring)
lemma Ki_b {a} (h : 0 < a) (R) : Ki a R = 2 / √π * √a * Numerics.boys 0 (R * a) := by
  have := intervalIntegral.mul_integral_comp_mul_left (a := 0) (b := 1) (c := √a) (f := fun x => exp (-R * x ^ 2))
  --> this : √a * ∫ (x : ℝ) in 0..1, rexp (-R * (√a * x) ^ 2) = ∫ (x : ℝ) in √a * 0..√a * 1, rexp (-R * x ^ 2)
  simp only [mul_zero, mul_one] at this
  --> this : √a * ∫ (x : ℝ) in 0..1, rexp (-R * (√a * x) ^ 2) = ∫ (x : ℝ) in 0..√a, rexp (-R * x ^ 2)
  rw [Ki, Ie, ← this]; /-> ⊢ 2 / √π * (√a * ∫ (x : ℝ) in 0..1, rexp (-R * (√a * x) ^ 2)) = 2 / √π * √a * Numerics.boys 0 (R * a) -/ simp [Numerics.boys, mul_pow, sq_sqrt h.le, mul_assoc]
lemma Ki_e {R} (h : 0 < R) (a) : Ki a R = Numerics.erf (√R * √a) / √R := by
  have := intervalIntegral.mul_integral_comp_mul_left (a := 0) (b := √a) (c := √R) (f := fun x => exp (-x ^ 2))
  --> this : √R * ∫ (x : ℝ) in 0..√a, rexp (-(√R * x) ^ 2) = ∫ (x : ℝ) in √R * 0..√R * √a, rexp (-x ^ 2)
  simp only [mul_zero] at this
  --> this : √R * ∫ (x : ℝ) in 0..√a, rexp (-(√R * x) ^ 2) = ∫ (x : ℝ) in 0..√R * √a, rexp (-x ^ 2)
  rw [Ki, Ie, Numerics.erf, ← this]; simp only [mul_pow, sq_sqrt h.le, neg_mul]; /-> ⊢ 2 / √π * ∫ (x : ℝ) in 0..√a, rexp (-(R * x ^ 2)) = 2 / √π * (√R * ∫ (x : ℝ) in 0..√a, rexp (-(R * x ^ 2))) / √R -/ field_simp

abbrev Bil := NS →ₗ[ℝ] NS →ₗ[ℝ] ℝ
def BF {k} (p : Pot en k) : Bil := LinearMap.mk₂ ℝ (fun f g => ∫ x, k x * (f.1 x * g.1 x))
  (fun f g h => (((((ni f).d.dm (ni h).d).pot p).hi.add (((ni g).d.dm (ni h).d).pot p).hi).cg (fun x => by simp; ring) rfl).e)
  (fun c f g => by simp [← integral_const_mul]; congr 1; ext; /-> x✝ : Space  ⊢ k x✝ * (c * ↑f x✝ * ↑g x✝) = c * (k x✝ * (↑f x✝ * ↑g x✝)) -/ ring)
  (fun f g h => (((((ni f).d.dm (ni g).d).pot p).hi.add (((ni f).d.dm (ni h).d).pot p).hi).cg (fun x => by simp; ring) rfl).e)
  (fun c f g => by simp [← integral_const_mul]; congr 1; ext; /-> x✝ : Space  ⊢ k x✝ * (↑f x✝ * (c * ↑g x✝)) = c * (k x✝ * (↑f x✝ * ↑g x✝)) -/ ring)
lemma BF_hi {k} (p : Pot en k) (f g : NS) : HI (fun x => k x * (f.1 x * g.1 x)) (BF p f g) := (((ni f).d.dm (ni g).d).pot p).hi
lemma BF_s {k} (p : Pot en k) (f g : NS) : BF p f g = BF p g f := (BF_hi p f g).eq (BF_hi p g f) fun _ => by ring
def BS := BF pot_1
def BV (c) := BF (pot_i c)
def BR (c) := BF (pot_r c)
lemma BS_hi (f g : NS) : HI (fun x => f.1 x * g.1 x) (BS f g) := (BF_hi pot_1 f g).cg (by simp) rfl
lemma gg_dec (f g : NS) : Dec (gg f.1 g.1) := Dom.sum _ fun k _ => ((ni f).p k).dm ((ni g).p k)
def BT : Bil := LinearMap.mk₂ ℝ (fun f g => ∫ x, gg f.1 g.1 x)
  (fun f g h => (((gg_dec f h).hi.add (gg_dec g h).hi).cg (fun x => by simp [gg, pd_add (ni f) (ni g), add_mul, sum_add_distrib]) rfl).e)
  (fun c f g => by simp [← integral_const_mul, gg, pd_smul (ni f), mul_sum, mul_assoc])
  (fun f g h => (((gg_dec f g).hi.add (gg_dec f h).hi).cg (fun x => by simp [gg, pd_add (ni g) (ni h), mul_add, sum_add_distrib]) rfl).e)
  (fun c f g => by simp [← integral_const_mul, gg, pd_smul (ni g), mul_sum, mul_left_comm])
lemma BT_hi (f g : NS) : HI (gg f.1 g.1) (BT f g) := (gg_dec f g).hi
lemma BT_s (f g : NS) : BT f g = BT g f := (BT_hi f g).eq (BT_hi g f) fun _ => by simp [gg, mul_comm]
lemma BS_s (f g : NS) : BS f g = BS g f := BF_s _ f g
lemma BV_s (c) (f g : NS) : BV c f g = BV c g f := BF_s _ f g
lemma gg_nn (f x) : 0 ≤ gg f f x := sum_nonneg fun _ _ => mul_self_nonneg _
def G (a : ℝ) (c : Space) : NS := if h : 0 < a then ⟨ga a c, ga_nice h c⟩ else 0
lemma G_e {a} (h : 0 < a) (c) : (G a c).1 = ga a c := by simp [G, h]
lemma G_S {a b} (p : 0 < a) (q : 0 < b) (A B) : BS (G a A) (G b B) = Sg a b (‖A - B‖ ^ 2) := (BS_hi _ _).eq (ga_S (add_pos p q) A B) (by simp [G_e, p, q])
lemma G_T {a b} (p : 0 < a) (q : 0 < b) (A B) : BT (G a A) (G b B) = Tg a b (‖A - B‖ ^ 2) := (BT_hi _ _).eq (ga_T (add_pos p q) A B) (by simp [G_e, p, q])
lemma G_V {a b} (p : 0 < a) (q : 0 < b) (A B c) : BV c (G a A) (G b B) = Sg a b (‖A - B‖ ^ 2) * Ki (a + b) (‖mid a b A B - c‖ ^ 2) := (BF_hi (pot_i c) _ _).eq (ker_i.one (add_pos p q) A B c) (by simp [G_e, p, q])
lemma G_R {a b} (p : 0 < a) (q : 0 < b) (A B c) : BR c (G a A) (G b B) = Sg a b (‖A - B‖ ^ 2) * Kr (a + b) (‖mid a b A B - c‖ ^ 2) := (BF_hi (pot_r c) _ _).eq (ker_r.one (add_pos p q) A B c) (by simp [G_e, p, q])
lemma amgm {r : ℝ} (h : 0 < r) (f g : ℝ) : 2 * (f * g) ≤ 1 / r * (g * g) + r * (f * f) := by
  field_simp; /-> ⊢ 2 * f * g * r ≤ g ^ 2 + f ^ 2 * r ^ 2 -/ nlinarith [sq_nonneg (g - r * f)]
lemma V_dual (c) (f g : NS) : 2 * BS f g ≤ BV c g g + BR c f f :=
  ((BS_hi f g).smul 2).lea ((BF_hi (pot_i c) g g).add (BF_hi (pot_r c) f f)) ((volume.ae_ne c).mono fun x h => amgm (norm_sub_pos_iff.2 h) _ _)

lemma ga_lap {b : ℝ} (h : 0 < b) (c) (f : NS) : HI (fun x => (6 * b - 4 * b ^ 2 * ‖x - c‖ ^ 2) * ga b c x * f.1 x) (BT (G b c) f) := by
  have d (k) : Differentiable ℝ fun x : Space => x k - c k := by fun_prop
  have this (k) := ibp (f := fun x => (x k - c k) * ga b c x) (f' := fun x => ga b c x - 2 * b * ((x k - c k) * ((x k - c k) * ga b c x))) ((d k).mul (ga_nice h c).df) (ni f).df k
    (fun x => by rw [pd_mul (d k) (ga_nice h c).df, pd_co, pd_ga]; ring) (fun _ => rfl) (((ga_dec h c).sub ((ga_dec2 h c k).smul _)).dm (ni f).d) ((ga_dec1 h c k).dm ((ni f).p k)) ((ga_dec1 h c k).dm (ni f).d)
  --> this : ∀ (k : Fin 3), HI (fun x => (x.ofLp k - c.ofLp k) * ga b c x * pd k (↑f) x + (ga b c x - 2 * b * ((x.ofLp k - c.ofLp k) * ((x.ofLp k - c.ofLp k) * ga b c x))) * ↑f x) 0
  refine ((BT_hi (G b c) f).add ((HI.sum univ fun k _ => this k).smul (2 * b))).cg (fun x => ?_) (by simp)
  --> x : Space
  --> ⊢ … = gg (↑(G b c)) (↑f) x + 2 * b * ∑ i, ((x.ofLp i - c.ofLp i) * ga b c x * pd i (↑f) x + (ga b c x - 2 * b * ((x.ofLp i - c.ofLp i) * ((x.ofLp i - c.ofLp i) * ga b c x))) * ↑f x)
  simp [gg, G_e h, pd_ga, Fin.sum_univ_three, nsq]; ring
abbrev mI : Measure ℝ := volume.restrict (Set.Ioc 0 1)
lemma mI_u : mI.real Set.univ = 1 := by simp
instance : IsProbabilityMeasure mI := ⟨by simp⟩
lemma mI_a : ∀ᵐ w ∂mI, 0 < w ∧ w ≤ 1 := ae_restrict_mem measurableSet_Ioc
lemma mI_f {F f : ℝ → ℝ} (h : ∀ w, HasDerivAt F (f w) w) (c : Continuous f) : ∫ w, f w ∂mI = F 1 - F 0 := by
  rw [← intervalIntegral.integral_of_le zero_le_one, intervalIntegral.integral_eq_sub_of_hasDerivAt (fun w _ => h w) (c.intervalIntegrable _ _)]
def Fw (a : ℝ) (c : Space) (k : Fin 3) (p : ℝ × Space) := p.1 / a * pd k (ga (a * p.1 ^ 4) c) p.2
def Ef (a c k x) := ∫ w, Fw a c k (w, x) ∂mI
lemma Fw_c (a c k) : Continuous (Fw a c k) := by unfold Fw; simp only [pd_ga, ga]; /-> ⊢ Continuous fun p => p.1 / a * (-2 * (a * p.1 ^ 4) * ((p.2.ofLp k - c.ofLp k) * rexp (-(a * p.1 ^ 4) * ‖p.2 - c‖ ^ 2))) -/ fun_prop
lemma Fw_l {a} (h : 0 < a) (c k) : MemLp (Fw a c k) 2 (mI.prod volume) := by
  have : ∀ᵐ w ∂mI, HI (fun x => Fw a c k (w, x) ^ 2) (Zg (2 * a) / a) := mI_a.mono fun w ⟨p, _⟩ => by
    --> w : ℝ;  x✝ : 0 < w ∧ w ≤ 1;  p : 0 < w;  right✝ : w ≤ 1
    --> ⊢ HI (fun x => Fw a c k (w, x) ^ 2) (Zg (2 * a) / a)
    refine ((ga_m2 (a := 2 * (a * w ^ 4)) (by positivity) c k).smul (4 * w ^ 10)).cg (fun x => ?_) ?_
    --> x : Space
    --> ⊢ Fw a c k (w, x) ^ 2 = 4 * w ^ 10 * ((x.ofLp k - c.ofLp k) ^ 2 * ga (2 * (a * w ^ 4)) c x)
    · rw [ga_half]; simp only [Fw, pd_ga]; field_simp; /-> ⊢ 2 ^ 2 * (x.ofLp k - c.ofLp k) ^ 2 * ga (w ^ 4 * a) c x ^ 2 = (x.ofLp k - c.ofLp k) ^ 2 * ga (w ^ 4 * a) c x ^ 2 * 4 -/ ring
    --> ⊢ Zg (2 * a) / a = 4 * w ^ 10 * (Zg (2 * (a * w ^ 4)) / (2 * (2 * (a * w ^ 4))))
    · rw [Zg, Zg, show π / (2 * (a * w ^ 4)) = π / (2 * a) / (w ^ 2) ^ 2 by ring, sqrt_div' _ (sq_nonneg _), sqrt_sq (sq_nonneg _)]; field_simp; /-> ⊢ 2 ^ 2 = 4 -/ ring
  refine (memLp_two_iff_integrable_sq (Fw_c a c k).aestronglyMeasurable).2 ((integrable_prod_iff ((Fw_c a c k).pow 2).aestronglyMeasurable).2 ⟨this.mono fun _ h => h.i, ?_⟩)
  --> ⊢ Integrable (fun x => ∫ (y : Space), ‖(Fw a c k ^ 2) (x, y)‖ ∂volume) mI
  exact (integrable_const (Zg (2 * a) / a)).congr (this.mono fun _ h => by simpa using h.e.symm)
lemma Ef_l {a} (h : 0 < a) (c k) : MemLp (Ef a c k) 2 := by
  have m : AEStronglyMeasurable (Ef a c k) := (Fw_c a c k).stronglyMeasurable.integral_prod_left'.aestronglyMeasurable
  refine (memLp_two_iff_integrable_sq m).2 ((Fw_l h c k).integrable_sq.integral_prod_right.mono' (m.pow 2) (.of_forall fun x => ?_))
  --> x : Space  ⊢ ‖Ef a c k x ^ 2‖ ≤ ∫ (x_1 : ℝ), Fw a c k (x_1, x) ^ 2 ∂mI
  have q : Continuous fun w => Fw a c k (w, x) := (Fw_c a c k).comp (by fun_prop)
  rw [norm_of_nonneg (sq_nonneg _)]
  --> ⊢ Ef a c k x ^ 2 ≤ ∫ (x_1 : ℝ), Fw a c k (x_1, x) ^ 2 ∂mI
  exact (even_two.convexOn_pow (𝕜 := ℝ)).map_integral_le (μ := mI) (by fun_prop) isClosed_univ (by simp) q.integrableOn_Ioc (q.pow 2).integrableOn_Ioc
lemma Ef_s {a} (h : 0 < a) (c) {g : Fin 3 → Space → ℝ} (l : ∀ k, MemLp (g k) 2) :
    HI (fun x => ∑ k, Ef a c k x * g k x) (∫ w, (w / a * ∫ x, ∑ k, pd k (ga (a * w ^ 4) c) x * g k x) ∂mI) := by
  have i : Integrable (Function.uncurry fun w x => ∑ k, Fw a c k (w, x) * g k x) (mI.prod volume) :=
    integrable_finsetSum univ fun k _ => (Fw_l h c k).integrable_mul ((l k).comp_snd mI)
  refine (HI.mk i.integral_prod_right (integral_integral_swap i).symm).cg (fun x => ?_) (by simp only [← integral_const_mul, mul_sum, Fw, mul_assoc])
  --> x : Space
  --> ⊢ ∑ k, Ef a c k x * g k x = ∫ (x_1 : ℝ), Function.uncurry (fun w x => ∑ k, Fw a c k (w, x) * g k x) (x_1, x) ∂mI
  simp only [Function.uncurry, Ef, ← integral_mul_const]
  --> ⊢ ∑ k, ∫ (a_1 : ℝ), Fw a c k (a_1, x) * g k x ∂mI = ∫ (x_1 : ℝ), ∑ x_2, Fw a c x_2 (x_1, x) * g x_2 x ∂mI
  exact (integral_finsetSum _ fun k _ => Continuous.integrableOn_Ioc (by have := Fw_c a c k; fun_prop)).symm
lemma Dom.l2 {f} (h : Dec f) : MemLp f 2 := (memLp_two_iff_integrable_sq h.1.aestronglyMeasurable).2 (by simpa only [sq] using (h.dm h).hi.i)
lemma Ef_p {a} (h : 0 < a) (c) (f : NS) : HI (fun x => ∑ k, Ef a c k x * pd k f.1 x) (BS (G a c) f) := by
  refine (Ef_s h c fun k => ((ni f).p k).l2).cg (fun _ => rfl) ?_
  --> ⊢ (BS (G a c)) f = ∫ (w : ℝ), w / a * ∫ (x : Space), ∑ k, pd k (ga (a * w ^ 4) c) x * pd k (↑f) x ∂mI
  let q (w : ℝ) (x : Space) := w ^ 5 * ((6 - 4 * (a * w ^ 4 * ‖x - c‖ ^ 2)) * exp (-(a * w ^ 4 * ‖x - c‖ ^ 2)))
  have i : Integrable (Function.uncurry fun w x => q w x * f.1 x) (mI.prod volume) := by
    have qc : Continuous fun p : ℝ × Space => q p.1 p.2 := by simp only [q]; /-> ⊢ Continuous fun p => p.1 ^ 5 * ((6 - 4 * (a * p.1 ^ 4 * ‖p.2 - c‖ ^ 2)) * rexp (-(a * p.1 ^ 4 * ‖p.2 - c‖ ^ 2))) -/ fun_prop
    have i : Integrable (fun p : ℝ × Space => f.1 p.2) (mI.prod volume) := (ni f).d.hi.i.comp_snd mI
    show Integrable (fun p : ℝ × Space => q p.1 p.2 * f.1 p.2) _
    --> ⊢ Integrable (fun p => q p.1 p.2 * ↑f p.2) (mI.prod volume)
    refine i.bdd_mul (c := 1 * 6) qc.aestronglyMeasurable ?_
    --> ⊢ ∀ᵐ (x : ℝ × Space) ∂mI.prod volume, ‖q x.1 x.2‖ ≤ 1 * 6
    filter_upwards [(Measure.quasiMeasurePreserving_fst (ν := (volume : Measure Space))).ae mI_a] with p ⟨u, v⟩
    --> p : ℝ × Space;  u : 0 < p.1;  v : p.1 ≤ 1  ⊢ ‖q p.1 p.2‖ ≤ 1 * 6
    have (z : ℝ) (h : 0 ≤ z) : ‖(6 - 4 * z) * exp (-z)‖ ≤ 6 := by
      rw [exp_neg, ← div_eq_mul_inv, norm_div, norm_of_nonneg (exp_pos _).le, div_le_iff₀ (exp_pos _), norm_eq_abs, abs_le]; /-> ⊢ -(6 * rexp z) ≤ 6 - 4 * z ∧ 6 - 4 * z ≤ 6 * rexp z -/ constructor <;> linarith [add_one_le_exp z]
    exact norm_mul_le_of_le (by rw [norm_of_nonneg (by positivity)]; exact pow_le_one₀ u.le v) (this _ (by positivity))
  rw [← (BS_hi _ _).e]
  --> ⊢ ∫ (x : Space), ↑(G a c) x * ↑f x = …
  refine Eq.trans (integral_congr_ae (.of_forall fun x => ?_)) ((integral_integral_swap i).symm.trans (integral_congr_ae (mI_a.mono fun w ⟨p, _⟩ => ?_)))
  --> x : Space  ⊢ (fun x => ↑(G a c) x * ↑f x) x = ∫ (x_1 : ℝ), q x_1 x * ↑f x ∂mI
  · beta_reduce
    --> ⊢ ↑(G a c) x * ↑f x = ∫ (x_1 : ℝ), q x_1 x * ↑f x ∂mI
    rw [integral_mul_const, mI_f (fun w => ((hasDerivAt_pow 6 w).mul (((hasDerivAt_pow 4 w).const_mul a).mul_const (‖x - c‖ ^ 2)).neg.exp).congr_deriv (by simp [q]; ring)) (by fun_prop)]
    --> ⊢ ↑(G a c) x * ↑f x = (((fun x => x ^ 6) * fun x_1 => rexp ((-fun y => a * y ^ 4 * ‖x - c‖ ^ 2) x_1)) 1 - ((fun x => x ^ 6) * fun x_1 => rexp ((-fun y => a * y ^ 4 * ‖x - c‖ ^ 2) x_1)) 0) * ↑f x
    simp [G_e h, ga]
  --> w : ℝ;  x✝ : 0 < w ∧ w ≤ 1;  p : 0 < w;  right✝ : w ≤ 1
  --> ⊢ (fun x => ∫ (y : Space), q x y * ↑f y) w = (fun w => …) w
  · have b : 0 < a * w ^ 4 := by positivity
    refine (((ga_lap b c f).smul (w / a)).cg (fun x => by simp only [q, ga]; field_simp) ?_).e
    --> ⊢ … = w / a * (BT (G (a * w ^ 4) c)) f
    rw [← (BT_hi _ _).e, G_e b]; /-> ⊢ … = w / a * ∫ (x : Space), gg (ga (a * w ^ 4) c) (↑f) x -/ rfl
def Gg (a b R : ℝ) := Zg a * Zg b * Ki (a * b / (a + b)) R / (4 * π)
lemma Ef_E {a b} (p : 0 < a) (q : 0 < b) (A B) : HI (fun x => ∑ k, Ef a A k x * Ef b B k x) (Gg a b (‖A - B‖ ^ 2)) := by
  refine (Ef_s q B (Ef_l p A)).cg (fun _ => by simp only [mul_comm]) ?_
  --> ⊢ Gg a b (‖A - B‖ ^ 2) = ∫ (w : ℝ), w / b * ∫ (x : Space), ∑ k, pd k (ga (b * w ^ 4) B) x * Ef a A k x ∂mI
  rw [integral_congr_ae (g := fun w => w / b * Sg a (b * w ^ 4) (‖A - B‖ ^ 2)) (mI_a.mono fun w ⟨h, _⟩ => by
    --> w : ℝ;  x✝ : 0 < w ∧ w ≤ 1;  h : 0 < w;  right✝ : w ≤ 1
    --> ⊢ … = (fun w => w / b * Sg a (b * w ^ 4) (‖A - B‖ ^ 2)) w
    have r : 0 < b * w ^ 4 := by positivity
    beta_reduce; rw [← G_S p r, ← (Ef_p p A _).e, G_e r]; /-> ⊢ … = w / b * ∫ (x : Space), ∑ k, Ef a A k x * pd k (ga (b * w ^ 4) B) x -/ simp only [mul_comm])]
  --> ⊢ Gg a b (‖A - B‖ ^ 2) = ∫ (a_1 : ℝ), a_1 / b * Sg a (b * a_1 ^ 4) (‖A - B‖ ^ 2) ∂mI
  generalize ‖A - B‖ ^ 2 = R
  --> R : ℝ  ⊢ Gg a b R = ∫ (a_1 : ℝ), a_1 / b * Sg a (b * a_1 ^ 4) R ∂mI
  obtain ⟨s, h, rfl⟩ : ∃ s, 0 < s ∧ b = s ^ 2 := ⟨√b, by positivity, (sq_sqrt q.le).symm⟩
  --> ⊢ Gg a (s ^ 2) R = ∫ (a_1 : ℝ), a_1 / s ^ 2 * Sg a (s ^ 2 * a_1 ^ 4) R ∂mI
  rw [mI_f (fun w => (((uu_d (R := R) p (G := Ie R) (p := fun _ => 1) (fun u => by simpa using Ie_d R u) _).comp w ((hasDerivAt_pow 2 w).const_mul s)).div_const (2 * s ^ 3)).congr_deriv
    (by rw [show (s * w ^ 2) ^ 2 = s ^ 2 * w ^ 4 by ring]; simp; field_simp)) (by unfold Sg Zg; /-> ⊢ Continuous fun a_1 => a_1 / s ^ 2 * (rexp (-(a * (s ^ 2 * a_1 ^ 4) / (a + s ^ 2 * a_1 ^ 4)) * R) * √(π / (a + s ^ 2 * a_1 ^ 4)) ^ 3) -/ fun_prop (disch := intros; positivity))]
  --> ⊢ Gg a (s ^ 2) R = ((fun t => Zg a * Ie R (uu a t)) ∘ fun y => s * y ^ 2) 1 / (2 * s ^ 3) - ((fun t => Zg a * Ie R (uu a t)) ∘ fun y => s * y ^ 2) 0 / (2 * s ^ 3)
  rw [Gg, Ki, ← uu_sq p, sqrt_sq (by unfold uu; positivity), Zg.eq_1 (s ^ 2), sqrt_div pi_pos.le, sqrt_sq h.le]
  --> ⊢ Zg a * (√π / s) ^ 3 * (2 / √π * Ie R (uu a s)) / (4 * π) = …
  simp [show Ie R (uu a 0) = 0 by simp [uu, Ie]]; field_simp; rw [sq_sqrt pi_pos.le]; /-> ⊢ Zg a * π * 2 ^ 2 * Ie R (uu a s) = Zg a * Ie R (uu a s) * 4 * π -/ ring
lemma T_dual {ι} (s : Finset ι) (a c : ι → ℝ) (A : ι → Space) (h : ∀ i ∈ s, 0 < a i) (f : NS) :
    2 * ∑ i ∈ s, c i * BS (G (a i) (A i)) f ≤ BT f f + ∑ i ∈ s, ∑ j ∈ s, c i * c j * Gg (a i) (a j) (‖A i - A j‖ ^ 2) := by
  refine ((HI.sum s fun i p => (Ef_p (h i p) (A i) f).smul (c i)).smul 2).le ((BT_hi f f).add (HI.sum s fun i p => HI.sum s fun j q => (Ef_E (h i p) (h j q) _ _).smul _)) fun x => ?_
  --> x : Space
  --> ⊢ 2 * ∑ i ∈ s, c i * ∑ k, Ef (a i) (A i) k x * pd k (↑f) x ≤ gg (↑f) (↑f) x + ∑ i ∈ s, ∑ i_1 ∈ s, c i * c i_1 * ∑ k, Ef (a i) (A i) k x * Ef (a i_1) (A i_1) k x
  simp only [mul_sum, sum_comm (t := (univ : Finset (Fin 3))), gg, ← sum_add_distrib]
  --> ⊢ ∑ x_1, ∑ i ∈ s, 2 * (c i * (Ef (a i) (A i) x_1 x * pd x_1 (↑f) x)) ≤ ∑ x_1, (pd x_1 (↑f) x * pd x_1 (↑f) x + ∑ x_2 ∈ s, ∑ x_3 ∈ s, c x_2 * c x_3 * (Ef (a x_2) (A x_2) x_1 x * Ef (a x_3) (A x_3) x_1 x))
  refine sum_le_sum fun k _ => ?_
  --> k : Fin 3;  x✝ : k ∈ univ
  --> ⊢ ∑ i ∈ s, 2 * (c i * (Ef (a i) (A i) k x * pd k (↑f) x)) ≤ pd k (↑f) x * pd k (↑f) x + ∑ x_1 ∈ s, ∑ x_2 ∈ s, c x_1 * c x_2 * (Ef (a x_1) (A x_1) k x * Ef (a x_2) (A x_2) k x)
  have := sq_nonneg (∑ i ∈ s, c i * Ef (a i) (A i) k x - pd k f.1 x)
  --> this : 0 ≤ (∑ i ∈ s, c i * Ef (a i) (A i) k x - pd k (↑f) x) ^ 2
  simp only [mul_mul_mul_comm (c _) (c _), ← sum_mul_sum]
  --> ⊢ … ≤ pd k (↑f) x * pd k (↑f) x + (∑ i ∈ s, c i * Ef (a i) (A i) k x) * ∑ i ∈ s, c i * Ef (a i) (A i) k x
  simp only [← mul_sum]; simp only [← mul_assoc, ← sum_mul]; /-> ⊢ (2 * ∑ i ∈ s, c i * Ef (a i) (A i) k x) * pd k (↑f) x ≤ … -/ linarith

lemma hardy (c) (f : NS) {a : ℝ} (h : 0 < a) : ∃ v, HI (fun x => 1 / √(‖x - c‖ ^ 2 + a ^ 2) * (f.1 x * f.1 x)) v ∧ BV c f f ≤ v + 4 * a * BT f f := by
  have ff := (ni f).d.dm (ni f).d
  --> ff : Dec fun x => ↑f x * ↑f x
  have B {e : ℝ} (p : 0 < e) : Bd fun x => 1 / √(‖x - c‖ ^ 2 + e) :=
    ⟨by fun_prop (disch := intros; positivity), 1 / √e, by positivity, fun x => by rw [abs_of_pos (by positivity), mul_one]; beta_reduce; gcongr; /-> e : ℝ;  p : 0 < e;  x : Space  ⊢ e ≤ ‖x - c‖ ^ 2 + e -/ simp⟩
  have I {e : ℝ} (p : 0 < e) := (ff.bmul (B p)).hi
  --> I : ∀ {e : ℝ}, 0 < e → HI (fun x => 1 / √(‖x - c‖ ^ 2 + e) * (↑f x * ↑f x)) (∫ (x : Space), 1 / √(‖x - c‖ ^ 2 + e) * (↑f x * ↑f x))
  refine ⟨_, I (pow_pos h 2), ?_⟩
  --> ⊢ ((BV c) f) f ≤ (∫ (x : Space), 1 / √(‖x - c‖ ^ 2 + a ^ 2) * (↑f x * ↑f x)) + 4 * a * (BT f) f
  have lim : Tendsto (fun e : ℝ => ∫ x, 1 / √(‖x - c‖ ^ 2 + e) * (f.1 x * f.1 x)) (𝓝[>] 0) (𝓝 (∫ x, 1 / ‖x - c‖ * (f.1 x * f.1 x))) := by
    have n := (volume.ae_ne c).mono fun x h => norm_sub_pos_iff.2 h
    --> n : ∀ᵐ (x : Space), 0 < ‖x - c‖
    refine tendsto_integral_filter_of_dominated_convergence _ (eventually_mem_nhdsWithin.mono fun e p => (I p).i.1) (eventually_mem_nhdsWithin.mono fun e (p : 0 < e) => n.mono fun x q => ?_) (BF_hi (pot_i c) f f).i (n.mono fun x q => ?_)
    --> e : ℝ;  p : 0 < e;  x : Space;  q : 0 < ‖x - c‖
    --> ⊢ ‖1 / √(‖x - c‖ ^ 2 + e) * (↑f x * ↑f x)‖ ≤ 1 / ‖x - c‖ * (↑f x * ↑f x)
    · rw [← sq, norm_of_nonneg (by positivity)]; gcongr; /-> ⊢ ‖x - c‖ ≤ √(‖x - c‖ ^ 2 + e) -/ exact le_sqrt_of_sq_le (by linarith)
    --> x : Space;  q : 0 < ‖x - c‖
    --> ⊢ Tendsto (fun n => 1 / √(‖x - c‖ ^ 2 + n) * (↑f x * ↑f x)) (𝓝[>] 0) (𝓝 (1 / ‖x - c‖ * (↑f x * ↑f x)))
    · have : ContinuousAt (fun e : ℝ => 1 / √(‖x - c‖ ^ 2 + e) * (f.1 x * f.1 x)) 0 := by fun_prop (disch := positivity)
      simpa using this.tendsto.mono_left (nhdsWithin_le_nhds (s := Set.Ioi 0))
  refine le_of_tendsto lim (eventually_mem_nhdsWithin.mono fun e (p : 0 < e) => ?_)
  --> e : ℝ;  p : 0 < e  ⊢ ∫ (x : Space), 1 / √(‖x - c‖ ^ 2 + e) * (↑f x * ↑f x) ≤ …
  let u (x : Space) := (‖x - c‖ ^ 2 + e)⁻¹
  have ue (x) : u x = 1 / √(‖x - c‖ ^ 2 + e) * (1 / √(‖x - c‖ ^ 2 + e)) := by rw [div_mul_div_comm, mul_self_sqrt (by positivity)]; /-> ⊢ u x = 1 * 1 / (‖x - c‖ ^ 2 + e) -/ simp [u]
  have bu : Bd u := by rw [funext ue]; /-> ⊢ Bd fun x => 1 / √(‖x - c‖ ^ 2 + e) * (1 / √(‖x - c‖ ^ 2 + e)) -/ exact (B p).bmul (B p)
  have bv (k) : Bd fun x => (x k - c k) * u x := by
    have : Bd fun x => (x k - c k) * (1 / √(‖x - c‖ ^ 2 + e)) := ⟨by fun_prop (disch := intros; positivity), 1, zero_le_one, fun x => by
      --> x : Space  ⊢ |(fun x => (x.ofLp k - c.ofLp k) * (1 / √(‖x - c‖ ^ 2 + e))) x| ≤ 1 * (fun x => 1) x
      beta_reduce
      --> ⊢ |(x.ofLp k - c.ofLp k) * (1 / √(‖x - c‖ ^ 2 + e))| ≤ 1 * 1
      rw [mul_one_div, abs_div, abs_of_nonneg (sqrt_nonneg _), one_mul, div_le_one (by positivity)]
      --> ⊢ |x.ofLp k - c.ofLp k| ≤ √(‖x - c‖ ^ 2 + e)
      exact (PiLp.norm_apply_le (x - c) k).trans (le_sqrt_of_sq_le (by linarith))⟩
    simpa only [ue, mul_assoc] using (B p).bmul this
  have du (x) : DifferentiableAt ℝ u x ∧ ∀ k, pd k u x = -2 * (x k - c k) * u x ^ 2 := by
    obtain ⟨L, h, l⟩ := hd_nsq c x
    --> L : Space →L[ℝ] ℝ;  h : HasFDerivAt (fun x => ‖x - c‖ ^ 2) L x
    --> l : ∀ (k : Fin 3), L (ee k) = 2 * (x.ofLp k - c.ofLp k)
    have : HasFDerivAt u _ x := (hasDerivAt_inv (by positivity)).comp_hasFDerivAt x (h.add_const e)
    --> this : HasFDerivAt u (-((‖x - c‖ ^ 2 + e) ^ 2)⁻¹ • L) x
    exact ⟨this.differentiableAt, fun k => by rw [pd, this.fderiv]; simp [l, u]; /-> k : Fin 3  ⊢ ((‖x - c‖ ^ 2 + e) ^ 2)⁻¹ * (2 * (x.ofLp k - c.ofLp k)) = 2 * (x.ofLp k - c.ofLp k) * ((‖x - c‖ ^ 2 + e) ^ 2)⁻¹ -/ ring⟩
  have d (k) : Differentiable ℝ fun x : Space => x k - c k := by fun_prop
  have J (k) := ibp (f := fun x => (x k - c k) * u x) (g := fun x => f.1 x * f.1 x) (f' := fun x => u x - 2 * (((x k - c k) * u x) * ((x k - c k) * u x))) ((d k).mul fun x => (du x).1) ((ni f).df.mul (ni f).df) k
    (fun x => by rw [pd_mul (d k) fun x => (du x).1, pd_co, (du x).2]; ring) (pd_mul (ni f).df (ni f).df k) (ff.bmul (bu.sub (((bv k).bmul (bv k)).smul 2)))
    (((((ni f).p k).dm (ni f).d).add ((ni f).d.dm ((ni f).p k))).bmul (bv k)) (ff.bmul (bv k))
  --> J : ∀ (k : Fin 3), HI (fun x => (x.ofLp k - c.ofLp k) * u x * (pd k (↑f) x * ↑f x + ↑f x * pd k (↑f) x) + (u x - 2 * ((x.ofLp k - c.ofLp k) * u x * ((x.ofLp k - c.ofLp k) * u x))) * (↑f x * ↑f x)) 0
  refine ((I p).le (((I (pow_pos h 2)).add ((BT_hi f f).smul (4 * a))).add ((HI.sum univ fun k _ => J k).smul (2 * a))) fun x => ?_).trans (by simp)
  --> x : Space
  --> ⊢ … ≤ … + 4 * a * gg (↑f) (↑f) x + 2 * a * ∑ i, ((x.ofLp i - c.ofLp i) * u x * (pd i (↑f) x * ↑f x + ↑f x * pd i (↑f) x) + (u x - 2 * ((x.ofLp i - c.ofLp i) * u x * ((x.ofLp i - c.ofLp i) * u x))) * (↑f x * ↑f x))
  have h1 : 1 / √(‖x - c‖ ^ 2 + e) ≤ 1 / √(‖x - c‖ ^ 2 + a ^ 2) + a * u x := by
    rw [ue]
    --> ⊢ 1 / √(‖x - c‖ ^ 2 + e) ≤ 1 / √(‖x - c‖ ^ 2 + a ^ 2) + a * (1 / √(‖x - c‖ ^ 2 + e) * (1 / √(‖x - c‖ ^ 2 + e)))
    have r : 0 < √(‖x - c‖ ^ 2 + e) := by positivity
    have s := sq_sqrt (x := ‖x - c‖ ^ 2 + e) (by positivity)
    --> s : √(‖x - c‖ ^ 2 + e) ^ 2 = ‖x - c‖ ^ 2 + e
    generalize √(‖x - c‖ ^ 2 + e) = z at *
    --> z : ℝ;  r : 0 < z;  s : z ^ 2 = ‖x - c‖ ^ 2 + e
    --> ⊢ 1 / z ≤ 1 / √(‖x - c‖ ^ 2 + a ^ 2) + a * (1 / z * (1 / z))
    refine le_trans (b := 1 / (z + a) + a * (1 / z * (1 / z))) (by field_simp; nlinarith) ?_
    --> ⊢ 1 / (z + a) + a * (1 / z * (1 / z)) ≤ 1 / √(‖x - c‖ ^ 2 + a ^ 2) + a * (1 / z * (1 / z))
    gcongr; /-> ⊢ √(‖x - c‖ ^ 2 + a ^ 2) ≤ z + a -/ exact sqrt_le_iff.2 ⟨by positivity, by nlinarith⟩
  have h2 : u x * (‖x - c‖ ^ 2 + e) = 1 := inv_mul_cancel₀ (by positivity)
  have h3 : 0 ≤ a * (∑ k, (2 * pd k f.1 x + (x k - c k) * u x * f.1 x) ^ 2 + 5 * e * (u x * f.1 x) ^ 2) := by positivity
  rw [nsq] at h2
  --> h2 : u x * ((x - c).ofLp 0 ^ 2 + (x - c).ofLp 1 ^ 2 + (x - c).ofLp 2 ^ 2 + e) = 1
  simp only [gg, Fin.sum_univ_three, PiLp.sub_apply] at h2 h3 ⊢
  --> h2 : u x * ((x.ofLp 0 - c.ofLp 0) ^ 2 + (x.ofLp 1 - c.ofLp 1) ^ 2 + (x.ofLp 2 - c.ofLp 2) ^ 2 + e) = 1
  --> h3 : 0 ≤ a * ((2 * pd 0 (↑f) x + (x.ofLp 0 - c.ofLp 0) * u x * ↑f x) ^ 2 + (2 * pd 1 (↑f) x + (x.ofLp 1 - c.ofLp 1) * u x * ↑f x) ^ 2 + (2 * pd 2 (↑f) x + (x.ofLp 2 - c.ofLp 2) * u x * ↑f x) ^ 2 + 5 * e * (u x * ↑f x) ^ 2)
  --> ⊢ (long)
  linear_combination mul_le_mul_of_nonneg_right h1 (mul_self_nonneg (f.1 x)) + h3 + 5 * a * u x * f.1 x ^ 2 * h2

end
noncomputable section
open MeasureTheory Real Finset
set_option maxHeartbeats 1000000
open Function
lemma poin1 {a : ℝ} (h : 0 < a) {f g : ℝ → ℝ} (d : ∀ x, HasDerivAt f (g x) x) (b : Bd g) :
    ∫ x, exp (-a * x ^ 2) * ((f x - f 0) * (f x - f 0)) ≤ ∫ x, exp (-a * x ^ 2) * (1 / (2 * a) * (g x * g x)) := by
  have b2 := b.bmul b
  --> b2 : Dom (fun x => 1) fun x => g x * g x
  let H (x : ℝ) := ∫ t in (0:ℝ)..x, g t * g t
  have dH (x) : HasDerivAt H (g x * g x) x := (b2.1.integral_hasStrictDerivAt 0 x).hasDerivAt
  have D : Dom (fun x => |x|) H := by
    obtain ⟨_, C, c, l⟩ := b2
    --> left✝ : Continuous fun x => g x * g x;  C : ℝ;  c : 0 ≤ C
    --> l : ∀ (x : ℝ), |(fun x => g x * g x) x| ≤ C * (fun x => 1) x
    exact ⟨continuous_iff_continuousAt.2 fun x => (dH x).continuousAt, C, c, fun x => by
      --> x : ℝ  ⊢ |H x| ≤ C * (fun x => |x|) x
      simpa using intervalIntegral.norm_integral_le_of_norm_le_const (a := 0) (b := x) (f := fun t => g t * g t) fun t _ => l t⟩
  have i1 := D.pot (k := fun x => exp (-a * x ^ 2)) ⟨by fun_prop, by simpa [mul_comm] using (integrable_mul_exp_neg_mul_sq h).abs⟩
  --> i1 : Integrable (fun x => rexp (-a * x ^ 2) * H x) volume
  have i2 := D.pot (k := fun x => exp (-a * x ^ 2) * x) ⟨by fun_prop, (integrable_rpow_mul_exp_neg_mul_sq h (s := 2) (by norm_num)).mono' (Continuous.aestronglyMeasurable (by fun_prop)) (.of_forall fun x => by simp [mul_assoc]; /-> x : ℝ  ⊢ rexp (-(a * x ^ 2)) * (x * x) ≤ x ^ 2 * rexp (-(a * x ^ 2)) -/ linarith)⟩
  --> i2 : Integrable (fun x => rexp (-a * x ^ 2) * x * H x) volume
  have i3 := (b2.smul (1 / (2 * a))).pot (k := fun x => exp (-a * x ^ 2)) ⟨by fun_prop, by simpa using integrable_exp_neg_mul_sq h⟩
  --> i3 : Integrable (fun x => rexp (-a * x ^ 2) * (1 / (2 * a) * (g x * g x))) volume
  have z := integral_eq_zero_of_hasDerivAt_of_integrable (fun x => ((((hasDerivAt_pow 2 x).const_mul (-a)).exp.fun_mul (dH x)).div_const (2 * a)).congr_deriv (by simp; field_simp; ring)) (i3.hi.sub i2.hi).i (i1.div_const _)
  --> z : ∫ (x : ℝ), rexp (-a * x ^ 2) * (1 / (2 * a) * (g x * g x)) - rexp (-a * x ^ 2) * x * H x = 0
  rw [integral_sub i3 i2, sub_eq_zero] at z
  --> z : ∫ (a_1 : ℝ), rexp (-a * a_1 ^ 2) * (1 / (2 * a) * (g a_1 * g a_1)) = ∫ (a_1 : ℝ), rexp (-a * a_1 ^ 2) * a_1 * H a_1
  rw [z]
  --> ⊢ ∫ (x : ℝ), rexp (-a * x ^ 2) * ((f x - f 0) * (f x - f 0)) ≤ ∫ (a_1 : ℝ), rexp (-a * a_1 ^ 2) * a_1 * H a_1
  refine integral_mono_of_nonneg (.of_forall fun x => mul_nonneg (exp_pos _).le (mul_self_nonneg _)) i2 (.of_forall fun x => ?_)
  --> x : ℝ  ⊢ (fun x => …) x ≤ (fun a_1 => rexp (-a * a_1 ^ 2) * a_1 * H a_1) x
  beta_reduce; rw [mul_assoc]; refine mul_le_mul_of_nonneg_left ?_ (exp_pos _).le
  --> ⊢ (f x - f 0) * (f x - f 0) ≤ x * H x
  by_cases x0 : x = 0
  --> x0 : x = 0
  · simp [x0]
  --> x0 : ¬x = 0
  obtain ⟨l, e⟩ : ∃ l, f x = f 0 + l * x := ⟨(f x - f 0) / x, by field_simp; /-> ⊢ f x = f 0 + (f x - f 0) -/ ring⟩
  have m := monotone_of_hasDerivAt_nonneg (fun x => ((dH x).fun_sub ((d x).const_mul (2 * l))).fun_add ((hasDerivAt_id' x).const_mul (l ^ 2))) fun x => by simp; /-> x0 : ¬x✝ = 0;  e : f x✝ = f 0 + l * x✝  ⊢ 0 ≤ g x * g x - 2 * l * g x + l ^ 2 -/ nlinarith [sq_nonneg (g x - l)]
  --> m : Monotone fun i => H i - 2 * l * f i + l ^ 2 * i
  have H0 : H 0 = 0 := by simp [H]
  rcases le_total x 0 with p | p <;> have := m p <;> simp only [H0, e] at this ⊢ <;> nlinarith
namespace Po
abbrev X := Fin 3 → ℝ
variable (r : ℝ → ℝ)
def Ex (f : X → ℝ) := ∫ x : X, (∏ i, r (x i)) * f x
def A (i : Fin 3) (f : X → ℝ) (x : X) := ∫ y, r y * f (update x i y)
def Z (i : Fin 3) (f : X → ℝ) (x : X) := f x - f (update x i 0)
abbrev Q (f : X → ℝ) (x : X) := f x * f x
structure Ok : Prop where
  c : Continuous r
  p : ∀ x, 0 ≤ r x
  i : HI r 1
variable {r} (o : Ok r) {f g : X → ℝ}
lemma Zb (b : Bd f) (i) : Bd (Z i f) := b.sub (b.comp (by fun_prop))
lemma Qb (b : Bd f) : Bd (Q f) := b.bmul b
include o
lemma Eh (b : Bd f) : HI (fun x : X => (∏ i, r (x i)) * f x) (Ex r f) :=
  (b.pot ⟨by have := o.c; fun_prop, by simpa using (HI.pi (n := 3) fun _ => o.i).i⟩).hi
lemma Ah (b : Bd f) (i x) : HI (fun y => r y * f (update x i y)) (A r i f x) :=
  ((b.comp (p := fun y => update x i y) (by fun_prop)).pot ⟨o.c.measurable, by simpa using o.i.i⟩).hi
lemma Ab (b : Bd f) (i) : Bd (A r i f) := by
  have ⟨c, C, p, l⟩ := b
  --> c : Continuous f;  C : ℝ;  p : 0 ≤ C;  l : ∀ (x : X), |f x| ≤ C * (fun x => 1) x
  have this (x) : ∀ᵐ y, ‖r y * f (update x i y)‖ ≤ C * r y := .of_forall fun y => by
    --> x : Fin 3 → ℝ;  y : ℝ  ⊢ ‖r y * f (update x i y)‖ ≤ C * r y
    rw [norm_mul, norm_of_nonneg (o.p y), norm_eq_abs]; /-> ⊢ r y * |f (update x i y)| ≤ C * r y -/ nlinarith [l (update x i y), o.p y]
  exact ⟨continuous_of_dominated (fun x => (Ah o b i x).i.1) this (o.i.smul C).i (.of_forall fun y => by fun_prop), C, p, fun x => (norm_integral_le_of_norm_le (o.i.smul C).i (this x)).trans (o.i.smul C).e.le⟩
lemma sl (b : Bd f) (c : Bd g) (i) (h : ∀ x, A r i f x ≤ A r i g x) : Ex r f ≤ Ex r g := by
  refine (Eh o b).sle (Eh o c) i fun x => ?_
  --> x : Fin (2 + 1) → ℝ
  --> ⊢ ∫ (y : ℝ), (∏ i_1, r (update x i y i_1)) * f (update x i y) ≤ ∫ (y : ℝ), (∏ i_1, r (update x i y i_1)) * g (update x i y)
  simp only [← prod_erase_mul _ _ (mem_univ i), update_self]
  --> ⊢ ∫ (y : ℝ), (∏ i_1 ∈ univ.erase i, r (update x i y i_1)) * r y * f (update x i y) ≤ ∫ (y : ℝ), (∏ i_1 ∈ univ.erase i, r (update x i y i_1)) * r y * g (update x i y)
  have this (y) : ∏ j ∈ univ.erase i, r (update x i y j) = ∏ j ∈ univ.erase i, r (x j) := prod_congr rfl fun j h => by rw [update_of_ne (ne_of_mem_erase h)]
  simp only [this, mul_assoc, integral_const_mul]
  --> ⊢ (∏ j ∈ univ.erase i, r (x j)) * ∫ (a : ℝ), r a * f (update x i a) ≤ (∏ j ∈ univ.erase i, r (x j)) * ∫ (a : ℝ), r a * g (update x i a)
  exact mul_le_mul_of_nonneg_left (h x) (prod_nonneg fun _ _ => o.p _)
lemma Ac (F : ℝ → ℝ) (i x) : A r i (fun x => F (A r i f x)) x = F (A r i f x) := by simp [A, integral_mul_const, o.i.e]
lemma EA (b : Bd f) (i) : Ex r (A r i f) = Ex r f := le_antisymm (sl o (Ab o b i) b i fun x => (Ac o id i x).le) (sl o b (Ab o b i) i fun x => (Ac o id i x).ge)
lemma Av (b : Bd f) (i x) (m : ℝ) : ∫ y, r y * ((f (update x i y) - m) * (f (update x i y) - m)) = A r i (Q f) x - 2 * m * A r i f x + m ^ 2 * 1 :=
  ((((Ah o (Qb b) i x).sub ((Ah o b i x).smul _)).add (o.i.smul _)).cg (fun y => by simp only [Q]; ring) rfl).e
lemma L2 (b : Bd f) (i) : Ex r (Q (A r i f)) ≤ Ex r (Q f) := sl o (Qb (Ab o b i)) (Qb b) i fun x => by
  --> ⊢ A r i (Q (A r i f)) x ≤ A r i (Q f) x
  have := (integral_nonneg fun y => mul_nonneg (o.p y) (mul_self_nonneg _)).trans_eq (Av o b i x (A r i f x))
  --> this : 0 ≤ A r i (Q f) x - 2 * A r i f x * A r i f x + A r i f x ^ 2 * 1
  exact (Ac o (fun t => t * t) i x).le.trans (by linarith)
lemma L1 (b : Bd f) (i) : Ex r (Q f) ≤ Ex r (Q (A r i f)) + Ex r (Q (Z i f)) := by
  rw [← EA o (Qb b) i, ← EA o (Qb (Zb b i)) i]
  --> ⊢ Ex r (A r i (Q f)) ≤ Ex r (Q (A r i f)) + Ex r (A r i (Q (Z i f)))
  refine (Eh o (Ab o (Qb b) i)).le ((Eh o (Qb (Ab o b i))).add (Eh o (Ab o (Qb (Zb b i)) i))) fun x => ?_
  --> x : X
  --> ⊢ (∏ i, r (x i)) * A r i (Q f) x ≤ (∏ i, r (x i)) * Q (A r i f) x + (∏ i, r (x i)) * A r i (Q (Z i f)) x
  rw [← mul_add]; refine mul_le_mul_of_nonneg_left ?_ (prod_nonneg fun _ _ => o.p _)
  --> ⊢ A r i (Q f) x ≤ Q (A r i f) x + A r i (Q (Z i f)) x
  rw [A.eq_1 r i (Q (Z i f))]; simp only [Q, Z, update_idem]; rw [Av o b]; /-> ⊢ A r i (Q f) x ≤ A r i f x * A r i f x + (A r i (Q f) x - 2 * f (update x i 0) * A r i f x + f (update x i 0) ^ 2 * 1) -/ nlinarith [sq_nonneg (A r i f x - f (update x i 0))]
lemma L3 (b : Bd f) (i j) (n : i ≠ j) : Ex r (Q (Z i (A r j f))) ≤ Ex r (Q (Z i f)) := by
  convert L2 o (Zb b i) j using 3; ext x
  --> x : X  ⊢ Z i (A r j f) x = A r j (Z i f) x
  exact ((Ah o b j _).sub (Ah o b j _)).eq (Ah o (Zb b i) j x) fun y => by rw [Z, update_comm n]; /-> y : ℝ  ⊢ r y * f (update x j y) - r y * f (update (update x j y) i 0) = r y * (f (update x j y) - f (update (update x j y) i 0)) -/ ring
lemma es (b : Bd f) : Ex r (Q f) ≤ Ex r f ^ 2 + ∑ i, Ex r (Q (Z i f)) := by
  have b0 := Ab o b 0; have b1 := Ab o b0 1
  --> b0 : Bd (A r 0 f);  b1 : Bd (A r 1 (A r 0 f))
  obtain ⟨m, e⟩ : ∃ m, A r 2 (A r 1 (A r 0 f)) = fun _ => m := by
    refine ⟨A r 2 (A r 1 (A r 0 f)) 0, funext fun x => ?_⟩
    --> x : X  ⊢ A r 2 (A r 1 (A r 0 f)) x = A r 2 (A r 1 (A r 0 f)) 0
    have (x : X) (a b c) : update (update (update x 2 a) 1 b) 0 c = ![c, b, a] := by ext i; /-> i : Fin 3  ⊢ update (update (update x 2 a) 1 b) 0 c i = ![c, b, a] i -/ fin_cases i <;> simp
    simp only [A, this]
  --> m : ℝ;  e : A r 2 (A r 1 (A r 0 f)) = fun x => m
  have k (m : ℝ) : Ex r (fun _ => m) = m := by rw [Ex, integral_mul_const, (HI.pi (n := 3) fun _ => o.i).e]; /-> ⊢ (∏ i, 1) * m = m -/ simp
  --> k : ∀ (m : ℝ), (Ex r fun x => m) = m
  have h := L1 o b1 2
  --> h : Ex r (Q (A r 1 (A r 0 f))) ≤ Ex r (Q (A r 2 (A r 1 (A r 0 f)))) + Ex r (Q (Z 2 (A r 1 (A r 0 f))))
  rw [← EA o b 0, ← EA o b0 1, ← EA o b1 2, e, k, Fin.sum_univ_three]
  --> ⊢ Ex r (Q f) ≤ m ^ 2 + (Ex r (Q (Z 0 f)) + Ex r (Q (Z 1 f)) + Ex r (Q (Z 2 f)))
  rw [e, k (m * m)] at h
  --> h : Ex r (Q (A r 1 (A r 0 f))) ≤ m * m + Ex r (Q (Z 2 (A r 1 (A r 0 f))))
  linarith [L1 o b 0, L1 o b0 1, L3 o b 1 0 (by decide), L3 o b 2 0 (by decide), L3 o b0 2 1 (by decide)]
end Po
open Po in
lemma poin {a : ℝ} (h : 0 < a) (c) {f} (n : Nice f) : ∫ x, ga a c x * (f x * f x) ≤ (∫ x, ga a c x * f x) ^ 2 / Zg a + 1 / (2 * a) * ∫ x, ga a c x * gg f f x := by
  let r (x : ℝ) := (√(π / a))⁻¹ * exp (-a * x ^ 2)
  have o : Ok r := ⟨by fun_prop, fun _ => by positivity, .mk0 (by rw [integral_const_mul, integral_gaussian]; field_simp) one_ne_zero⟩
  let p (x : X) : Space := WithLp.toLp 2 x + c
  have pc : Continuous p := by fun_prop
  have T (g : Space → ℝ) : ∫ x, ga a c x * g x = Zg a * Ex r fun x => g (p x) := by
    rw [← integral_add_right_eq_self _ c, ← (PiLp.volume_preserving_toLp (Fin 3)).integral_comp (MeasurableEquiv.toLp 2 _).measurableEmbedding, Ex, ← integral_const_mul]
    --> ⊢ ∫ (x : Fin 3 → ℝ), ga a c (WithLp.toLp 2 x + c) * g (WithLp.toLp 2 x + c) ∂volume = ∫ (a_1 : X), Zg a * ((∏ i, r (a_1 i)) * g (p a_1))
    congr 1; ext x; simp only [ga, add_sub_cancel_right, nsq, Fin.prod_univ_three, r, Zg, p, mul_add, exp_add]; /-> x : Fin 3 → ℝ  ⊢ rexp (-a * x 0 ^ 2) * rexp (-a * x 1 ^ 2) * rexp (-a * x 2 ^ 2) * g (WithLp.toLp 2 x + c) = √(π / a) ^ 3 * ((√(π / a))⁻¹ * rexp (-a * x 0 ^ 2) * ((√(π / a))⁻¹ * rexp (-a * x 1 ^ 2)) * ((√(π / a))⁻¹ * rexp (-a * x 2 ^ 2)) * g (WithLp.toLp 2 x + c)) -/ field_simp
  have b : Bd fun x => f (p x) := n.d.bd.comp pc
  have d (i) : Bd fun x => pd i f (p x) := (n.p i).bd.comp pc
  have l (i) := sl o (Qb (Zb b i)) ((Qb (d i)).smul (1 / (2 * a))) i fun x => by
    --> i : Fin 3;  x : X
    --> ⊢ A r i (Q (Z i fun x => f (p x))) x ≤ A r i (fun x => 1 / (2 * a) * Q (fun x => pd i f (p x)) x) x
    simp only [A, r, mul_assoc, integral_const_mul, Q, Z, update_idem]
    --> ⊢ (√(π / a))⁻¹ * ∫ (a_1 : ℝ), rexp (-a * a_1 ^ 2) * ((f (p (update x i a_1)) - f (p (update x i 0))) * (f (p (update x i a_1)) - f (p (update x i 0)))) ≤ (√(π / a))⁻¹ * ∫ (a_1 : ℝ), rexp (-a * a_1 ^ 2) * (1 / (2 * a) * (pd i f (p (update x i a_1)) * pd i f (p (update x i a_1))))
    refine mul_le_mul_of_nonneg_left (poin1 h (f := fun y => f (p (update x i y))) (fun y => ?_) ((d i).comp (by fun_prop))) (by positivity)
    --> y : ℝ  ⊢ HasDerivAt (fun y => f (p (update x i y))) (pd i f (p (update x i y))) y
    exact (n.df _).hasFDerivAt.comp_hasDerivAt y (((PiLp.continuousLinearEquiv 2 ℝ fun _ : Fin 3 => ℝ).symm.hasFDerivAt.comp_hasDerivAt y (hasDerivAt_update x i y)).add_const c)
  --> l : ∀ (i : Fin 3), Ex r (Q (Z i fun x => f (p x))) ≤ Ex r fun x => 1 / (2 * a) * Q (fun x => pd i f (p x)) x
  have e := (HI.sum univ fun i _ => Eh o ((Qb (d i)).smul (1 / (2 * a)))).eq ((Eh o (f := fun x => gg f f (p x)) (Dom.sum univ fun i _ => Qb (d i))).smul (1 / (2 * a))) fun x => by simp only [gg, Q, Fin.sum_univ_three]; /-> x : X  ⊢ (∏ i, r (x i)) * (1 / (2 * a) * (pd 0 f (p x) * pd 0 f (p x))) + (∏ i, r (x i)) * (1 / (2 * a) * (pd 1 f (p x) * pd 1 f (p x))) + (∏ i, r (x i)) * (1 / (2 * a) * (pd 2 f (p x) * pd 2 f (p x))) = 1 / (2 * a) * ((∏ i, r (x i)) * (pd 0 f (p x) * pd 0 f (p x) + pd 1 f (p x) * pd 1 f (p x) + pd 2 f (p x) * pd 2 f (p x))) -/ ring
  --> e : (∑ i, Ex r fun x => 1 / (2 * a) * Q (fun x => pd i f (p x)) x) = 1 / (2 * a) * Ex r fun x => gg f f (p x)
  have := (es o b).trans (add_le_add le_rfl ((sum_le_sum fun i _ => l i).trans e.le))
  --> this : Ex r (Q fun x => f (p x)) ≤ (Ex r fun x => f (p x)) ^ 2 + 1 / (2 * a) * Ex r fun x => gg f f (p x)
  rw [T, T, T]; have z := Zg_pos h
  --> z : 0 < Zg a
  --> ⊢ (Zg a * Ex r fun x => f (p x) * f (p x)) ≤ (Zg a * Ex r fun x => f (p x)) ^ 2 / Zg a + 1 / (2 * a) * (Zg a * Ex r fun x => gg f f (p x))
  refine (mul_le_mul_of_nonneg_left this z.le).trans_eq ?_; /-> ⊢ Zg a * ((Ex r fun x => f (p x)) ^ 2 + 1 / (2 * a) * Ex r fun x => gg f f (p x)) = … -/ field_simp

end
noncomputable section
open MeasureTheory Real Finset
set_option maxHeartbeats 1000000
open Function
abbrev XX := Fin 6 → Space
def WW (x : XX) := ∏ i, en (x i)
lemma WW_pos (x) : 0 < WW x := prod_pos fun _ _ => en_pos _
lemma WW_c : Continuous WW := by unfold WW; /-> ⊢ Continuous fun x => ∏ i, en (x i) -/ fun_prop
lemma pr_up (f : Fin 6 → Space → ℝ) (x : XX) (i y) : ∏ m, f m (update x i y m) = f i y * ∏ m ∈ univ.erase i, f m (x m) := by
  rw [← mul_prod_erase _ _ (mem_univ i), update_self]; congr 1
  exact prod_congr rfl fun j h => by rw [update_of_ne (ne_of_mem_erase h)]
lemma WW_le (x : XX) (i y) : WW (update x i y) = WW x / en (x i) * en y := by
  rw [WW, pr_up fun _ => en, WW, ← mul_prod_erase _ _ (mem_univ i)]; have := en_pos (x i); /-> this : 0 < en (x i)  ⊢ en y * ∏ m ∈ univ.erase i, en (x m) = (en (x i) * ∏ x_1 ∈ univ.erase i, en (x x_1)) / en (x i) * en y -/ field_simp
def DS : Submodule ℝ (XX → ℝ) where
  carrier := {f | Dom WW f}
  add_mem' := Dom.add
  zero_mem' := Dom.zero
  smul_mem' c _ h := Dom.smul h c
lemma di (u : DS) : Dom WW u.1 := u.2
lemma Dom.s1 {u} (h : Dom WW u) (x i) : Dec fun y => u (update x i y) :=
  (h.comp (p := fun y => update x i y) (by fun_prop)).mono _ (div_pos (WW_pos x) (en_pos (x i))).le fun y => (WW_le x i y).le
lemma Dom.s2 {u} (h : Dom WW u) (x) {i j} (n : i ≠ j) : Dom en2 fun y => u (update (update x i y.1) j y.2) :=
  (h.comp (p := fun y : Space × Space => update (update x i y.1) j y.2) (by fun_prop)).mono _ (div_pos (div_pos (WW_pos x) (en_pos (x i))) (en_pos (x j))).le fun y => by
    --> ⊢ WW (update (update x i y.1) j y.2) ≤ WW x / en (x i) / en (x j) * en2 y
    rw [WW_le, WW_le, update_of_ne n.symm, en2]; apply le_of_eq; /-> ⊢ WW x / en (x i) * en y.1 / en (x j) * en y.2 = WW x / en (x i) / en (x j) * (en y.1 * en y.2) -/ ring
lemma WW_i : Integrable fun x => WW x * WW x := by simpa only [WW, prod_mul_distrib] using (HI.pi (n := 6) fun _ => (en_dec.dm en_dec).hi).i
lemma Dom.ww {u v} (h : Dom WW u) (k : Dom WW v) : HI (fun x => u x * v x) (∫ x, u x * v x) := ((h.mul k).int WW_i).hi
lemma WW_1 (i c) : Pot (fun x => WW x * WW x) fun x => 1 / ‖x i - c‖ := ⟨by fun_prop,
  ((HI.pi1 (fun _ => (en_dec.dm en_dec).hi) i ((en_dec.dm en_dec).pot (pot_i c)).hi).cg (fun x => by simp only [WW, ← prod_mul_distrib]; rw [← mul_prod_erase _ _ (mem_univ i)]; ring) rfl).i⟩
lemma WW_2 {i j} (n : i ≠ j) : Pot (fun x => WW x * WW x) fun x => 1 / ‖x i - x j‖ := ⟨by fun_prop,
  ((HI.pi2 (fun _ => (en_dec.dm en_dec).hi) n (k := fun p => 1 / ‖p.1 - p.2‖) (pot2i.2.hi.cg (fun p => by simp only [en2]; ring) rfl)).cg (fun x => by simp only [WW, prod_mul_distrib]) rfl).i⟩
def ip : DS →ₗ[ℝ] DS →ₗ[ℝ] ℝ := LinearMap.mk₂ ℝ (fun f g => ∫ x, f.1 x * g.1 x)
  (fun f g h => ((((di f).ww (di h)).add ((di g).ww (di h))).cg (fun x => by simp; ring) rfl).e)
  (fun c f g => by simp [← integral_const_mul, mul_assoc])
  (fun f g h => ((((di f).ww (di g)).add ((di f).ww (di h))).cg (fun x => by simp; ring) rfl).e)
  (fun c f g => by simp [← integral_const_mul, mul_left_comm])
lemma ip_hi (u v : DS) : HI (fun x => u.1 x * v.1 x) (ip u v) := (di u).ww (di v)
lemma ip_s (u v) : ip u v = ip v u := (ip_hi u v).eq (ip_hi v u) fun _ => mul_comm _ _
lemma ip_n (u) : 0 ≤ ip u u := (integral_nonneg fun _ => mul_self_nonneg _).trans_eq (ip_hi u u).e
def Am (i : Fin 6) (g : NS) (u : XX → ℝ) (x : XX) := ∫ y, g.1 y * u (update x i y)
lemma Am_hi (i) (g : NS) (u : DS) (x) : HI (fun y => g.1 y * u.1 (update x i y)) (Am i g u.1 x) := ((ni g).d.dm ((di u).s1 x i)).hi
lemma Am_up (i g u x y) : Am i g u (update x i y) = Am i g u x := by simp [Am]
lemma Am_dom (i) (f g : NS) (u : DS) : Dom WW fun x => f.1 (x i) * Am i g u.1 x := by
  have ⟨c, C, p, l⟩ := di u
  --> c : Continuous ↑u;  C : ℝ;  p : 0 ≤ C;  l : ∀ (x : XX), |↑u x| ≤ C * WW x
  have G := (ni g).d.hi.i.norm
  --> G : Integrable (fun a => ‖↑g a‖) volume
  have b (x y) : ‖g.1 y * u.1 (update x i y)‖ ≤ ‖g.1 y‖ * (C * WW (update x i y)) := norm_mul_le_of_le le_rfl (l _)
  have : Dom (fun x => WW x / en (x i)) (Am i g u.1) := by
    refine ⟨continuous_of_dominated (fun x => (Am_hi i g u x).i.1) (fun x => .of_forall fun y => (b x y).trans ?_) (G.mul_const (C * 1)) (.of_forall fun y => by fun_prop), (∫ y, ‖g.1 y‖) * C, by positivity, fun x => ?_⟩
    --> x : XX;  y : Space  ⊢ ‖↑g y‖ * (C * WW (update x i y)) ≤ ‖↑g y‖ * (C * 1)
    · gcongr; /-> ⊢ WW (update x i y) ≤ 1 -/ exact prod_le_one (fun _ _ => (en_pos _).le) fun _ _ => en_le _
    --> x : XX  ⊢ |Am i g (↑u) x| ≤ (∫ (y : Space), ‖↑g y‖) * C * (fun x => WW x / en (x i)) x
    · rw [mul_assoc, ← integral_mul_const]
      --> ⊢ |Am i g (↑u) x| ≤ ∫ (a : Space), ‖↑g a‖ * (C * (fun x => WW x / en (x i)) x)
      refine norm_integral_le_of_norm_le (G.mul_const _) (.of_forall fun y => (b x y).trans ?_)
      --> y : Space  ⊢ ‖↑g y‖ * (C * WW (update x i y)) ≤ ‖↑g y‖ * (C * (fun x => WW x / en (x i)) x)
      rw [WW_le]; gcongr _ * (_ * ?_); /-> ⊢ WW x / en (x i) * en y ≤ (fun x => WW x / en (x i)) x -/ exact mul_le_of_le_one_right (div_pos (WW_pos x) (en_pos _)).le (en_le _)
  exact (((ni f).d.comp (continuous_apply i)).mul this).mono 1 zero_le_one fun x => by have := en_pos (x i); apply le_of_eq; /-> x : XX;  this : 0 < en (x i)  ⊢ en (x i) * (WW x / en (x i)) = 1 * WW x -/ field_simp
def EE (i : Fin 6) (f g : NS) : DS →ₗ[ℝ] DS where
  toFun u := ⟨_, Am_dom i f g u⟩
  map_add' u v := Subtype.ext (funext fun x => by
    --> ⊢ ↑⟨fun x => ↑f (x i) * Am i g (↑(u + v)) x, ⋯⟩ x = ↑(⟨fun x => ↑f (x i) * Am i g (↑u) x, ⋯⟩ + ⟨fun x => ↑f (x i) * Am i g (↑v) x, ⋯⟩) x
    show _ * Am i g (u + v).1 x = _ * _ + _ * _
    --> ⊢ ↑f (x i) * Am i g (↑(u + v)) x = ↑f (x i) * Am i g (↑u) x + ↑f (x i) * Am i g (↑v) x
    rw [(Am_hi i g (u + v) x).eq ((Am_hi i g u x).add (Am_hi i g v x)) fun _ => mul_add .., mul_add])
  map_smul' c u := by ext x; /-> x : XX  ⊢ ↑⟨fun x => ↑f (x i) * Am i g (↑(c • u)) x, ⋯⟩ x = ↑((RingHom.id ℝ) c • ⟨fun x => ↑f (x i) * Am i g (↑u) x, ⋯⟩) x -/ simp [Am, mul_left_comm _ c, integral_const_mul]
lemma EE_a (i f g u x) : (EE i f g u).1 x = f.1 (x i) * Am i g u.1 x := rfl
lemma EE_sl (i f g) (u v : DS) (x) : HI (fun y => u.1 (update x i y) * (EE i f g v).1 (update x i y)) (Am i f u.1 x * Am i g v.1 x) :=
  ((Am_hi i f u x).smul (Am i g v.1 x)).cg (fun y => by rw [EE_a, Am_up, update_self]; ring) (mul_comm _ _)
lemma EE_ad (i f g u v) : ip (EE i f g u) v = ip u (EE i g f v) := by
  rw [ip_s]; /-> ⊢ (ip v) ((EE i f g) u) = (ip u) ((EE i g f) v) -/ exact (ip_hi _ _).seq (ip_hi _ _) i fun x => by rw [(EE_sl ..).e, (EE_sl ..).e, mul_comm]
lemma EE_m (i f g h k u) : EE i f g (EE i h k u) = BS g h • EE i f k u := by
  ext x; simp only [EE_a, Submodule.coe_smul, Pi.smul_apply, smul_eq_mul]; rw [Am]
  --> x : XX
  --> ⊢ ↑f (x i) * ∫ (y : Space), ↑g y * ↑((EE i h k) u) (update x i y) = (BS g) h * (↑f (x i) * Am i k (↑u) x)
  simp only [EE_a, Am_up, update_self, ← mul_assoc, integral_mul_const, (BS_hi g h).e]; /-> ⊢ ↑f (x i) * (BS g) h * Am i k (↑u) x = (BS g) h * ↑f (x i) * Am i k (↑u) x -/ ring
def C2 (F : Space × Space → ℝ) (f g : NS) := ∫ y, (f.1 y.1 * g.1 y.2) * F y
lemma C2_hi {F} (h : Dom en2 F) (f g : NS) : HI (fun y => (f.1 y.1 * g.1 y.2) * F y) (C2 F f g) :=
  ((((ni f).d.t2 (ni g).d).mul h).int (by simpa using (pot2 pot_1).2)).hi
lemma HI.sw {F : Space × Space → ℝ} {a} (h : HI F a) : HI (fun y : Space × Space => F y.swap) a := ⟨h.i.swap, (integral_prod_swap F).trans h.e⟩
lemma C2_sw (F : Space × Space → ℝ) (f g) : C2 (fun y => F y.swap) f g = C2 F g f := by
  rw [C2, Measure.volume_eq_prod, ← integral_prod_swap]; /-> ⊢ ∫ (z : Space × Space), ↑f z.swap.1 * ↑g z.swap.2 * F z.swap.swap ∂volume.prod volume = C2 F g f -/ simp [C2, Measure.volume_eq_prod, mul_comm]
def sl2 (u : DS) (x : XX) (i j : Fin 6) (y : Space × Space) := u.1 (update (update x i y.1) j y.2)
lemma sl2_d (u x) {i j} (n : i ≠ j) : Dom en2 (sl2 u x i j) := (di u).s2 x n
lemma EE_2 {i j} (n : i ≠ j) (f g h k u x) : (EE i f h (EE j g k u)).1 x = f.1 (x i) * g.1 (x j) * C2 (sl2 u x i j) h k := by
  rw [C2, Measure.volume_eq_prod, integral_prod _ (C2_hi (sl2_d u x n) h k).i]
  --> ⊢ ↑((EE i f h) ((EE j g k) u)) x = ↑f (x i) * ↑g (x j) * ∫ (x_1 : Space) (y : Space), ↑h (x_1, y).1 * ↑k (x_1, y).2 * sl2 u x i j (x_1, y)
  simp only [EE_a, Am, update_of_ne n.symm, sl2, mul_assoc, mul_left_comm _ (g.1 (x j)), integral_const_mul]
lemma EE_c {i j} (n : i ≠ j) (f g h k u) : EE i f h (EE j g k u) = EE j g k (EE i f h u) := by
  ext x; rw [EE_2 n, EE_2 n.symm, ← C2_sw, mul_comm (f.1 _)]; congr 2; ext y; /-> x : XX;  y : Space × Space  ⊢ sl2 u x i j y.swap = sl2 u x j i y -/ simp [sl2, update_comm n]
def Pw (i j : Fin 6) : DS →ₗ[ℝ] DS where
  toFun u := ⟨fun x => u.1 (x ∘ Equiv.swap i j), ((di u).comp (p := fun x : XX => x ∘ Equiv.swap i j) (by fun_prop)).mono 1 zero_le_one fun x => by
    --> ⊢ WW (x ∘ ⇑(Equiv.swap i j)) ≤ 1 * WW x
    rw [one_mul]; /-> ⊢ WW (x ∘ ⇑(Equiv.swap i j)) ≤ WW x -/ exact (Equiv.prod_comp (Equiv.swap i j) fun m => en (x m)).le⟩
  map_add' _ _ := rfl
  map_smul' _ _ := rfl
lemma Pw_a (i j u x) : (Pw i j u).1 x = u.1 (x ∘ Equiv.swap i j) := rfl
lemma Pw_ad (i j u v) : ip (Pw i j u) v = ip u (Pw i j v) := by
  refine ((HI.mp (volume_measurePreserving_piCongrLeft (fun _ => Space) (Equiv.swap i j)).symm).2 (ip_hi (Pw i j u) v)).eq (ip_hi _ _) fun x => ?_
  --> x : Fin 6 → Space
  --> ⊢ ↑((Pw i j) u) ((MeasurableEquiv.piCongrLeft (fun x => Space) (Equiv.swap i j)).symm x) * ↑v ((MeasurableEquiv.piCongrLeft (fun x => Space) (Equiv.swap i j)).symm x) = ↑u x * ↑((Pw i j) v) x
  show u.1 ((x ∘ Equiv.swap i j) ∘ Equiv.swap i j) * v.1 (x ∘ Equiv.swap i j) = _
  --> ⊢ ↑u ((x ∘ ⇑(Equiv.swap i j)) ∘ ⇑(Equiv.swap i j)) * ↑v (x ∘ ⇑(Equiv.swap i j)) = ↑u x * ↑((Pw i j) v) x
  simp [Pw_a, comp_def]
lemma Pw_E (i j m f g u) : Pw i j (EE m f g u) = EE (Equiv.swap i j m) f g (Pw i j u) := by
  ext x; /-> x : XX  ⊢ ↑((Pw i j) ((EE m f g) u)) x = ↑((EE ((Equiv.swap i j) m) f g) ((Pw i j) u)) x -/ simp [Pw_a, EE_a, Am, update_comp_equiv]
lemma EE_P {i j} (n : i ≠ j) (f g h k u) : EE i f h (EE j g k (Pw i j u)) = EE i f k (EE j g h u) := by
  ext x; rw [EE_2 n, EE_2 n, ← C2_sw]; congr 2; ext y; simp only [sl2, Pw_a]; refine congrArg u.1 ?_; funext m
  --> x : XX;  y : Space × Space;  m : Fin 6
  --> ⊢ (update (update x i y.swap.1) j y.swap.2 ∘ ⇑(Equiv.swap i j)) m = update (update x i y.1) j y.2 m
  simp only [comp, update_apply, Equiv.swap_apply_def, Prod.swap]; /-> ⊢ (if (if m = i then j else if m = j then i else m) = j then y.1 else if (if m = i then j else if m = j then i else m) = i then y.2 else x (if m = i then j else if m = j then i else m)) = if m = j then y.2 else if m = i then y.1 else x m -/ grind
lemma flip3 (u : DS) (i a b c) (n : i ≠ a ∧ i ≠ b ∧ i ≠ c) (m : a ≠ b ∧ a ≠ c ∧ b ≠ c) (p : ∀ j k, j ≠ k → j ∈ [a, b, c] → k ∈ [a, b, c] → Pw j k u = -u) :
    ip u (Pw i a u) + ip u (Pw i b u) + ip u (Pw i c u) ≤ ip u u := by
  have A (j) : Pw i j (Pw i j u) = u := by ext x; /-> x : XX  ⊢ ↑((Pw i j) ((Pw i j) u)) x = ↑u x -/ simp [Pw_a, comp_def]
  have B (j k) (h : j ≠ k) (q : j ∈ [a, b, c]) (r : k ∈ [a, b, c]) : Pw i j (Pw i k u) = -Pw i k u := by
    rw [← map_neg, ← p j k h q r]; ext x; simp only [Pw_a]; refine congrArg u.1 ?_; funext t; simp only [comp]; refine congrArg x ?_
    --> x : XX;  t : Fin 6  ⊢ (Equiv.swap i j) ((Equiv.swap i k) t) = (Equiv.swap i k) ((Equiv.swap j k) t)
    have : i ≠ j ∧ i ≠ k := by grind
    exact (by decide : ∀ i j k t : Fin 6, j ≠ k → i ≠ j ∧ i ≠ k → Equiv.swap i j (Equiv.swap i k t) = Equiv.swap i k (Equiv.swap j k t)) i j k t h this
  have := ip_n (u - Pw i a u - Pw i b u - Pw i c u)
  --> this : 0 ≤ (ip (u - (Pw i a) u - (Pw i b) u - (Pw i c) u)) (u - (Pw i a) u - (Pw i b) u - (Pw i c) u)
  obtain ⟨x, y, z⟩ := m
  --> x : a ≠ b;  y : a ≠ c;  z : b ≠ c
  simp [Pw_ad, A, B _ _ x, B _ _ y, B _ _ z, B _ _ x.symm, B _ _ y.symm, B _ _ z.symm] at this
  --> this : (ip u) ((Pw i c) u) + (ip u) ((Pw i a) u) + (ip u) ((Pw i b) u) ≤ (ip u) u - (ip u) ((Pw i a) u) - (ip u) ((Pw i b) u) - (ip u) ((Pw i c) u) - ((ip u) ((Pw i a) u) - (ip u) u + (ip u) ((Pw i b) u) + (ip u) ((Pw i c) u)) - ((ip u) ((Pw i b) u) + (ip u) ((Pw i a) u) - (ip u) u + (ip u) ((Pw i c) u)) + (ip u) u
  linarith
def OP : Finset (Fin 6 × Fin 6) := univ.filter fun p => p.1 ≠ p.2
lemma OP_n {p} (h : p ∈ OP) : p.1 ≠ p.2 := (mem_filter.1 h).2
lemma OP_s (f : Fin 6 × Fin 6 → ℝ) : ∑ p ∈ OP, f p = ∑ i, ∑ j, if i = j then 0 else f (i, j) := by simp [OP, sum_filter, Fintype.sum_prod_type]
lemma OP_1 (f : Fin 6 → ℝ) : 5 * ∑ i, f i = ∑ p ∈ OP, f p.1 := by simp [OP_s, Fin.sum_univ_six]; /-> ⊢ 5 * (f 0 + f 1 + f 2 + f 3 + f 4 + f 5) = f 0 + f 0 + f 0 + f 0 + f 0 + (f 1 + f 1 + f 1 + f 1 + f 1) + (f 2 + f 2 + f 2 + f 2 + f 2) + (f 3 + f 3 + f 3 + f 3 + f 3) + (f 4 + f 4 + f 4 + f 4 + f 4) + (f 5 + f 5 + f 5 + f 5 + f 5) -/ ring
lemma OP_w (f : Fin 6 × Fin 6 → ℝ) : ∑ p ∈ OP, f p = ∑ p ∈ OP, f p.swap := by simp [OP_s, Fin.sum_univ_six]; ring
def dl (a b : ℕ) : ℝ := if a = b then 1 else 0
def ON (e : ℕ → NS) (K : ℕ) := ∀ a < K, ∀ b < K, BS (e a) (e b) = dl a b
abbrev RR (m n : ℕ) := range m ×ˢ range n
structure RD (K : ℕ) (g : ℕ → ℕ → ℝ) (O : ℕ → ℕ → ℕ → ℕ → ℝ) : Prop where
  g1 : ∀ M ≤ K, ∀ (t : ℝ) (F : ℕ × ℕ → ℝ), 0 ≤ t * t + 2 * ∑ p ∈ RR M M, t * F p * g p.1 p.2 + ∑ p ∈ RR M M, ∑ q ∈ RR M M, F p * F q * (dl p.1 q.1 * g p.2 q.2 + O p.2 q.1 p.1 q.2)
  g3 : ∀ M ≤ K, ∀ (F : ℕ × ℕ → ℝ), 0 ≤ ∑ p ∈ RR M M, ∑ q ∈ RR M M, F p * F q * (3 * (dl p.1 q.1 * g p.2 q.2) - O p.2 q.1 p.1 q.2 - 2 * O p.2 q.1 q.2 p.1)
  f1 : ∀ M ≤ K, ∀ (s : Finset ℕ) (F : ℕ → ℝ), 0 ≤ ∑ a ∈ s, ∑ c ∈ s, F a * F c * (5 * g a c - ∑ b ∈ range M, O a b c b)
  f2 : ∀ M ≤ K, ∀ N ≤ K, 0 ≤ 30 - ∑ b ∈ range N, 5 * g b b - ∑ a ∈ range M, (5 * g a a - ∑ b ∈ range N, O a b a b)
section
variable (e : ℕ → NS) (ψ : DS)
def g1 (a c : ℕ) := ∑ i, ip ψ (EE i (e a) (e c) ψ)
def O2 (a b c d : ℕ) := ∑ p ∈ OP, ip ψ (EE p.1 (e a) (e c) (EE p.2 (e b) (e d) ψ))
lemma O2_s (a b c d) : O2 e ψ a b c d = O2 e ψ b a d c := by
  rw [O2, OP_w]; /-> ⊢ ∑ p ∈ OP, (ip ψ) ((EE p.swap.1 (e a) (e c)) ((EE p.swap.2 (e b) (e d)) ψ)) = O2 e ψ b a d c -/ exact sum_congr rfl fun p h => by rw [EE_c (OP_n h)]; /-> p : Fin 6 × Fin 6;  h : p ∈ OP  ⊢ … = (ip ψ) ((EE p.2 (e a) (e c)) ((EE p.1 (e b) (e d)) ψ)) -/ rfl
variable {e ψ}
def QQ (e : ℕ → NS) (M : ℕ) (i : Fin 6) : DS →ₗ[ℝ] DS := LinearMap.id - ∑ a ∈ range M, EE i (e a) (e a)
lemma QQ_a (M i u) : QQ e M i u = u - ∑ a ∈ range M, EE i (e a) (e a) u := by simp [QQ]
lemma QQ_2 {K M} (o : ON e K) (h : M ≤ K) (i u v) : ip (QQ e M i u) (QQ e M i v) = ip u (QQ e M i v) := by
  rw [QQ_a M i u]; simp only [map_sub, map_sum, LinearMap.sub_apply, LinearMap.sum_apply, EE_ad, sub_eq_self]
  --> ⊢ ∑ x ∈ range M, (ip u) ((EE i (e x) (e x)) ((QQ e M i) v)) = 0
  refine sum_eq_zero fun a p => ?_
  --> a : ℕ;  p : a ∈ range M  ⊢ (ip u) ((EE i (e a) (e a)) ((QQ e M i) v)) = 0
  simp only [QQ_a, map_sub (EE ..), map_sum (EE ..), EE_m]
  --> ⊢ (ip u) ((EE i (e a) (e a)) v - ∑ x ∈ range M, (BS (e a)) (e x) • (EE i (e a) (e x)) v) = 0
  rw [sum_congr rfl fun b q => by rw [o a (by grind) b (by grind)]]; /-> ⊢ (ip u) ((EE i (e a) (e a)) v - ∑ b ∈ range M, dl a b • (EE i (e a) (e b)) v) = 0 -/ simp [dl, mem_range.1 p]
lemma QQ_E {i j} (n : i ≠ j) (M f g u) : QQ e M j (EE i f g u) = EE i f g (QQ e M j u) := by simp only [QQ_a, map_sub, map_sum, EE_c n]
lemma ip_ss {ι} (s : Finset ι) (F : ι → ℝ) (u v : ι → DS) : ip (∑ p ∈ s, F p • u p) (∑ p ∈ s, F p • v p) = ∑ p ∈ s, ∑ q ∈ s, F p * F q * ip (u p) (v q) := by
  rw [LinearMap.map_sum₂]; /-> ⊢ ∑ i ∈ s, (ip (F i • u i)) (∑ p ∈ s, F p • v p) = ∑ p ∈ s, ∑ q ∈ s, F p * F q * (ip (u p)) (v q) -/ simp [mul_sum, mul_assoc, mul_left_comm]
lemma pull {ι κ} (s : Finset ι) (t : Finset κ) (F : ι → ι → ℝ) (f : κ → ι → ι → ℝ) : ∑ p ∈ s, ∑ q ∈ s, F p q * ∑ i ∈ t, f i p q = ∑ i ∈ t, ∑ p ∈ s, ∑ q ∈ s, F p q * f i p q := by
  simp only [mul_sum]; rw [sum_comm (s := t)]; /-> ⊢ ∑ x ∈ s, ∑ x_1 ∈ s, ∑ i ∈ t, F x x_1 * f i x x_1 = ∑ y ∈ s, ∑ x ∈ t, ∑ q ∈ s, F y q * f x y q -/ exact sum_congr rfl fun _ _ => sum_comm
lemma rd {K} (o : ON e K) (k0 : 0 < K) (nm : ip ψ ψ = 1) (pa : Pauli 3 ψ.1) : RD K (g1 e ψ) (O2 e ψ) := by
  obtain ⟨v, hv⟩ : ∃ v : ℕ → (ℕ × ℕ → ℝ) → Fin 6 → DS, ∀ M F i, v M F i = ∑ p ∈ RR M M, F p • EE i (e p.1) (e p.2) ψ := ⟨_, fun _ _ _ => rfl⟩
  have A (M) (h : M ≤ K) (F) : ∑ i, ip (v M F i) (v M F i) = ∑ p ∈ RR M M, ∑ q ∈ RR M M, F p * F q * (dl p.1 q.1 * g1 e ψ p.2 q.2) := by
    simp only [hv, ip_ss, EE_ad, EE_m, map_smul, smul_eq_mul]; rw [← pull]
    --> ⊢ ∑ p ∈ RR M M, ∑ q ∈ RR M M, F p * F q * ∑ i, (BS (e p.1)) (e q.1) * (ip ψ) ((EE i (e p.2) (e q.2)) ψ) = …
    exact sum_congr rfl fun p a => sum_congr rfl fun q b => by rw [o _ (by grind) _ (by grind), ← mul_sum, g1]
  have B (M F) : ∑ p ∈ OP, ip (v M F p.1) (v M F p.2) = ∑ p ∈ RR M M, ∑ q ∈ RR M M, F p * F q * O2 e ψ p.2 q.1 p.1 q.2 := by
    simp only [hv, ip_ss, EE_ad, O2, pull]
  have Q (M a c) : 5 * g1 e ψ a c - ∑ b ∈ range M, O2 e ψ a b c b = ∑ p ∈ OP, ip ψ (EE p.1 (e a) (e c) (QQ e M p.2 ψ)) := by
    simp only [g1, OP_1, O2, QQ_a, map_sub, map_sum, sum_sub_distrib]; /-> ⊢ ∑ p ∈ OP, (ip ψ) ((EE p.1 (e a) (e c)) ψ) - ∑ b ∈ range M, ∑ p ∈ OP, (ip ψ) ((EE p.1 (e a) (e c)) ((EE p.2 (e b) (e b)) ψ)) = ∑ x ∈ OP, (ip ψ) ((EE x.1 (e a) (e c)) ψ) - ∑ x ∈ OP, ∑ x_1 ∈ range M, (ip ψ) ((EE x.1 (e a) (e c)) ((EE x.2 (e x_1) (e x_1)) ψ)) -/ rw [sum_comm]
  refine ⟨fun M h t F => ?_, fun M h F => ?_, fun M h s F => ?_, fun M h N k => ?_⟩
  --> M : ℕ;  h : M ≤ K;  t : ℝ;  F : ℕ × ℕ → ℝ
  --> ⊢ 0 ≤ t * t + 2 * ∑ p ∈ RR M M, t * F p * g1 e ψ p.1 p.2 + ∑ p ∈ RR M M, ∑ q ∈ RR M M, F p * F q * (dl p.1 q.1 * g1 e ψ p.2 q.2 + O2 e ψ p.2 q.1 p.1 q.2)
  · have : ∑ p ∈ RR M M, t * F p * g1 e ψ p.1 p.2 = t * ∑ i, ip ψ (v M F i) := by
      simp only [hv, g1, map_sum, map_smul, smul_eq_mul, mul_sum, mul_assoc]; /-> ⊢ ∑ p ∈ RR M M, ∑ x, t * (F p * (ip ψ) ((EE x (e p.1) (e p.2)) ψ)) = ∑ x, ∑ i ∈ RR M M, t * (F i * (ip ψ) ((EE x (e i.1) (e i.2)) ψ)) -/ exact sum_comm
    simp only [mul_add, sum_add_distrib, ← A M h, ← B, this]
    --> ⊢ 0 ≤ t * t + 2 * (t * ∑ i, (ip ψ) (v M F i)) + (∑ i, (ip (v M F i)) (v M F i) + ∑ p ∈ OP, (ip (v M F p.1)) (v M F p.2))
    refine (ip_n (t • ψ + ∑ i, v M F i)).trans_eq ?_
    --> ⊢ (ip (t • ψ + ∑ i, v M F i)) (t • ψ + ∑ i, v M F i) = …
    simp [OP_s, Fin.sum_univ_six, nm, ip_s (v M F _) ψ]; ring
  --> M : ℕ;  h : M ≤ K;  F : ℕ × ℕ → ℝ
  --> ⊢ 0 ≤ ∑ p ∈ RR M M, ∑ q ∈ RR M M, F p * F q * (3 * (dl p.1 q.1 * g1 e ψ p.2 q.2) - O2 e ψ p.2 q.1 p.1 q.2 - 2 * O2 e ψ p.2 q.1 q.2 p.1)
  · have C : ∑ p ∈ OP, ip (v M F p.1) (Pw p.1 p.2 (v M F p.1)) = ∑ p ∈ RR M M, ∑ q ∈ RR M M, F p * F q * O2 e ψ p.2 q.1 q.2 p.1 := by
      simp only [O2, pull]; refine sum_congr rfl fun p n => ?_
      --> p : Fin 6 × Fin 6;  n : p ∈ OP
      --> ⊢ … = ∑ p_1 ∈ RR M M, ∑ q ∈ RR M M, F p_1 * F q * (ip ψ) ((EE p.1 (e p_1.2) (e q.2)) ((EE p.2 (e q.1) (e p_1.1)) ψ))
      simp only [hv, map_sum (Pw _ _), map_smul, ip_ss, EE_ad, Pw_E, Equiv.swap_apply_left, EE_P (OP_n n)]
    simp only [mul_sub, sum_sub_distrib, mul_left_comm _ (3:ℝ), mul_left_comm _ (2:ℝ), ← mul_sum, ← A M h, ← B, ← C]
    --> ⊢ 0 ≤ 3 * ∑ i, (ip (v M F i)) (v M F i) - ∑ p ∈ OP, (ip (v M F p.1)) (v M F p.2) - 2 * ∑ p ∈ OP, (ip (v M F p.1)) ((Pw p.1 p.2) (v M F p.1))
    have P (i j m : Fin 6) (n : i ≠ j) (s : i.val < 3 ↔ j.val < 3) : Pw i j (v M F m) = -v M F (Equiv.swap i j m) := by
      have : Pw i j ψ = -ψ := Subtype.ext (funext (pa i j n s))
      simp [hv, Pw_E, this]
    generalize v M F = w at P
    --> w : Fin 6 → ↥DS
    --> P : ∀ (i j m : Fin 6), i ≠ j → (↑i < 3 ↔ ↑j < 3) → (Pw i j) (w m) = -w ((Equiv.swap i j) m)
    --> ⊢ 0 ≤ 3 * ∑ i, (ip (w i)) (w i) - ∑ p ∈ OP, (ip (w p.1)) (w p.2) - 2 * ∑ p ∈ OP, (ip (w p.1)) ((Pw p.1 p.2) (w p.1))
    have f (i a b c : Fin 6) (q : (i ≠ a ∧ i ≠ b ∧ i ≠ c) ∧ (a ≠ b ∧ a ≠ c ∧ b ≠ c) ∧ ∀ j ∈ [a, b, c], ∀ k ∈ [a, b, c], (j.val < 3 ↔ k.val < 3) ∧ Equiv.swap j k i = i) :=
      flip3 (w i) i a b c q.1 q.2.1 fun j k n x y => by rw [P j k i n (q.2.2 j x k y).1, (q.2.2 j x k y).2]
    --> f : ∀ (i a b c : Fin 6), ((i ≠ a ∧ i ≠ b ∧ i ≠ c) ∧ (a ≠ b ∧ a ≠ c ∧ b ≠ c) ∧ ∀ j ∈ [a, b, c], ∀ k ∈ [a, b, c], (↑j < 3 ↔ ↑k < 3) ∧ (Equiv.swap j k) i = i) → (ip (w i)) ((Pw i a) (w i)) + (ip (w i)) ((Pw i b) (w i)) + (ip (w i)) ((Pw i c) (w i)) ≤ (ip (w i)) (w i)
    have z := ip_n (w 0 + w 1 + w 2 - w 3 - w 4 - w 5)
    --> z : 0 ≤ (ip (w 0 + w 1 + w 2 - w 3 - w 4 - w 5)) (w 0 + w 1 + w 2 - w 3 - w 4 - w 5)
    simp only [map_add, map_sub, LinearMap.add_apply, LinearMap.sub_apply] at z
    simp [OP_s, Fin.sum_univ_six, P]
    linarith [f 0 3 4 5 (by decide), f 1 3 4 5 (by decide), f 2 3 4 5 (by decide), f 3 0 1 2 (by decide), f 4 0 1 2 (by decide), f 5 0 1 2 (by decide)]
  --> M : ℕ;  h : M ≤ K;  s : Finset ℕ;  F : ℕ → ℝ
  --> ⊢ 0 ≤ ∑ a ∈ s, ∑ c ∈ s, F a * F c * (5 * g1 e ψ a c - ∑ b ∈ range M, O2 e ψ a b c b)
  · simp only [Q, pull]; refine sum_nonneg fun p n => (ip_n (QQ e M p.2 (∑ a ∈ s, F a • EE p.1 (e 0) (e a) ψ))).trans_eq ?_
    --> p : Fin 6 × Fin 6;  n : p ∈ OP
    --> ⊢ (ip ((QQ e M p.2) (∑ a ∈ s, F a • (EE p.1 (e 0) (e a)) ψ))) ((QQ e M p.2) (∑ a ∈ s, F a • (EE p.1 (e 0) (e a)) ψ)) = ∑ p_1 ∈ s, ∑ q ∈ s, F p_1 * F q * (ip ψ) ((EE p.1 (e p_1) (e q)) ((QQ e M p.2) ψ))
    rw [QQ_2 o h]; /-> ⊢ (ip (∑ a ∈ s, F a • (EE p.1 (e 0) (e a)) ψ)) ((QQ e M p.2) (∑ a ∈ s, F a • (EE p.1 (e 0) (e a)) ψ)) = ∑ p_1 ∈ s, ∑ q ∈ s, F p_1 * F q * (ip ψ) ((EE p.1 (e p_1) (e q)) ((QQ e M p.2) ψ)) -/ simp only [map_sum (QQ _ _ _), map_smul, ip_ss, QQ_E (OP_n n), EE_ad, EE_m, o 0 k0 0 k0, dl, if_true, one_smul]
  --> M : ℕ;  h : M ≤ K;  N : ℕ;  k : N ≤ K
  --> ⊢ 0 ≤ 30 - ∑ b ∈ range N, 5 * g1 e ψ b b - ∑ a ∈ range M, (5 * g1 e ψ a a - ∑ b ∈ range N, O2 e ψ a b a b)
  · refine (sum_nonneg fun p (_ : p ∈ OP) => ip_n (QQ e N p.2 (QQ e M p.1 ψ))).trans_eq ?_
    --> ⊢ ∑ i ∈ OP, (ip ((QQ e N i.2) ((QQ e M i.1) ψ))) ((QQ e N i.2) ((QQ e M i.1) ψ)) = …
    rw [sum_congr rfl (g := fun p => ip ψ (QQ e M p.1 (QQ e N p.2 ψ))) fun p n => by
      --> p : Fin 6 × Fin 6;  n : p ∈ OP
      --> ⊢ (ip ((QQ e N p.2) ((QQ e M p.1) ψ))) ((QQ e N p.2) ((QQ e M p.1) ψ)) = (ip ψ) ((QQ e M p.1) ((QQ e N p.2) ψ))
      rw [QQ_2 o k, ← QQ_2 o h p.1 ψ]; congr 1; /-> ⊢ (QQ e N p.2) ((QQ e M p.1) ψ) = (QQ e M p.1) ((QQ e N p.2) ψ) -/ simp only [QQ_a M, map_sub, map_sum, QQ_E (OP_n n)]]
    --> ⊢ ∑ p ∈ OP, (ip ψ) ((QQ e M p.1) ((QQ e N p.2) ψ)) = …
    simp only [Q, QQ_a M, map_sub, map_sum]; rw [sum_sub_distrib, sum_comm]; congr 1
    --> ⊢ ∑ x ∈ OP, (ip ψ) ((QQ e N x.2) ψ) = 30 - ∑ b ∈ range N, 5 * g1 e ψ b b
    rw [OP_w]; simp only [g1, OP_1, QQ_a, map_sub, map_sum, sum_sub_distrib, nm]; rw [sum_comm]; /-> ⊢ ∑ x ∈ OP, 1 - ∑ y ∈ range N, ∑ x ∈ OP, (ip ψ) ((EE x.swap.2 (e y) (e y)) ψ) = 30 - ∑ b ∈ range N, ∑ p ∈ OP, (ip ψ) ((EE p.1 (e b) (e b)) ψ) -/ simp [show OP.card = 30 from rfl]
end
def V2 (F : Space × Space → ℝ) := ∫ y, 1 / ‖y.1 - y.2‖ * (F y * F y)
lemma V2_hi {F} (h : Dom en2 F) : HI (fun y => 1 / ‖y.1 - y.2‖ * (F y * F y)) (V2 F) := ((h.mul h).pot pot2i).hi
def ZN (c : ℕ) : ℝ := if c = 0 then 4 else 1
def nuc (N : ℕ → Space) : List (ℝ × Space) := [(4, N 0), (1, N 1), (1, N 2)]
def BH (N : ℕ → Space) (f g : NS) := 1 / 2 * BT f g - ∑ c ∈ range 3, ZN c * BV (N c) f g
def hd1 (N : ℕ → Space) (f g : Space → ℝ) (y : Space) := 1 / 2 * gg f g y - ∑ c ∈ range 3, ZN c * (1 / ‖y - N c‖ * (f y * g y))
lemma BH_hi (N) (f g : NS) : HI (hd1 N f.1 g.1) (BH N f g) := ((BT_hi f g).smul _).sub (HI.sum _ fun c _ => (BF_hi (pot_i (N c)) f g).smul _)
def DD (i : Fin 6) (k : Fin 3) (u : XX → ℝ) (x : XX) := fderiv ℝ u x (Pi.single i (ee k))
lemma DD_s {u} (h : Differentiable ℝ u) (i k x y) : pd k (fun y => u (update x i y)) y = DD i k u (update x i y) := by
  have : HasFDerivAt (fun y => u (update x i y)) _ y := (h _).hasFDerivAt.comp y (hasFDerivAt_update x y)
  --> this : HasFDerivAt (fun y => u (update x i y)) (fderiv ℝ u (update x i y) ∘SL ContinuousLinearMap.pi (Pi.single i (ContinuousLinearMap.id ℝ Space))) y
  rw [pd, this.fderiv, DD, ContinuousLinearMap.comp_apply]; congr 1; funext j; /-> j : Fin 6  ⊢ (ContinuousLinearMap.pi (Pi.single i (ContinuousLinearMap.id ℝ Space))) (ee k) j = Pi.single i (ee k) j -/ by_cases e : j = i <;> simp [e]
lemma DD_c {u} (h : ContDiff ℝ (⊤ : ℕ∞) u) (i k) : Continuous (DD i k u) := (h.continuous_fderiv (by simp)).clm_apply continuous_const
def hd6 (N : ℕ → Space) (i : Fin 6) (u v : XX → ℝ) (x : XX) := 1 / 2 * ∑ k, DD i k u x * DD i k v x - ∑ c ∈ range 3, ZN c * (1 / ‖x i - N c‖ * (u x * v x))
lemma hd6_s {u v} (h : Differentiable ℝ u) (k : Differentiable ℝ v) (N i x y) : hd6 N i u v (update x i y) = hd1 N (fun y => u (update x i y)) (fun y => v (update x i y)) y := by
  simp only [hd6, hd1, gg, DD_s h, DD_s k, update_self]
def ED (N : ℕ → Space) (u v : XX → ℝ) (x : XX) := ∑ i, hd6 N i u v x + 1 / 2 * ∑ p ∈ OP, 1 / ‖x p.1 - x p.2‖ * (u x * v x)
lemma ED_e (N u v x) : ED N u v x = ∑ i, ∑ k, DD i k u x * DD i k v x / 2 + coulomb (nuc N) x * (u x * v x) := by
  have a (i : Fin 6) : Iio i = univ.filter (· < i) := by ext; /-> ⊢ a✝ ∈ Iio i ↔ a✝ ∈ {x | x < i} -/ simp
  have b (i j : Fin 6) (h : i < j) : ‖x i - x j‖ = ‖x j - x i‖ := norm_sub_rev _ _
  simp only [ED, hd6, OP_s, coulomb, a, sum_filter]
  --> ⊢ (∑ i, (1 / 2 * ∑ k, DD i k u x * DD i k v x - ∑ c ∈ range 3, ZN c * (1 / ‖x i - N c‖ * (u x * v x))) + 1 / 2 * ∑ x_1, ∑ x_2, if x_1 = x_2 then 0 else 1 / ‖x x_1 - x x_2‖ * (u x * v x)) = … + (∑ x_1, ((∑ a, if a < x_1 then 1 / ‖x x_1 - x a‖ else 0) - (List.map (fun n => n.1 / ‖x x_1 - n.2‖) (nuc N)).sum)) * (u x * v x)
  simp [Fin.sum_univ_six, Fin.sum_univ_three, sum_range_succ, nuc, ZN, norm_sub_rev (x 0) (x 1), norm_sub_rev (x 0) (x 2), norm_sub_rev (x 1) (x 2), norm_sub_rev (x 0) (x 3), norm_sub_rev (x 1) (x 3), norm_sub_rev (x 2) (x 3), norm_sub_rev (x 0) (x 4), norm_sub_rev (x 1) (x 4), norm_sub_rev (x 2) (x 4), norm_sub_rev (x 3) (x 4), norm_sub_rev (x 0) (x 5), norm_sub_rev (x 1) (x 5), norm_sub_rev (x 2) (x 5), norm_sub_rev (x 3) (x 5), norm_sub_rev (x 4) (x 5)]; ring
abbrev Mo (N : ℕ → Space) := molecule 6 3 (nuc N)
lemma ED_en (N u) : (Mo N).energy u = ∫ x, ED N u u x + nuclearRepulsion (nuc N) * (u x * u x) := by
  unfold Particles.energy; congr 1; ext x; simp only [ED_e, kinetic, molecule, DD, ee, sq, mul_one]; /-> x : Fin 6 → Space  ⊢ ∑ x_1, ∑ x_2, (fderiv ℝ u x) (Pi.single x_1 (EuclideanSpace.single x_2 1)) * (fderiv ℝ u x) (Pi.single x_1 (EuclideanSpace.single x_2 1)) / 2 + (coulomb (nuc N) x + nuclearRepulsion (nuc N)) * (u x * u x) = ∑ i, ∑ k, (fderiv ℝ u x) (Pi.single i (EuclideanSpace.single k 1)) * (fderiv ℝ u x) (Pi.single i (EuclideanSpace.single k 1)) / 2 + coulomb (nuc N) x * (u x * u x) + … -/ ring
lemma lower {N e K} (o : ON e K) (k0 : 0 < K) {ι : Type} (s : Finset ι) (a b c d : ι → ℕ) (w : ι → ℝ) (h : ℕ → ℕ → ℝ) (κ B : ℝ)
    (h1 : ∀ f : NS, ∑ p ∈ range K, ∑ q ∈ range K, h p q * (BS (e p) f * BS (e q) f) ≤ BH N f f + κ * BS f f)
    (h2 : ∀ F, Dom en2 F → ∑ t ∈ s, w t * (C2 F (e (a t)) (e (b t)) * C2 F (e (c t)) (e (d t)) + C2 F (e (b t)) (e (a t)) * C2 F (e (d t)) (e (c t))) ≤ V2 F)
    (h3 : ∀ g O, RD K g O → B ≤ ∑ p ∈ range K, ∑ q ∈ range K, h p q * g p q + ∑ t ∈ s, w t * O (a t) (b t) (c t) (d t))
    (u) (st : (Mo N).IsState u) : B - 6 * κ + nuclearRepulsion (nuc N) ≤ (Mo N).energy u := by
  obtain ⟨sm, cs, pa, nm⟩ := st
  --> sm : ContDiff ℝ (↑⊤) u;  cs : HasCompactSupport u;  pa : (Mo N).Allowed u
  --> nm : ∫ (x : Fin 6 → Space), u x ^ 2 = 1
  have du := Dom.cs sm.continuous cs WW_c WW_pos
  --> du : Dom WW u
  have df := sm.differentiable (by simp)
  --> df : Differentiable ℝ u
  have dd (i k) := Dom.cs (DD_c sm i k) (cs.fderiv_apply ℝ _) WW_c WW_pos
  --> dd : ∀ (i : Fin 6) (k : Fin 3), Dom WW (DD i k u)
  let ψ : DS := ⟨u, du⟩
  have n1 : HI (fun x => u x * u x) 1 := ⟨(du.ww du).i, by simpa only [sq] using nm⟩
  have I1 (i) : Integrable (hd6 N i u u) := (((HI.sum univ fun k _ => (dd i k).ww (dd i k)).smul _).sub (HI.sum _ fun c _ => ((du.mul du).pot (WW_1 i (N c))).hi.smul _)).i
  have I2 (p) (n : p ∈ OP) := ((du.mul du).pot (WW_2 (OP_n n))).hi
  --> I2 : ∀ p ∈ OP, HI (fun x => 1 / ‖x p.1 - x p.2‖ * (u x * u x)) (∫ (x : Fin 6 → Space), 1 / ‖x p.1 - x p.2‖ * (u x * u x))
  have J1 (i) := (HI.sum (range K) fun p _ => HI.sum (range K) fun q _ => (ip_hi ψ (EE i (e p) (e q) ψ)).smul (h p q)).sle ((I1 i).hi.add (n1.smul κ)) i fun x => by
    --> i : Fin 6;  x : Fin (5 + 1) → Space
    --> ⊢ ∫ (y : Space), ∑ i_1 ∈ range K, ∑ i_2 ∈ range K, h i_1 i_2 * (↑ψ (update x i y) * ↑((EE i (e i_1) (e i_2)) ψ) (update x i y)) ≤ ∫ (y : Space), hd6 N i u u (update x i y) + κ * (u (update x i y) * u (update x i y))
    let f : NS := ⟨fun y => u (update x i y), sm.comp (contDiff_update _ x i), du.s1 x i, fun k => by rw [funext (DD_s df i k x)]; /-> k : Fin 3  ⊢ Dec fun x_1 => DD i k u (update x i x_1) -/ exact (dd i k).s1 x i⟩
    have (g : NS) : Am i g ψ.1 x = BS g f := (BS_hi g f).e
    rw [(HI.sum (range K) fun p _ => HI.sum (range K) fun q _ => (EE_sl i (e p) (e q) ψ ψ x).smul (h p q)).e]
    --> ⊢ ∑ i_1 ∈ range K, ∑ i_2 ∈ range K, h i_1 i_2 * (Am i (e i_1) (↑ψ) x * Am i (e i_2) (↑ψ) x) ≤ …
    simp only [hd6_s df df, this]
    --> ⊢ ∑ x ∈ range K, ∑ x_1 ∈ range K, h x x_1 * ((BS (e x)) f * (BS (e x_1)) f) ≤ ∫ (y : Space), hd1 N (fun y => u (update x i y)) (fun y => u (update x i y)) y + …
    exact (h1 f).trans ((BH_hi N f f).add ((BS_hi f f).smul κ)).e.ge
  --> J1 : ∀ (i : Fin 6), ∑ i_1 ∈ range K, ∑ i_2 ∈ range K, h i_1 i_2 * (ip ψ) ((EE i (e i_1) (e i_2)) ψ) ≤ (∫ (x : XX), hd6 N i u u x) + κ * 1
  have J2 (p) (n : p ∈ OP) := (HI.sum s fun t _ => ((ip_hi ψ (EE p.1 (e (a t)) (e (c t)) (EE p.2 (e (b t)) (e (d t)) ψ))).add (ip_hi ψ (EE p.1 (e (b t)) (e (d t)) (EE p.2 (e (a t)) (e (c t)) ψ)))).smul (w t)).sle2 (I2 p n) (OP_n n) fun x => by
    --> p : Fin 6 × Fin 6;  n : p ∈ OP;  x : Fin 6 → Space  ⊢ (long)
    have n := OP_n n
    --> n : p.1 ≠ p.2  ⊢ (long)
    have D := sl2_d ψ x n
    --> D : Dom en2 (sl2 ψ x p.1 p.2)  ⊢ (long)
    have z (y : Space × Space) : sl2 ψ (update (update x p.1 y.1) p.2 y.2) p.1 p.2 = sl2 ψ x p.1 p.2 := by ext t; /-> t : Space × Space  ⊢ sl2 ψ (update (update x p.1 y.1) p.2 y.2) p.1 p.2 t = sl2 ψ x p.1 p.2 t -/ simp only [sl2, update_comm n.symm, update_idem]
    have q (f g h k) := (C2_hi D f g).smul (C2 (sl2 ψ x p.1 p.2) h k)
    --> q : ∀ (f g h k : ↥NS), HI (fun x_1 => C2 (sl2 ψ x p.1 p.2) h k * (↑f x_1.1 * ↑g x_1.2 * sl2 ψ x p.1 p.2 x_1)) (C2 (sl2 ψ x p.1 p.2) h k * C2 (sl2 ψ x p.1 p.2) f g)
    --> ⊢ (long)
    simp only [EE_2 n, z, update_self, update_of_ne n]
    --> ⊢ ∫ (y : Space × Space), ∑ x_1 ∈ s, w x_1 * (↑ψ (update (update x p.1 y.1) p.2 y.2) * (↑(e (a x_1)) y.1 * ↑(e (b x_1)) y.2 * C2 (sl2 ψ x p.1 p.2) (e (c x_1)) (e (d x_1))) + ↑ψ (update (update x p.1 y.1) p.2 y.2) * (↑(e (b x_1)) y.1 * ↑(e (a x_1)) y.2 * C2 (sl2 ψ x p.1 p.2) (e (d x_1)) (e (c x_1)))) ≤ ∫ (y : Space × Space), 1 / ‖y.1 - y.2‖ * (u (update (update x p.1 y.1) p.2 y.2) * u (update (update x p.1 y.1) p.2 y.2))
    refine le_of_eq_of_le (HI.sum s fun t _ => (((q (e (a t)) (e (b t)) (e (c t)) (e (d t))).add (q (e (b t)) (e (a t)) (e (d t)) (e (c t)))).cg (fun y => ?_) ?_).smul (w t)).e (h2 _ D)
    --> t : ι;  x✝ : t ∈ s;  y : Space × Space
    --> ⊢ … * (↑(e (a t)) y.1 * ↑(e (b t)) y.2 * C2 (sl2 ψ x p.1 p.2) (e (c t)) (e (d t))) + … * (↑(e (b t)) y.1 * ↑(e (a t)) y.2 * C2 (sl2 ψ x p.1 p.2) (e (d t)) (e (c t))) = C2 (sl2 ψ x p.1 p.2) (e (c t)) (e (d t)) * (↑(e (a t)) y.1 * ↑(e (b t)) y.2 * sl2 ψ x p.1 p.2 y) + C2 (sl2 ψ x p.1 p.2) (e (d t)) (e (c t)) * (↑(e (b t)) y.1 * ↑(e (a t)) y.2 * sl2 ψ x p.1 p.2 y)
    · rw [sl2]; /-> ⊢ … = … * (↑(e (a t)) y.1 * ↑(e (b t)) y.2 * ↑ψ (update (update x p.1 y.1) p.2 y.2)) + … * (↑(e (b t)) y.1 * ↑(e (a t)) y.2 * ↑ψ (update (update x p.1 y.1) p.2 y.2)) -/ ring
    --> t : ι;  x✝ : t ∈ s
    --> ⊢ C2 (fun y => …) (e (a t)) (e (b t)) * C2 (fun y => …) (e (c t)) (e (d t)) + C2 (fun y => u (update (update x p.1 y.1) p.2 y.2)) (e (b t)) (e (a t)) * C2 (fun y => u (update (update x p.1 y.1) p.2 y.2)) (e (d t)) (e (c t)) = C2 (sl2 ψ x p.1 p.2) (e (c t)) (e (d t)) * C2 (sl2 ψ x p.1 p.2) (e (a t)) (e (b t)) + C2 (sl2 ψ x p.1 p.2) (e (d t)) (e (c t)) * C2 (sl2 ψ x p.1 p.2) (e (b t)) (e (a t))
    · exact congrArg₂ (· + ·) (mul_comm _ _) (mul_comm _ _)
  --> J2 : ∀ p ∈ OP, ∑ i ∈ s, w i * ((ip ψ) ((EE p.1 (e (a i)) (e (c i))) ((EE p.2 (e (b i)) (e (d i))) ψ)) + (ip ψ) ((EE p.1 (e (b i)) (e (d i))) ((EE p.2 (e (a i)) (e (c i))) ψ))) ≤ ∫ (x : Fin 6 → Space), 1 / ‖x p.1 - x p.2‖ * (u x * u x)
  have r := h3 _ _ (rd (ψ := ψ) o k0 ((ip_hi ψ ψ).e.symm.trans n1.e) pa)
  --> r : B ≤ ∑ p ∈ range K, ∑ q ∈ range K, h p q * g1 e ψ p q + ∑ t ∈ s, w t * O2 e ψ (a t) (b t) (c t) (d t)
  have S1 := sum_le_sum fun i (_ : i ∈ univ) => J1 i
  --> S1 : ∑ i, ∑ i_1 ∈ range K, ∑ i_2 ∈ range K, h i_1 i_2 * (ip ψ) ((EE i (e i_1) (e i_2)) ψ) ≤ ∑ i, ((∫ (x : XX), hd6 N i u u x) + κ * 1)
  have S2 : ∑ t ∈ s, w t * (O2 e ψ (a t) (b t) (c t) (d t) + O2 e ψ (b t) (a t) (d t) (c t)) ≤ _ := le_of_eq_of_le (by simp only [O2, ← sum_add_distrib, mul_sum]; exact sum_comm) (sum_le_sum J2)
  --> S2 : ∑ t ∈ s, w t * (O2 e ψ (a t) (b t) (c t) (d t) + O2 e ψ (b t) (a t) (d t) (c t)) ≤ ∑ i ∈ OP, ∫ (x : Fin 6 → Space), 1 / ‖x i.1 - x i.2‖ * (u x * u x)
  simp only [O2_s e ψ (b _) (a _), mul_add, sum_add_distrib] at S2
  --> S2 : ∑ x ∈ s, w x * O2 e ψ (a x) (b x) (c x) (d x) + ∑ x ∈ s, w x * O2 e ψ (a x) (b x) (c x) (d x) ≤ …
  rw [← pull, sum_add_distrib, sum_const] at S1
  --> S1 : ∑ p ∈ range K, ∑ q ∈ range K, h p q * ∑ i, (ip ψ) ((EE i (e p) (e q)) ψ) ≤ (∑ x, ∫ (x_1 : XX), hd6 N x u u x_1) + #univ • (κ * 1)
  rw [ED_en]; unfold ED
  --> ⊢ … ≤ ∫ (x : XX), ∑ i, hd6 N i u u x + 1 / 2 * ∑ p ∈ OP, 1 / ‖x p.1 - x p.2‖ * (u x * u x) + nuclearRepulsion (nuc N) * (u x * u x)
  rw [(((HI.sum univ fun i _ => (I1 i).hi).add ((HI.sum OP I2).smul _)).add (n1.smul _)).e]
  --> ⊢ … ≤ ((∑ i, ∫ (x : XX), hd6 N i u u x) + 1 / 2 * ∑ i ∈ OP, ∫ (x : Fin 6 → Space), 1 / ‖x i.1 - x i.2‖ * (u x * u x)) + nuclearRepulsion (nuc N) * 1
  simp only [g1] at r; norm_num at S1; /-> r : B ≤ ∑ p ∈ range K, ∑ q ∈ range K, h p q * ∑ i, (ip ψ) ((EE i (e p) (e q)) ψ) + …;  S1 : ∑ p ∈ range K, ∑ q ∈ range K, h p q * ∑ i, (ip ψ) ((EE i (e p) (e q)) ψ) ≤ (∑ x, ∫ (x_1 : XX), hd6 N x u u x_1) + 6 * κ -/ linarith

end
noncomputable section
open MeasureTheory Real Finset
set_option maxHeartbeats 1000000
open Function Filter Topology
lemma coul_i (N) : Pot (fun x => WW x * WW x) (coulomb (nuc N)) := by
  refine ⟨by unfold coulomb nuc; simp only [List.map, List.sum_cons, List.sum_nil]; fun_prop, ?_⟩
  --> ⊢ Integrable (fun x => coulomb (nuc N) x * (fun x => WW x * WW x) x) volume
  refine ((HI.sum univ fun i _ => (HI.sum (Iio i) fun j h => (WW_2 (mem_Iio.1 h).ne').2.hi).sub (HI.sum (range 3) fun c _ => (WW_1 i (N c)).2.hi.smul (ZN c))).cg (fun x => ?_) rfl).i
  --> x : XX
  --> ⊢ … = ∑ i, (∑ i_1 < i, (fun x => 1 / ‖x i - x i_1‖) x * (fun x => WW x * WW x) x - ∑ i_1 ∈ range 3, ZN i_1 * ((fun x => 1 / ‖x i - N i_1‖) x * (fun x => WW x * WW x) x))
  rw [coulomb, sum_mul]; refine sum_congr rfl fun i _ => ?_
  --> i : Fin 6;  x✝ : i ∈ univ
  --> ⊢ (∑ j < i, 1 / ‖x i - x j‖ - (List.map (fun n => n.1 / ‖x i - n.2‖) (nuc N)).sum) * (fun x => WW x * WW x) x = … - …
  rw [← sum_mul]; simp [nuc, ZN, sum_range_succ]; /-> ⊢ (∑ x_1 < i, ‖x i - x x_1‖⁻¹ - (4 / ‖x i - N 0‖ + (‖x i - N 1‖⁻¹ + ‖x i - N 2‖⁻¹))) * (WW x * WW x) = (∑ x_1 < i, ‖x i - x x_1‖⁻¹) * (WW x * WW x) - (4 * (‖x i - N 0‖⁻¹ * (WW x * WW x)) + ‖x i - N 1‖⁻¹ * (WW x * WW x) + ‖x i - N 2‖⁻¹ * (WW x * WW x)) -/ ring
lemma par_c {F : ℝ × XX → ℝ} {k} (p : Pot (fun x => WW x * WW x) k) (h : Dom (fun q => WW q.2 * WW q.2) F) : Continuous fun t => ∫ x, k x * F (t, x) := by
  have ⟨c, C, _, l⟩ := h
  --> c : Continuous F;  C : ℝ;  left✝ : 0 ≤ C
  --> l : ∀ (x : ℝ × XX), |F x| ≤ C * (fun q => WW q.2 * WW q.2) x
  refine continuous_of_dominated (fun t => (p.1.mul (by fun_prop)).aestronglyMeasurable) (fun t => .of_forall fun x => ?_) (p.2.norm.const_mul C) (.of_forall fun x => by fun_prop)
  --> t : ℝ;  x : XX  ⊢ ‖k x * F (t, x)‖ ≤ C * ‖k x * (fun x => WW x * WW x) x‖
  beta_reduce; rw [norm_mul, norm_mul (k x), norm_of_nonneg (mul_self_nonneg (WW x)), mul_left_comm]; gcongr; /-> ⊢ ‖F (t, x)‖ ≤ C * (WW x * WW x) -/ exact l (t, x)
lemma cutoff (N) {u} (sm : ContDiff ℝ (⊤ : ℕ∞) u) (du : Dom WW u) (dd : ∀ i k, Dom WW (DD i k u)) (pa : Pauli 3 u) {B : ℝ} (n : 0 < ∫ x, u x * u x)
    (h : ∫ x, ED N u u x < B * ∫ x, u x * u x) : ∃ v, (Mo N).IsState v ∧ (Mo N).energy v < B + nuclearRepulsion (nuc N) := by
  obtain ⟨T, ts, tc, t0, tp⟩ : ∃ T : XX → ℝ, ContDiff ℝ (⊤ : ℕ∞) T ∧ HasCompactSupport T ∧ T 0 = 1 ∧ ∀ (x : XX) (σ : Equiv.Perm (Fin 6)), T (x ∘ σ) = T x := by
    let b : ContDiffBump (0 : Space) := default
    refine ⟨fun x => ∏ i, b (x i), contDiff_prod fun i _ => b.contDiff.comp (by fun_prop), .intro (isCompact_univ_pi fun _ => b.hasCompactSupport) fun x h => ?_, prod_eq_one fun _ _ => b.one_of_mem_closedBall (by simp [b.rIn_pos.le]), fun x σ => Equiv.prod_comp σ fun i => b (x i)⟩
    --> x : XX;  h : x ∉ Set.univ.pi fun x => tsupport ↑b  ⊢ ∏ i, ↑b (x i) = 0
    obtain ⟨i, h⟩ := not_forall.1 (mt Set.mem_univ_pi.2 h)
    --> i : Fin 6;  h : x i ∉ tsupport ↑b
    exact prod_eq_zero (mem_univ i) (image_eq_zero_of_notMem_tsupport h)
  let v (t : ℝ) (x : XX) := T (sin t • x) * u x
  have vs (t) : ContDiff ℝ (⊤ : ℕ∞) (v t) := by fun_prop
  have vd (t i k x) : DD i k (v t) x = T (sin t • x) * DD i k u x + sin t * (DD i k T (sin t • x) * u x) := by
    have : HasFDerivAt (v t) _ x := ((ts.differentiable (by simp) _).hasFDerivAt.comp x ((hasFDerivAt_id x).const_smul (sin t))).mul (sm.differentiable (by simp) x).hasFDerivAt
    --> this : HasFDerivAt (v t) ((T ∘ (sin t • id)) x • fderiv ℝ u x + u x • fderiv ℝ T ((sin t • id) x) ∘SL (sin t • ContinuousLinearMap.id ℝ XX)) x
    rw [DD, this.fderiv]; simp [DD]; /-> ⊢ u x * (sin t * (fderiv ℝ T (sin t • x)) (Pi.single i (ee k))) = sin t * ((fderiv ℝ T (sin t • x)) (Pi.single i (ee k)) * u x) -/ ring
  have bb {f : XX → ℝ} (a : Continuous f) (b : HasCompactSupport f) : Bd fun q : ℝ × XX => f (sin q.1 • q.2) := (Dom.cs a b continuous_const fun _ => one_pos).comp (by fun_prop)
  have d0 : Dom (fun q : ℝ × XX => WW q.2) fun q => v q.1 q.2 := (du.comp continuous_snd).bmul (bb ts.continuous tc)
  have d1 (i k) : Dom (fun q : ℝ × XX => WW q.2) fun q => DD i k (v q.1) q.2 := by
    simp only [vd]
    --> ⊢ Dom (fun q => WW q.2) fun q => T (sin q.1 • q.2) * DD i k u q.2 + sin q.1 * (DD i k T (sin q.1 • q.2) * u q.2)
    exact (((dd i k).comp continuous_snd).bmul (bb ts.continuous tc)).add (((du.comp continuous_snd).bmul (bb (DD_c ts i k) (tc.fderiv_apply ℝ _))).bmul ⟨by fun_prop, 1, zero_le_one, by simp [abs_sin_le_one]⟩)
  have p1 : Pot (fun x => WW x * WW x) fun _ => 1 := ⟨measurable_const, by simpa using WW_i⟩
  --> p1 : Pot (fun x => WW x * WW x) fun x => 1
  have d2 := Dom.sum univ fun i _ => Dom.sum univ fun k _ => ((d1 i k).mul (d1 i k)).smul 2⁻¹
  --> d2 : Dom (fun x => WW x.2 * WW x.2) fun x => ∑ i, ∑ i_1, 2⁻¹ * (DD i i_1 (v x.1) x.2 * DD i i_1 (v x.1) x.2)
  have c0 := par_c p1 (d0.mul d0)
  --> c0 : Continuous fun t => ∫ (x : XX), 1 * (v (t, x).1 (t, x).2 * v (t, x).1 (t, x).2)
  have I (t) : HI (ED N (v t) (v t)) _ := (((d2.comp (Continuous.prodMk_right t)).pot p1).hi.add (((d0.mul d0).comp (Continuous.prodMk_right t)).pot (coul_i N)).hi).cg (fun x => by simp only [ED_e, div_eq_inv_mul, one_mul]) rfl
  --> I : ∀ (t : ℝ), HI (ED N (v t) (v t)) ((∫ (x : XX), 1 * ∑ i, ∑ i_1, 2⁻¹ * (DD i i_1 (v (t, x).1) (t, x).2 * DD i i_1 (v (t, x).1) (t, x).2)) + ∫ (x : XX), coulomb (nuc N) x * (v (t, x).1 (t, x).2 * v (t, x).1 (t, x).2))
  have c1 : Continuous fun t => ∫ x, ED N (v t) (v t) x := by simp only [(I _).e]; /-> ⊢ Continuous fun t => (∫ (x : XX), 1 * ∑ x_1, ∑ x_2, 2⁻¹ * (DD x_1 x_2 (v t) x * DD x_1 x_2 (v t) x)) + ∫ (x : XX), coulomb (nuc N) x * (v t x * v t x) -/ exact (par_c p1 d2).add (par_c (coul_i N) (d0.mul d0))
  simp only [one_mul] at c0
  --> c0 : Continuous fun t => ∫ (x : XX), v t x * v t x
  have v0 : v 0 = u := by simp [v, t0]
  rw [← v0] at n h
  --> h : ∫ (x : XX), ED N (v 0) (v 0) x < B * ∫ (x : XX), v 0 x * v 0 x;  n : 0 < ∫ (x : XX), v 0 x * v 0 x
  obtain ⟨t, ⟨a, b⟩, c⟩ := (((((c0.tendsto 0).eventually_const_lt n).and ((c1.tendsto 0).eventually_lt ((c0.tendsto 0).const_mul B) h)).filter_mono nhdsWithin_le_nhds).and (Ioo_mem_nhdsGT pi_pos)).exists
  --> t : ℝ;  c : 0 < t ∧ t < π;  a : 0 < ∫ (x : XX), v t x * v t x
  --> b : ∫ (x : XX), ED N (v t) (v t) x < B * ∫ (x : XX), v t x * v t x
  have vc : HasCompactSupport (v t) := (tc.comp_smul (sin_pos_of_mem_Ioo c).ne').mul_right
  have J := HI.mk0 rfl a.ne'
  --> J : HI (fun x => v t x * v t x) (∫ (x : XX), v t x * v t x)
  generalize (∫ x, v t x * v t x) = m at a b J
  --> m : ℝ;  a : 0 < m;  b : ∫ (x : XX), ED N (v t) (v t) x < B * m;  J : HI (fun x => v t x * v t x) m
  obtain ⟨s, p, q⟩ : ∃ s : ℝ, 0 < s ∧ s ^ 2 * m = 1 := ⟨√m⁻¹, by positivity, by rw [sq_sqrt (by positivity)]; /-> ⊢ m⁻¹ * m = 1 -/ field_simp⟩
  refine ⟨fun x => s * v t x, ⟨contDiff_const.mul (vs t), vc.mul_left, fun i j x y z => ?_, ((J.smul (s ^ 2)).cg (fun _ => by ring) q.symm).e⟩, ?_⟩
  --> i j : Fin 6;  x : i ≠ j;  y : ↑i < 3 ↔ ↑j < 3;  z : Fin 6 → Space
  --> ⊢ (fun x => s * v t x) (z ∘ ⇑(Equiv.swap i j)) = -(fun x => s * v t x) z
  · simp only [v, pa i j x y z]; rw [← tp (sin t • z) (Equiv.swap i j)]; simp only [mul_neg]; /-> ⊢ -(s * (T (sin t • z ∘ ⇑(Equiv.swap i j)) * u z)) = -(s * (T ((sin t • z) ∘ ⇑(Equiv.swap i j)) * u z)) -/ rfl
  --> ⊢ ((Mo N).energy fun x => s * v t x) < B + nuclearRepulsion (nuc N)
  · have e (i k x) : DD i k (fun x => s * v t x) x = s * DD i k (v t) x := by simp [DD, fderiv_const_mul ((vs t).differentiable (by simp) x)]
    rw [ED_en, ((((I t).i.hi.add (J.smul (nuclearRepulsion (nuc N)))).smul (s ^ 2)).cg (fun x => by simp only [ED_e, e, Fin.sum_univ_six, Fin.sum_univ_three]; ring) rfl : HI (fun x => ED N (fun x => s * v t x) (fun x => s * v t x) x + nuclearRepulsion (nuc N) * (s * v t x * (s * v t x))) _).e]
    --> ⊢ s ^ 2 * ((∫ (x : XX), ED N (v t) (v t) x) + nuclearRepulsion (nuc N) * m) < B + nuclearRepulsion (nuc N)
    linear_combination s ^ 2 * b + (B + nuclearRepulsion (nuc N)) * q
def PR (f : Fin 6 → NS) (x : XX) := ∏ i, (f i).1 (x i)
lemma PR_s (f) : ContDiff ℝ (⊤ : ℕ∞) (PR f) := contDiff_prod fun i _ => (ni (f i)).s.comp (by fun_prop)
lemma PR_f (f) : Differentiable ℝ (PR f) := (PR_s f).differentiable (by simp)
lemma pr_dom (f : Fin 6 → Space → ℝ) (h : ∀ i, Dec (f i)) (s : Finset (Fin 6)) : Dom (fun x : XX => ∏ i ∈ s, en (x i)) fun x => ∏ i ∈ s, f i (x i) := by
  induction s using Finset.induction with
  --> ⊢ Dom (fun x => ∏ i ∈ ∅, en (x i)) fun x => ∏ i ∈ ∅, f i (x i)
  | empty => exact Bd.const 1
  --> i : Fin 6;  n : i ∉ s;  k : Dom (fun x => ∏ i ∈ s, en (x i)) fun x => ∏ i ∈ s, f i (x i)
  --> ⊢ Dom (fun x => ∏ i ∈ insert i s, en (x i)) fun x => ∏ i ∈ insert i s, f i (x i)
  | insert i s n k => simp only [prod_insert n]; /-> ⊢ Dom (fun x => en (x i) * ∏ i ∈ s, en (x i)) fun x => f i (x i) * ∏ i ∈ s, f i (x i) -/ exact ((h i).comp (continuous_apply i)).mul k
lemma PR_d (f i k x) : DD i k (PR f) x = pd k (f i).1 (x i) * ∏ m ∈ univ.erase i, (f m).1 (x m) := by
  have := DD_s (PR_f f) i k x (x i)
  --> this : pd k (fun y => PR f (update x i y)) (x i) = DD i k (PR f) (update x i (x i))
  rw [update_eq_self] at this
  --> this : pd k (fun y => PR f (update x i y)) (x i) = DD i k (PR f) x
  rw [← this]; simp only [PR, pr_up fun i => (f i).1, pd]; rw [fderiv_mul_const ((ni _).df _)]; /-> ⊢ ((∏ m ∈ univ.erase i, ↑(f m) (x m)) • fderiv ℝ (↑(f i)) (x i)) (ee k) = (fderiv ℝ (↑(f i)) (x i)) (ee k) * ∏ m ∈ univ.erase i, ↑(f m) (x m) -/ simp [mul_comm]
lemma PR_dd (f i k) : Dom WW (DD i k (PR f)) := by
  rw [funext (PR_d f i k)]
  --> ⊢ Dom WW fun x => pd k (↑(f i)) (x i) * ∏ m ∈ univ.erase i, ↑(f m) (x m)
  exact ((((ni (f i)).p k).comp (continuous_apply i)).mul (pr_dom _ (fun m => (ni (f m)).d) (univ.erase i))).mono 1 zero_le_one fun x => by rw [one_mul, WW, ← mul_prod_erase _ _ (mem_univ i)]
def E4 (k : Space → ℝ) (f g h l : NS) := ∫ x : Space × Space, k (x.1 - x.2) * ((f.1 x.1 * g.1 x.1) * (h.1 x.2 * l.1 x.2))
lemma E4_hi {k} (p : Pot en k) (f g h l : NS) : HI (fun x : Space × Space => k (x.1 - x.2) * ((f.1 x.1 * g.1 x.1) * (h.1 x.2 * l.1 x.2))) (E4 k f g h l) :=
  Integrable.hi (((((ni f).d.t2 (ni h).d).mul ((ni g).d.t2 (ni l).d)).pot (pot2 p)).hi.cg (fun _ => by ring) rfl).i
abbrev I6 := Fin 6 → ℕ
def KS (I J : I6) := ∏ m, dl (I m) (J m)
def KH (h : ℕ → ℕ → ℝ) (v : ℕ → ℕ → ℕ → ℕ → ℝ) (I J : I6) := ∑ i, h (I i) (J i) * (∏ m, if m = i then 1 else dl (I m) (J m)) +
  1 / 2 * ∑ i, ∑ j, if i = j then 0 else v (I i) (J i) (I j) (J j) * ∏ m, if m = i ∨ m = j then 1 else dl (I m) (J m)
def p3 (s k : ℕ) := (s / 2 + (1 + s % 2) * k) % 3
def p6 (s k : ℕ) := if k < 3 then p3 (s % 6) k else 3 + p3 (s / 6) k
def PM (s : Fin 36) (k : Fin 6) : Fin 6 := Fin.ofNat 6 (p6 s k)
def sg6 (s : ℕ) : ℤ := if (s + s / 6) % 2 = 0 then 1 else -1
def m3 (s t : ℕ) := 2 * p3 s (t / 2) + (s + t) % 2
def m6 (s t : Fin 36) : Fin 36 := Fin.ofNat 36 (m3 (s % 6) (t % 6) + 6 * m3 (s / 6) (t / 6))
lemma m6_p : ∀ s t, (∀ k, PM (m6 s t) k = PM s (PM t k)) ∧ sg6 (m6 s t) = sg6 s * sg6 t ∧ sg6 t * sg6 t = 1 := by decide +kernel
lemma m6_b (t) : Bijective (m6 · t) := Finite.surjective_iff_bijective.1 ((by decide +kernel : ∀ t u, ∃ s, m6 s t = u) t)
lemma PM_b : ∀ s, Bijective (PM s) := by decide +kernel
lemma PM_v : ∀ s k, (PM s k).val = p6 s k ∧ (p6 s k < 3 ↔ k.val < 3) := by decide +kernel
def AS (F : I6 → ℝ) (I : I6) := ∑ s : Fin 36, (sg6 s : ℝ) * F (I ∘ PM s)
lemma AS_p (F : I6 → ℝ) (I) (t : Fin 36) : AS (fun J => F (J ∘ PM t)) I = sg6 t * AS F I := by
  rw [AS.eq_1 F, ← (m6_b t).sum_comp, mul_sum]; refine sum_congr rfl fun s _ => ?_
  --> s : Fin 36;  x✝ : s ∈ univ
  --> ⊢ ↑(sg6 ↑s) * (fun J => F (J ∘ PM t)) (I ∘ PM s) = ↑(sg6 ↑t) * (↑(sg6 ↑(m6 s t)) * F (I ∘ PM (m6 s t)))
  obtain ⟨a, b, c⟩ := m6_p s t
  --> a : ∀ (k : Fin 6), PM (m6 s t) k = PM s (PM t k);  b : sg6 ↑(m6 s t) = sg6 ↑s * sg6 ↑t
  --> c : sg6 ↑t * sg6 ↑t = 1
  rw [← mul_assoc, ← Int.cast_mul, b, mul_left_comm, c, mul_one]; /-> ⊢ ↑(sg6 ↑s) * (fun J => F (J ∘ PM t)) (I ∘ PM s) = ↑(sg6 ↑s) * F (I ∘ PM (m6 s t)) -/ simp only [comp_def, a]
lemma AS_2 (K : I6 → I6 → ℝ) (h : ∀ (σ : Equiv.Perm (Fin 6)) I J, K (I ∘ σ) (J ∘ σ) = K I J) (I J) : AS (fun I => AS (K I) J) I = 36 * AS (K I) J := by
  rw [AS, sum_congr rfl (g := fun _ => AS (K I) J) fun s _ => by rw [← AS_p]; congr 1; ext J; exact h (.ofBijective _ (PM_b s)) I J]; /-> ⊢ ∑ x, AS (K I) J = 36 * AS (K I) J -/ simp
lemma upper {N e K} (o : ON e K) (h v) (hh : ∀ p < K, ∀ q < K, h p q = BH N (e p) (e q))
    (hv : ∀ p < K, ∀ q < K, ∀ r < K, ∀ s < K, v p q r s = E4 (fun x => 1 / ‖x‖) (e p) (e q) (e r) (e s)) (n) (c : ℕ → ℝ) (I : ℕ → I6) (hI : ∀ d < n, ∀ k, I d k < K) {B : ℝ}
    (a : 0 < ∑ d ∈ range n, c d * ∑ f ∈ range n, c f * AS (KS (I d)) (I f))
    (b : ∑ d ∈ range n, c d * ∑ f ∈ range n, c f * AS (KH h v (I d)) (I f) < B * ∑ d ∈ range n, c d * ∑ f ∈ range n, c f * AS (KS (I d)) (I f)) :
    ∃ v, (Mo N).IsState v ∧ (Mo N).energy v < B + nuclearRepulsion (nuc N) := by
  let S := range n ×ˢ (univ : Finset (Fin 36))
  let w (t : ℕ × Fin 36) := c t.1 * sg6 t.2
  let J (t : ℕ × Fin 36) := I t.1 ∘ PM t.2
  have hJ (t) (p : t ∈ S) (k) : J t k < K := hI _ (mem_range.1 (mem_product.1 p).1) _
  let P (I : I6) := PR fun k => e (I k)
  let u (x : XX) := ∑ t ∈ S, w t * P (J t) x
  have ud (i k x) : DD i k u x = ∑ t ∈ S, w t * DD i k (P (J t)) x := by
    have : HasFDerivAt u _ x := HasFDerivAt.fun_sum fun t _ => (PR_f _ x).hasFDerivAt.const_mul (w t)
    --> this : HasFDerivAt u (∑ i ∈ S, w i • fderiv ℝ (PR fun k => e (J i k)) x) x
    rw [DD, this.fderiv]; /-> ⊢ (∑ i ∈ S, w i • fderiv ℝ (PR fun k => e (J i k)) x) (Pi.single i (ee k)) = ∑ t ∈ S, w t * DD i k (P (J t)) x -/ simp [DD, P]
  have red (K : I6 → I6 → ℝ) (h : ∀ (σ : Equiv.Perm (Fin 6)) I J, K (I ∘ σ) (J ∘ σ) = K I J) : ∑ t ∈ S, ∑ r ∈ S, w t * w r * K (J t) (J r) = 36 * ∑ d ∈ range n, c d * ∑ f ∈ range n, c f * AS (K (I d)) (I f) := by
    simp only [mul_sum, mul_left_comm (36:ℝ), ← AS_2 K h, S, sum_product]
    --> ⊢ ∑ x ∈ range n, ∑ y, ∑ x_1 ∈ range n, ∑ y_1, w (x, y) * w (x_1, y_1) * K (J (x, y)) (J (x_1, y_1)) = ∑ x ∈ range n, ∑ x_1 ∈ range n, c x * (c x_1 * AS (fun I_1 => AS (K I_1) (I x_1)) (I x))
    refine sum_congr rfl fun d _ => sum_comm.trans ?_
    --> d : ℕ;  x✝ : d ∈ range n
    --> ⊢ ∑ y ∈ range n, ∑ x, ∑ y_1, w (d, x) * w (y, y_1) * K (J (d, x)) (J (y, y_1)) = ∑ x ∈ range n, c d * (c x * AS (fun I_1 => AS (K I_1) (I x)) (I d))
    simp only [AS, mul_sum, w, J]; congr! 3; /-> a✝² : x✝² ∈ range n;  x✝¹ : Fin 36;  a✝¹ : x✝¹ ∈ univ;  x✝ : Fin 36;  a✝ : x✝ ∈ univ  ⊢ c d * ↑(sg6 ↑x✝¹) * (c x✝² * ↑(sg6 ↑x✝)) * K (I d ∘ PM x✝¹) (I x✝² ∘ PM x✝) = c d * (c x✝² * (↑(sg6 ↑x✝¹) * (↑(sg6 ↑x✝) * K (I d ∘ PM x✝¹) (I x✝² ∘ PM x✝)))) -/ ring
  have ov (t) (p : t ∈ S) (r) (q : r ∈ S) (m) := (BS_hi (e (J t m)) (e (J r m))).cg (fun _ => rfl) (o _ (hJ t p m) _ (hJ r q m)).symm
  --> ov : ∀ t ∈ S, ∀ r ∈ S, ∀ (m : Fin 6), HI (fun x => ↑(e (J t m)) x * ↑(e (J r m)) x) (dl (J t m) (J r m))
  have ss (f g : _ → ℝ) : (∑ t ∈ S, w t * f t) * (∑ t ∈ S, w t * g t) = ∑ t ∈ S, ∑ r ∈ S, w t * w r * (f t * g r) := by rw [sum_mul_sum]; congr! 2; /-> x✝¹ : ℕ × Fin 36;  a✝¹ : x✝¹ ∈ S;  x✝ : ℕ × Fin 36;  a✝ : x✝ ∈ S  ⊢ w x✝¹ * f x✝¹ * (w x✝ * g x✝) = w x✝¹ * w x✝ * (f x✝¹ * g x✝) -/ ring
  have A : HI (fun x => u x * u x) _ := (HI.sum S fun t p => HI.sum S fun r q => (HI.pi (ov t p r q)).smul (w t * w r)).cg (fun x => by simp only [u, ss, P, PR, prod_mul_distrib])
    (red KS fun σ I J => Equiv.prod_comp σ fun m => dl (I m) (J m)).symm
  --> A : HI (fun x => u x * u x) (36 * ∑ d ∈ range n, c d * ∑ f ∈ range n, c f * AS (KS (I d)) (I f))
  have E (t) (p : t ∈ S) (r) (q : r ∈ S) : HI (ED N (P (J t)) (P (J r))) (KH h v (J t) (J r)) := by
    refine HI.add (HI.sum _ fun i _ => ?_) (((HI.sum OP fun z m => HI.pi2 (ov t p r q) (OP_n m) (k := fun x => 1 / ‖x.1 - x.2‖) (E4_hi ker_i.1 _ _ _ _)).cg (fun x => ?_) ?_).smul _)
    --> i : Fin 6;  x✝ : i ∈ univ
    --> ⊢ HI (hd6 N i (P (J t)) (P (J r))) (h (J t i) (J r i) * ∏ m, if m = i then 1 else dl (J t m) (J r m))
    · refine (HI.pi1 (ov t p r q) i (BH_hi N (e (J t i)) (e (J r i)))).cg (fun x => ?_) (by rw [hh _ (hJ t p _) _ (hJ r q _)])
      --> x : Fin 6 → Space
      --> ⊢ hd6 N i (P (J t)) (P (J r)) x = hd1 N (↑(e (J t i))) (↑(e (J r i))) (x i) * ∏ m ∈ univ.erase i, ↑(e (J t m)) (x m) * ↑(e (J r m)) (x m)
      simp only [hd6, hd1, gg, P, PR_d, PR, ← mul_prod_erase _ _ (mem_univ i), prod_mul_distrib, Fin.sum_univ_three, sum_range_succ, sum_range_zero]; ring
    --> x : Fin 6 → Space
    --> ⊢ ∑ p ∈ OP, 1 / ‖x p.1 - x p.2‖ * (P (J t) x * P (J r) x) = ∑ i ∈ OP, 1 / ‖(x i.1, x i.2).1 - (x i.1, x i.2).2‖ * ∏ i, ↑(e (J t i)) (x i) * ↑(e (J r i)) (x i)
    · simp only [P, PR, prod_mul_distrib]
    --> ⊢ (∑ i, ∑ j, if i = j then 0 else v (J t i) (J r i) (J t j) (J r j) * ∏ m, if m = i ∨ m = j then 1 else dl (J t m) (J r m)) = ∑ i ∈ OP, E4 (fun x => 1 / ‖x‖) (e (J t i.1)) (e (J r i.1)) (e (J t i.2)) (e (J r i.2)) * ∏ m, if m = i.1 ∨ m = i.2 then 1 else dl (J t m) (J r m)
    · simp only [OP_s, hv _ (hJ t p _) _ (hJ r q _) _ (hJ t p _) _ (hJ r q _)]
  have H : HI (ED N u u) _ := (HI.sum S fun t p => HI.sum S fun r q => (E t p r q).smul (w t * w r)).cg (fun x => by
      --> x : XX  ⊢ ED N u u x = ∑ i ∈ S, ∑ i_1 ∈ S, w i * w i_1 * ED N (P (J i)) (P (J i_1)) x
      simp only [ED_e, ud, div_eq_inv_mul]; simp only [u, ss, mul_add, sum_add_distrib, pull, mul_left_comm (w _ * w _) (coulomb _ _), mul_left_comm (w _ * w _) (2⁻¹ : ℝ)]; /-> ⊢ ∑ x_1, ∑ x_2, 2⁻¹ * ∑ t ∈ S, ∑ r ∈ S, w t * w r * (DD x_1 x_2 (P (J t)) x * DD x_1 x_2 (P (J r)) x) + coulomb (nuc N) x * ∑ t ∈ S, ∑ r ∈ S, w t * w r * (P (J t) x * P (J r) x) = ∑ x_1, ∑ x_2, ∑ x_3 ∈ S, ∑ x_4 ∈ S, 2⁻¹ * (w x_3 * w x_4 * (DD x_1 x_2 (P (J x_3)) x * DD x_1 x_2 (P (J x_4)) x)) + ∑ x_1 ∈ S, ∑ x_2 ∈ S, coulomb (nuc N) x * (w x_1 * w x_2 * (P (J x_1) x * P (J x_2) x)) -/ simp only [mul_sum])
    (red (KH h v) fun σ I J => by
      --> hI : ∀ d < n, ∀ (k : Fin 6), I✝ d k < K
      --> a : 0 < ∑ d ∈ range n, c d * ∑ f ∈ range n, c f * AS (KS (I✝ d)) (I✝ f)
      --> b : ∑ d ∈ range n, c d * ∑ f ∈ range n, c f * AS (KH h v (I✝ d)) (I✝ f) < B * ∑ d ∈ range n, c d * ∑ f ∈ range n, c f * AS (KS (I✝ d)) (I✝ f)
      --> hJ : ∀ t ∈ S, ∀ (k : Fin 6), J✝ t k < K
      --> ud : ∀ (i : Fin 6) (k : Fin 3) (x : XX), DD i k u x = ∑ t ∈ S, w t * DD i k (P (J✝ t)) x
      --> red : ∀ (K : I6 → I6 → ℝ), … → ∑ t ∈ S, ∑ r ∈ S, w t * w r * K (J✝ t) (J✝ r) = 36 * ∑ d ∈ range n, c d * ∑ f ∈ range n, c f * AS (K (I✝ d)) (I✝ f)
      --> ov : ∀ t ∈ S, ∀ r ∈ S, ∀ (m : Fin 6), HI (fun x => ↑(e (J✝ t m)) x * ↑(e (J✝ r m)) x) (dl (J✝ t m) (J✝ r m))
      --> A : HI (fun x => u x * u x) (36 * ∑ d ∈ range n, c d * ∑ f ∈ range n, c f * AS (KS (I✝ d)) (I✝ f))
      --> E : ∀ t ∈ S, ∀ r ∈ S, HI (ED N (P (J✝ t)) (P (J✝ r))) (KH h v (J✝ t) (J✝ r));  σ : Equiv.Perm (Fin 6)
      --> I J : Fin 6 → ℕ  ⊢ KH h v (I ∘ ⇑σ) (J ∘ ⇑σ) = KH h v I J
      unfold KH; congr 1
      --> ⊢ (∑ i, h ((I ∘ ⇑σ) i) ((J ∘ ⇑σ) i) * ∏ m, if m = i then 1 else dl ((I ∘ ⇑σ) m) ((J ∘ ⇑σ) m)) = ∑ i, h (I i) (J i) * ∏ m, if m = i then 1 else dl (I m) (J m)
      · refine Fintype.sum_equiv σ _ _ fun i => ?_
        --> i : Fin 6
        --> ⊢ (h ((I ∘ ⇑σ) i) ((J ∘ ⇑σ) i) * …) = h (I (σ i)) (J (σ i)) * ∏ m, if m = σ i then 1 else dl (I m) (J m)
        congr 1; /-> ⊢ (∏ m, if m = i then 1 else dl ((I ∘ ⇑σ) m) ((J ∘ ⇑σ) m)) = ∏ m, if m = σ i then 1 else dl (I m) (J m) -/ exact Fintype.prod_equiv σ _ _ (by simp)
      --> ⊢ (1 / 2 * ∑ i, ∑ j, if i = j then 0 else v ((I ∘ ⇑σ) i) ((J ∘ ⇑σ) i) ((I ∘ ⇑σ) j) ((J ∘ ⇑σ) j) * ∏ m, if m = i ∨ m = j then 1 else dl ((I ∘ ⇑σ) m) ((J ∘ ⇑σ) m)) = 1 / 2 * ∑ i, ∑ j, if i = j then 0 else v (I i) (J i) (I j) (J j) * ∏ m, if m = i ∨ m = j then 1 else dl (I m) (J m)
      · congr 1; refine Fintype.sum_equiv σ _ _ fun i => Fintype.sum_equiv σ _ _ fun j => if_congr (by simp) rfl ?_
        --> i j : Fin 6
        --> ⊢ (… * …) = v (I (σ i)) (J (σ i)) (I (σ j)) (J (σ j)) * ∏ m, if m = σ i ∨ m = σ j then 1 else dl (I m) (J m)
        congr 1; exact Fintype.prod_equiv σ _ _ (by simp)).symm
  --> H : HI (ED N u u) (36 * ∑ d ∈ range n, c d * ∑ f ∈ range n, c f * AS (KH h v (I d)) (I f))
  refine cutoff N (u := u) (ContDiff.sum fun t _ => contDiff_const.mul (PR_s _)) (Dom.sum _ fun t _ => (pr_dom _ (fun m => (ni _).d) univ).smul _)
    (fun i k => by rw [funext (ud i k)]; exact Dom.sum _ fun t _ => (PR_dd _ i k).smul _) (fun i j p q x => ?_) (by rw [A.e]; linarith) (by rw [A.e, H.e]; /-> ⊢ 36 * ∑ d ∈ range n, c d * ∑ f ∈ range n, c f * AS (KH h v (I d)) (I f) < B * (36 * ∑ d ∈ range n, c d * ∑ f ∈ range n, c f * AS (KS (I d)) (I f)) -/ linarith)
  --> i j : Fin 6;  p : i ≠ j;  q : ↑i < 3 ↔ ↑j < 3;  x : Fin 6 → Space  ⊢ u (x ∘ ⇑(Equiv.swap i j)) = -u x
  obtain ⟨t, t1, t2⟩ := (by decide +kernel : ∀ i j : Fin 6, i ≠ j → (i.val < 3 ↔ j.val < 3) → ∃ t : Fin 36, sg6 t = -1 ∧ ∀ k, PM t k = Equiv.swap i j k) i j p q
  --> t : Fin 36;  t1 : sg6 ↑t = -1;  t2 : ∀ (k : Fin 6), PM t k = (Equiv.swap i j) k
  have ue (x) : u x = ∑ d ∈ range n, c d * AS (P · x) (I d) := by simp only [u, S, sum_product, AS, mul_sum, w, J, mul_assoc]
  have pe (I) : P I (x ∘ Equiv.swap i j) = P (I ∘ PM t) x := Fintype.prod_equiv (Equiv.swap i j) _ _ (by simp [t2])
  simp only [ue, pe, AS_p (P · x), t1]; /-> ⊢ ∑ x_1 ∈ range n, c x_1 * (↑(-1) * AS (fun x_2 => P x_2 x) (I x_1)) = -∑ d ∈ range n, c d * AS (fun x_1 => P x_1 x) (I d) -/ simp
lemma mis_z (I J : I6) (p : Fin 6 → Prop) [DecidablePred p] (h : (univ.filter p).card < ∑ m, if I m = J m then 0 else 1) : (∏ m, if p m then 1 else dl (I m) (J m)) = 0 := by
  rw [card_filter] at h
  --> h : (∑ i, if p i then 1 else 0) < ∑ m, if I m = J m then 0 else 1
  obtain ⟨m, _, h⟩ := exists_lt_of_sum_lt h
  --> m : Fin 6;  left✝ : m ∈ univ;  h : (if p m then 1 else 0) < if I m = J m then 0 else 1
  refine prod_eq_zero (mem_univ m) ?_; unfold dl; /-> ⊢ (if p m then 1 else if I m = J m then 1 else 0) = 0 -/ grind
lemma KH_z (h v) (I J : I6) (l : 2 < ∑ m, if I m = J m then 0 else 1) : KH h v I J = 0 := by
  have a (i) := mis_z I J (· = i) (lt_of_le_of_lt (by revert i; decide) l)
  --> a : ∀ (i : Fin 6), (∏ m, if m = i then 1 else dl (I m) (J m)) = 0
  have b (i j) := mis_z I J (fun m => m = i ∨ m = j) (lt_of_le_of_lt (by revert i j; decide) l)
  --> b : ∀ (i j : Fin 6), (∏ m, if m = i ∨ m = j then 1 else dl (I m) (J m)) = 0
  simp only [KH, a, b]; /-> ⊢ (∑ x, h (I x) (J x) * 0 + 1 / 2 * ∑ x, ∑ x_1, if x = x_1 then 0 else v (I x) (J x) (I x_1) (J x_1) * 0) = 0 -/ simp
lemma mis_e (I J : I6) (p : Fin 6 → Prop) [DecidablePred p] (x : ℝ) : x * (∏ m, if p m then 1 else dl (I m) (J m)) = if (∑ m, if p m then 0 else if I m = J m then 0 else 1) = 0 then x else 0 := by
  split_ifs with h <;> rw [sum_eq_zero_iff] at h
  --> h : ∀ i ∈ univ, (if p i then 0 else if I i = J i then 0 else 1) = 0
  --> ⊢ (x * ∏ m, if p m then 1 else dl (I m) (J m)) = x
  · rw [prod_eq_one fun m k => by have := h m k; unfold dl; grind, mul_one]
  --> h : ¬∀ i ∈ univ, (if p i then 0 else if I i = J i then 0 else 1) = 0
  --> ⊢ (x * ∏ m, if p m then 1 else dl (I m) (J m)) = 0
  · push Not at h; obtain ⟨m, k, h⟩ := h; /-> m : Fin 6;  k : m ∈ univ;  h : (if p m then 0 else if I m = J m then 0 else 1) ≠ 0 -/ rw [prod_eq_zero k (by unfold dl; grind), mul_zero]
lemma KS_e (I J : I6) : KS I J = if (∑ m, if I m = J m then 0 else 1) = 0 then 1 else 0 := by simpa only [KS, one_mul, if_false] using mis_e I J (fun _ => False) 1

end
noncomputable section
open MeasureTheory Real Finset
set_option maxHeartbeats 1000000
def pt (c : ℕ → ℝ) : Space := !₂[(c 0 + c 1) / √2, (c 0 - c 1) / √2, c 2]
lemma s3 {α} [AddCommMonoid α] (f : ℕ → α) : ∑ k ∈ range 3, f k = f 0 + f 1 + f 2 := by simp [sum_range_succ]
lemma pt_d (a b) : ‖pt a - pt b‖ ^ 2 = ∑ k ∈ range 3, (a k - b k) ^ 2 := by
  simp [nsq, pt, s3]; field_simp; simp; /-> ⊢ (a 0 + a 1 - (b 0 + b 1)) ^ 2 + (a 0 - a 1 - (b 0 - b 1)) ^ 2 = 2 * ((a 0 - b 0) ^ 2 + (a 1 - b 1) ^ 2) -/ ring
lemma pt_m (a b A B) : mid a b (pt A) (pt B) = pt fun k => a / (a + b) * A k + b / (a + b) * B k := by
  ext i; /-> i : Fin 3  ⊢ (mid a b (pt A) (pt B)).ofLp i = (pt fun k => a / (a + b) * A k + b / (a + b) * B k).ofLp i -/ fin_cases i <;> simp [mid, pt] <;> ring
lemma pt_s (x : Space) : ∃ c, x = pt c := ⟨fun k => if k = 0 then (x 0 + x 1) / √2 else if k = 1 then (x 0 - x 1) / √2 else x 2, by
  --> ⊢ x = pt fun k => if k = 0 then (x.ofLp 0 + x.ofLp 1) / √2 else if k = 1 then (x.ofLp 0 - x.ofLp 1) / √2 else x.ofLp 2
  ext i; /-> i : Fin 3  ⊢ x.ofLp i = (pt …).ofLp i -/ fin_cases i <;> simp [pt] <;> field_simp <;> simp <;> ring⟩
lemma sc {n} {f g : ℕ → ℝ} (h : ∀ i < n, f i = g i) : ∑ i ∈ range n, f i = ∑ i ∈ range n, g i := sum_congr rfl fun i p => h i (mem_range.1 p)
lemma scut {m n} {f : ℕ → ℝ} (l : m ≤ n) (h : ∀ i < n, m ≤ i → f i = 0) : ∑ i ∈ range n, f i = ∑ i ∈ range m, f i :=
  (sum_subset (range_mono l) fun i a b => h i (by grind) (by grind)).symm
lemma sdl {n a} (h : a < n) (f : ℕ → ℝ) : ∑ b ∈ range n, dl a b * f b = f a := by simp [dl, h]
def LC (n : ℕ) (b : ℕ → NS) (x : ℕ → ℝ) : NS := ∑ a ∈ range n, x a • b a
def QF (n : ℕ) (A : ℕ → ℕ → ℝ) (x y : ℕ → ℝ) := ∑ a ∈ range n, x a * ∑ b ∈ range n, A a b * y b
def MV (K : ℕ) (c : ℕ → ℝ) (X : ℕ → ℕ → ℝ) (a : ℕ) := ∑ p ∈ range K, c p * X p a
lemma QF_e (n A x y) : QF n A x y = ∑ a ∈ range n, ∑ b ∈ range n, x a * y b * A a b := by simp only [QF, mul_sum]; congr! 2; /-> a✝¹ : x✝¹ ∈ range n;  a✝ : x✝ ∈ range n  ⊢ x x✝¹ * (A x✝¹ x✝ * y x✝) = x x✝¹ * y x✝ * A x✝¹ x✝ -/ ring
lemma LC_l (B : Bil) (n b x f) : B (LC n b x) f = ∑ a ∈ range n, x a * B (b a) f := by simp [LC]
lemma LC_r (B : Bil) (n b x f) : B f (LC n b x) = ∑ a ∈ range n, B f (b a) * x a := by simp [LC, mul_comm]
lemma LC_q (B : Bil) {n b A} (h : ∀ i < n, ∀ j < n, B (b i) (b j) = A i j) (x y) : B (LC n b x) (LC n b y) = QF n A x y := by
  rw [LC_l]; /-> ⊢ ∑ a ∈ range n, x a * (B (b a)) (LC n b y) = QF n A x y -/ exact sc fun i p => by rw [LC_r]; congr 1; /-> i : ℕ;  p : i < n  ⊢ ∑ a ∈ range n, (B (b i)) (b a) * y a = ∑ b ∈ range n, A i b * y b -/ exact sc fun j q => by rw [h i p j q]
lemma LC_LC (n b K c) (X : ℕ → ℕ → ℝ) : LC n b (MV K c X) = LC K (fun p => LC n b (X p)) c := by
  simp only [LC, MV, sum_smul, smul_sum, mul_smul]; /-> ⊢ ∑ a ∈ range n, ∑ x ∈ range K, c x • X x a • b a = ∑ a ∈ range K, ∑ x ∈ range n, c a • X a x • b x -/ exact sum_comm
lemma MV_d (n K c X) (f : ℕ → ℝ) : ∑ a ∈ range n, MV K c X a * f a = ∑ p ∈ range K, c p * ∑ a ∈ range n, X p a * f a := by
  simp only [MV, sum_mul, mul_sum, mul_assoc]; exact sum_comm
lemma MV_r (n K c X) (f : ℕ → ℝ) : ∑ a ∈ range n, f a * MV K c X a = ∑ p ∈ range K, (∑ a ∈ range n, f a * X p a) * c p := by
  simpa only [mul_comm] using MV_d n K c X f
lemma QF_r (n A K c x Y) : QF n A x (MV K c Y) = ∑ q ∈ range K, QF n A x (Y q) * c q := by
  simp only [QF, MV_r]; simp only [mul_sum (range K), sum_mul (range n) _ (c _), mul_assoc]; /-> ⊢ ∑ x_1 ∈ range n, ∑ i ∈ range K, x x_1 * ∑ x ∈ range n, A x_1 x * (Y i x * c i) = ∑ x_1 ∈ range K, ∑ x_2 ∈ range n, x x_2 * ∑ x ∈ range n, A x_2 x * (Y x_1 x * c x_1) -/ exact sum_comm
lemma QF_MV (n A K c X Y) : QF n A (MV K c X) (MV K c Y) = QF K (fun p q => QF n A (X p) (Y q)) c c := by
  rw [QF, MV_d]; /-> ⊢ ∑ p ∈ range K, c p * ∑ a ∈ range n, X p a * ∑ b ∈ range n, A a b * MV K c Y b = … -/ exact sc fun p _ => congrArg _ (QF_r n A K c (X p) Y)
lemma QF_add (n) (A B : ℕ → ℕ → ℝ) (x y) : QF n (fun a b => A a b + B a b) x y = QF n A x y + QF n B x y := by simp only [QF_e, mul_add, sum_add_distrib]
lemma QF_sub (n) (A B : ℕ → ℕ → ℝ) (x y) : QF n (fun a b => A a b - B a b) x y = QF n A x y - QF n B x y := by simp only [QF_e, mul_sub, sum_sub_distrib]
lemma QF_mul (n) (t : ℝ) (A : ℕ → ℕ → ℝ) (x y) : QF n (fun a b => t * A a b) x y = t * QF n A x y := by simp only [QF_e, mul_sum, mul_left_comm]
lemma QF_dg (n) (d : ℕ → ℝ) (x) : QF n (fun a b => if a = b then d a else 0) x x = ∑ a ∈ range n, d a * x a ^ 2 := sc fun a h => by simp [h]; /-> ⊢ x a * (d a * x a) = d a * x a ^ 2 -/ ring
lemma QF_gr (n K) (U : ℕ → ℕ → ℝ) (x) : QF n (fun a b => ∑ k ∈ range K, U a k * U b k) x x = ∑ k ∈ range K, (∑ a ∈ range n, x a * U a k) ^ 2 := by
  rw [QF_e, pull]; simp only [sq, sum_mul_sum]; congr! 3; /-> a✝² : x✝² ∈ range K;  a✝¹ : x✝¹ ∈ range n;  a✝ : x✝ ∈ range n  ⊢ x x✝¹ * x x✝ * (U x✝¹ x✝² * U x✝ x✝²) = x x✝¹ * U x✝¹ x✝² * (x x✝ * U x✝ x✝²) -/ ring
lemma QF_c {n A B} (h : ∀ a < n, ∀ b < n, A a b = B a b) (x y) : QF n A x y = QF n B x y := by
  simp only [QF_e]; exact sc fun a p => sc fun b q => by rw [h a p b q]
lemma psd_q {n A} (h : Numerics.psd n A) (x) : 0 ≤ QF n A x x := by simpa only [QF, mul_sum, mul_assoc] using h x
lemma QF_tri {n} {A B : ℕ → ℕ → ℝ} (h : ∀ a < n, ∀ b ≤ a, A a b = B a b ∧ B b a = B a b) (x) : QF n (fun i j => if i < j then 0 else (if i = j then 1 else 2) * A i j) x x = QF n B x x := by
  have T (A) : 2 * QF n A x x = QF n (fun a b => A a b + A b a) x x := by rw [QF_add, two_mul]; congr 1; simp only [QF_e]; rw [sum_comm]; congr! 2; /-> a✝¹ : x✝¹ ∈ range n;  a✝ : x✝ ∈ range n  ⊢ x x✝ * x x✝¹ * A x✝ x✝¹ = x x✝¹ * x x✝ * A x✝ x✝¹ -/ ring
  apply mul_left_cancel₀ two_ne_zero; rw [T, T]; refine QF_c (fun a p b q => ?_) _ _
  --> a : ℕ;  p : a < n;  b : ℕ;  q : b < n
  --> ⊢ ((if a < b then 0 else (if a = b then 1 else 2) * A a b) + if b < a then 0 else (if b = a then 1 else 2) * A b a) = B a b + B b a
  have := h a p b; have := h b q a; /-> this✝ : b ≤ a → A a b = B a b ∧ B b a = B a b;  this : a ≤ b → A b a = B b a ∧ B a b = B b a -/ grind
lemma ndot (n : ℕ) (u v : ℕ → ℕ) (s t : ℝ) : s * t * (((∑ k ∈ range n, u k * v k) + n * 32768 * 32768 : ℕ) - ((32768 * (∑ k ∈ range n, u k + ∑ k ∈ range n, v k) : ℕ) : ℝ)) = ∑ k ∈ range n, (s * (u k - 32768)) * (t * (v k - 32768)) := by
  induction n with
  --> ⊢ s * t * (↑(∑ k ∈ range 0, u k * v k + 0 * 32768 * 32768) - ↑(32768 * (∑ k ∈ range 0, u k + ∑ k ∈ range 0, v k))) = ∑ k ∈ range 0, …
  | zero => simp
  --> h : s * t * (↑(∑ k ∈ range n, u k * v k + n * 32768 * 32768) - ↑(32768 * (∑ k ∈ range n, u k + ∑ k ∈ range n, v k))) = ∑ k ∈ range n, s * (↑(u k) - 32768) * (t * (↑(v k) - 32768))
  --> ⊢ s * t * (↑(∑ k ∈ range (n + 1), u k * v k + (n + 1) * 32768 * 32768) - ↑(32768 * (∑ k ∈ range (n + 1), u k + ∑ k ∈ range (n + 1), v k))) = ∑ k ∈ range (n + 1), …
  | succ n h => simp only [sum_range_succ, ← h]; push_cast; /-> ⊢ s * t * (∑ x ∈ range n, ↑(u x) * ↑(v x) + ↑(u n) * ↑(v n) + (↑n + 1) * 32768 * 32768 - 32768 * (∑ x ∈ range n, ↑(u x) + ↑(u n) + (∑ x ∈ range n, ↑(v x) + ↑(v n)))) = s * t * (∑ x ∈ range n, ↑(u x) * ↑(v x) + ↑n * 32768 * 32768 - 32768 * (∑ x ∈ range n, ↑(u x) + ∑ x ∈ range n, ↑(v x))) + s * (↑(u n) - 32768) * (t * (↑(v n) - 32768)) -/ ring
lemma fiber (m n N : ℕ) (ix : ℕ → ℕ → ℕ) (w : ℕ → ℕ → ℝ) (F : ℕ → ℝ) (h : ∀ a < m, ∀ b < n, ix a b < N) :
    ∑ k ∈ range N, (∑ a ∈ range m, ∑ b ∈ range n, if ix a b = k then w a b else 0) * F k = ∑ a ∈ range m, ∑ b ∈ range n, w a b * F (ix a b) := by
  simp only [sum_mul]; rw [sum_comm]; /-> ⊢ ∑ y ∈ range m, ∑ x ∈ range N, ∑ i ∈ range n, (if ix y i = x then w y i else 0) * F x = … -/ exact sc fun a p => sum_comm.trans (sc fun b q => by simp [h a p b q])
def cnt (m n : ℕ) (ix : ℕ → ℕ → ℕ) (k : ℕ) : ℕ := ∑ a ∈ range m, ∑ b ∈ range n, if ix a b = k then 1 else 0
lemma fiber1 {m n N : ℕ} {ix : ℕ → ℕ → ℕ} {f : ℕ → ℕ → ℝ} (F : ℕ → ℝ) (h : ∀ a < m, ∀ b < n, ix a b < N ∧ f a b = F (ix a b)) :
    ∑ a ∈ range m, ∑ b ∈ range n, f a b = ∑ k ∈ range N, cnt m n ix k * F k := by
  simp only [cnt, Nat.cast_sum, Nat.cast_ite, Nat.cast_one, Nat.cast_zero]
  --> ⊢ ∑ a ∈ range m, ∑ b ∈ range n, f a b = ∑ x ∈ range N, (∑ x_1 ∈ range m, ∑ x_2 ∈ range n, if ix x_1 x_2 = x then 1 else 0) * F x
  rw [fiber _ _ _ _ _ _ fun a p b q => (h a p b q).1]; /-> ⊢ ∑ a ∈ range m, ∑ b ∈ range n, f a b = ∑ a ∈ range m, ∑ b ∈ range n, 1 * F (ix a b) -/ exact sc fun a p => sc fun b q => by rw [one_mul, (h a p b q).2]
lemma sblk (m n : ℕ) (f : ℕ → ℝ) : ∑ i ∈ range (m * n), f i = ∑ k ∈ range n, ∑ t ∈ range m, f (m * k + t) := by
  induction n with
  | zero => simp
  | succ n h => rw [mul_add, mul_one, sum_range_add, h, sum_range_succ]

structure Bas where
  (n K ng : ℕ) (al : ℕ → ℝ) (ce sg chi C0 C Lc : ℕ → ℕ → ℝ) (pm xr : ℕ → ℕ → ℕ) (lab : ℕ → ℕ)
namespace Bas
variable (B : Bas)
def b (a : ℕ) := G (B.al a) (pt (B.ce a))
def dd (a b : ℕ) := ∑ k ∈ range 3, (B.ce a k - B.ce b k) ^ 2
def S (a b : ℕ) := Sg (B.al a) (B.al b) (B.dd a b)
def md (a b k : ℕ) := B.al a / (B.al a + B.al b) * B.ce a k + B.al b / (B.al a + B.al b) * B.ce b k
def I (K : ℝ → ℝ → ℝ) (a b c d : ℕ) := B.S a b * B.S c d * K ((B.al a + B.al b) * (B.al c + B.al d) / (B.al a + B.al b + (B.al c + B.al d))) (∑ k ∈ range 3, (B.md a b k - B.md c d k) ^ 2)
def e (p : ℕ) := LC B.n B.b (B.C p)
def Sy (h : ℕ) (v : ℕ → ℝ) := ∀ g < B.ng, ∀ a < B.n, v (B.pm g a) = B.chi h g * v a
def Hf (K) (p q a b : ℕ) := QF B.n (B.I K a b) (B.C p) (B.C q)
structure Ok : Prop where
  ap : ∀ a < B.n, 0 < B.al a
  lb : ∀ p < B.K, B.lab p < B.ng
  sy : ∀ g < B.ng, ∀ a < B.n, B.pm g a < B.n ∧ B.pm g (B.pm g a) = a ∧ B.al (B.pm g a) = B.al a ∧ (∀ k < 3, B.ce (B.pm g a) k = B.sg g k * B.ce a k) ∧ ∀ p < B.K, B.C0 p (B.pm g a) = B.chi (B.lab p) g * B.C0 p a
  s2 : ∀ g < B.ng, ∀ k < 3, B.sg g k * B.sg g k = 1
  gr : ∀ h < B.ng, ∀ k < B.ng, B.xr h k < B.ng ∧ (∀ g < B.ng, B.chi (B.xr h k) g = B.chi h g * B.chi k g ∧ B.chi h g * B.chi h g = 1) ∧ (h = k ∨ ∑ g ∈ range B.ng, B.chi h g * B.chi k g = 0)
  lp : ∀ i < B.K, 0 < B.Lc i i
  lc : ∀ i j, B.Lc i j = if j < i then (QF B.n B.S (B.C0 i) (B.C0 j) - ∑ k ∈ range j, B.Lc i k * B.Lc j k) / B.Lc j j else if i = j then √(QF B.n B.S (B.C0 i) (B.C0 i) - ∑ k ∈ range j, B.Lc i k * B.Lc i k) else 0
  cc : ∀ p a, B.C p a = (B.C0 p a - ∑ j ∈ range p, B.Lc p j * B.C j a) / B.Lc p p
lemma dd_s (a b) : B.dd a b = B.dd b a := sc fun _ _ => by ring
lemma I_s (K a b c d) : B.I K a b c d = B.I K a b d c := by
  simp only [I, S, Sg, B.dd_s c, md, add_comm (B.al c) (B.al d), mul_comm (B.al c), add_comm (_ * B.ce c _) (_ * B.ce d _)]
lemma I_w (K a b c d) : B.I K a b c d = B.I K c d a b := by
  unfold I; rw [mul_comm (B.S _ _)]; congr 2; ring; /-> ⊢ ∑ k ∈ range 3, (B.md a b k - B.md c d k) ^ 2 = ∑ k ∈ range 3, (B.md c d k - B.md a b k) ^ 2 -/ exact sc fun _ _ => by ring
lemma Hf_s (K p q a b) : B.Hf K p q a b = B.Hf K p q b a := QF_c (fun c _ d _ => by rw [I_w, I_s, I_w]) _ _
variable {B} (o : B.Ok)
include o
lemma Ok.bs (x y) : BS (LC B.n B.b x) (LC B.n B.b y) = QF B.n B.S x y := LC_q BS (fun i p j q => by rw [b, b, G_S (o.ap i p) (o.ap j q), pt_d]; rfl) x y
lemma Ok.bt (x y) : BT (LC B.n B.b x) (LC B.n B.b y) = QF B.n (fun a b => Tg (B.al a) (B.al b) (B.dd a b)) x y := LC_q BT (fun i p j q => by rw [b, b, G_T (o.ap i p) (o.ap j q), pt_d]; rfl) x y
lemma Ok.bv (c x y) : BV (pt c) (LC B.n B.b x) (LC B.n B.b y) = QF B.n (fun a b => B.S a b * Ki (B.al a + B.al b) (∑ k ∈ range 3, (B.md a b k - c k) ^ 2)) x y := LC_q _ (fun i p j q => by rw [b, b, G_V (o.ap i p) (o.ap j q), pt_m, pt_d, pt_d]; rfl) x y
lemma Ok.br (c x y) : BR (pt c) (LC B.n B.b x) (LC B.n B.b y) = QF B.n (fun a b => B.S a b * Kr (B.al a + B.al b) (∑ k ∈ range 3, (B.md a b k - c k) ^ 2)) x y := LC_q _ (fun i p j q => by rw [b, b, G_R (o.ap i p) (o.ap j q), pt_m, pt_d, pt_d]; rfl) x y
lemma Ok.er (p f) : BS f (B.e p) = (BS f (LC B.n B.b (B.C0 p)) - ∑ j ∈ range p, BS f (B.e j) * B.Lc p j) / B.Lc p p := by
  simp only [e, LC_r, ← MV_r, ← sum_sub_distrib, sum_div]; /-> ⊢ ∑ a ∈ range B.n, (BS f) (B.b a) * B.C p a = ∑ i ∈ range B.n, ((BS f) (B.b i) * B.C0 p i - (BS f) (B.b i) * MV p (B.Lc p) B.C i) / B.Lc p p -/ exact sc fun a _ => by rw [o.cc, MV]; /-> a : ℕ;  x✝ : a < B.n  ⊢ (BS f) (B.b a) * ((B.C0 p a - ∑ j ∈ range p, B.Lc p j * B.C j a) / B.Lc p p) = ((BS f) (B.b a) * B.C0 p a - (BS f) (B.b a) * ∑ p_1 ∈ range p, B.Lc p p_1 * B.C p_1 a) / B.Lc p p -/ ring
lemma Ok.l1 (j) : ∀ i < B.K, j ≤ i → BS (LC B.n B.b (B.C0 i)) (B.e j) = B.Lc i j := by
  induction j using Nat.strong_induction_on with | _ j ih =>
  --> ih : ∀ m < j, ∀ i < B.K, m ≤ i → (BS (LC B.n B.b (B.C0 i))) (B.e m) = B.Lc i m
  intro i p q
  --> i : ℕ;  p : i < B.K;  q : j ≤ i
  rw [o.er, o.bs, sc fun k h => by rw [ih k h i p (by omega)]]
  --> ⊢ (QF B.n B.S (B.C0 i) (B.C0 j) - ∑ i_1 ∈ range j, B.Lc i i_1 * B.Lc j i_1) / B.Lc j j = B.Lc i j
  rcases q.lt_or_eq with q | rfl
  --> q : j < i
  · rw [o.lc i j, if_pos q]
  --> p : j < B.K;  q : j ≤ j
  --> ⊢ (QF B.n B.S (B.C0 j) (B.C0 j) - ∑ i ∈ range j, B.Lc j i * B.Lc j i) / B.Lc j j = B.Lc j j
  · rw [o.lc j j]; /-> ⊢ (… / if j < j then (QF B.n B.S (B.C0 j) (B.C0 j) - ∑ k ∈ range j, B.Lc j k * B.Lc j k) / B.Lc j j else if j = j then √(QF B.n B.S (B.C0 j) (B.C0 j) - ∑ k ∈ range j, B.Lc j k * B.Lc j k) else 0) = if j < j then (QF B.n B.S (B.C0 j) (B.C0 j) - ∑ k ∈ range j, B.Lc j k * B.Lc j k) / B.Lc j j else if j = j then √(QF B.n B.S (B.C0 j) (B.C0 j) - ∑ k ∈ range j, B.Lc j k * B.Lc j k) else 0 -/ simp [div_sqrt]
lemma Ok.on : ON B.e B.K := by
  suffices ∀ m ≤ B.K, ON B.e m from this _ le_rfl
  --> ⊢ ∀ m ≤ B.K, ON B.e m
  intro m; induction m with
  --> ⊢ 0 ≤ B.K → ON B.e 0
  | zero => simp [ON]
  | succ m ih =>
    --> m : ℕ;  ih : m ≤ B.K → ON B.e m  ⊢ m + 1 ≤ B.K → ON B.e (m + 1)
    intro h; have ih := ih (by omega)
    --> h : m + 1 ≤ B.K;  ih : ON B.e m
    have A (a) (p : a < m) : BS (B.e a) (B.e m) = 0 := by
      rw [o.er, BS_s, o.l1 a m h p.le, sc fun j q => by rw [ih a p j q], sdl p]; /-> ⊢ (B.Lc m a - B.Lc m a) / B.Lc m m = 0 -/ simp
    have D : BS (B.e m) (B.e m) = 1 := by
      rw [o.er, BS_s, o.l1 m m h le_rfl, sc fun j q => by rw [BS_s, A j q]]; /-> ⊢ (B.Lc m m - ∑ i ∈ range m, 0 * B.Lc m i) / B.Lc m m = 1 -/ simp [(o.lp m h).ne']
    intro a p b q
    --> a : ℕ;  p : a < m + 1;  b : ℕ;  q : b < m + 1  ⊢ (BS (B.e a)) (B.e b) = dl a b
    rcases Nat.lt_succ_iff_lt_or_eq.1 p with p | p <;> rcases Nat.lt_succ_iff_lt_or_eq.1 q with q | q
    --> p : a < m;  q : b < m
    · exact ih a p b q
    --> p : a < m;  q : b = m
    · simp [q, A a p, dl, p.ne]
    --> p : a = m;  q : b < m
    · rw [BS_s]; /-> ⊢ (BS (B.e b)) (B.e a) = dl a b -/ simp [p, A b q, dl, q.ne']
    --> p : a = m;  q : b = m
    · simp [p, q, D, dl]
lemma Ok.sup {m k} (h : ∀ p < m, ∀ a < B.n, a < k ∨ B.C0 p a = 0) (p) : p < m → ∀ a < B.n, k ≤ a → B.C p a = 0 := by
  induction p using Nat.strong_induction_on with | _ p ih =>
  --> ih : ∀ m_1 < p, m_1 < m → ∀ a < B.n, k ≤ a → B.C m_1 a = 0
  intro q a x y
  --> q : p < m;  a : ℕ;  x : a < B.n;  y : k ≤ a
  rw [o.cc, (h p q a x).resolve_left (by omega), sc fun j r => by rw [ih j r (by omega) a x y]]; /-> ⊢ (0 - ∑ i ∈ range p, B.Lc p i * 0) / B.Lc p p = 0 -/ simp
lemma Ok.qs {g} (l : g < B.ng) {A A' x y h k} (s : ∀ a < B.n, ∀ b < B.n, A (B.pm g a) (B.pm g b) = A' a b) (u : B.Sy h x) (v : B.Sy k y) : QF B.n A x y = B.chi h g * B.chi k g * QF B.n A' x y := by
  have R (f : ℕ → ℝ) : ∑ a ∈ range B.n, f a = ∑ a ∈ range B.n, f (B.pm g a) := by
    refine sum_nbij' (B.pm g) (B.pm g) ?_ ?_ ?_ ?_ ?_ <;> intro a p <;> have := o.sy g l a (mem_range.1 p) <;> simp [this.1, this.2.1]
  simp only [QF_e, mul_sum]; rw [R]; refine sc fun a p => ?_
  --> a : ℕ;  p : a < B.n
  --> ⊢ ∑ b ∈ range B.n, x (B.pm g a) * y b * A (B.pm g a) b = ∑ i ∈ range B.n, B.chi h g * B.chi k g * (x a * y i * A' a i)
  rw [R]; /-> ⊢ ∑ a_1 ∈ range B.n, x (B.pm g a) * y (B.pm g a_1) * A (B.pm g a) (B.pm g a_1) = … -/ exact sc fun b q => by rw [s a p b q, u g l a p, v g l b q]; /-> b : ℕ;  q : b < B.n  ⊢ B.chi h g * x a * (B.chi k g * y b) * A' a b = B.chi h g * B.chi k g * (x a * y b * A' a b) -/ ring
lemma Ok.ss {g} (l : g < B.ng) (a) (p : a < B.n) (b) (q : b < B.n) : B.S (B.pm g a) (B.pm g b) = B.S a b := by
  obtain ⟨_, _, x, y, _⟩ := o.sy g l a p; obtain ⟨_, _, u, v, _⟩ := o.sy g l b q
  --> left✝³ : B.pm g a < B.n;  left✝² : B.pm g (B.pm g a) = a;  x : B.al (B.pm g a) = B.al a
  --> y : ∀ k < 3, B.ce (B.pm g a) k = B.sg g k * B.ce a k
  --> right✝¹ : ∀ p < B.K, B.C0 p (B.pm g a) = B.chi (B.lab p) g * B.C0 p a;  left✝¹ : B.pm g b < B.n
  --> left✝ : B.pm g (B.pm g b) = b;  u : B.al (B.pm g b) = B.al b
  --> v : ∀ k < 3, B.ce (B.pm g b) k = B.sg g k * B.ce b k
  --> right✝ : ∀ p < B.K, B.C0 p (B.pm g b) = B.chi (B.lab p) g * B.C0 p b
  rw [S, S, x, u]; congr 1; /-> ⊢ B.dd (B.pm g a) (B.pm g b) = B.dd a b -/ exact sc fun k h => by rw [y k h, v k h]; /-> k : ℕ;  h : k < 3  ⊢ (B.sg g k * B.ce a k - B.sg g k * B.ce b k) ^ 2 = (B.ce a k - B.ce b k) ^ 2 -/ linear_combination (B.ce a k - B.ce b k) ^ 2 * o.s2 g l k h
lemma Ok.z {h k} (p : h < B.ng) (q : k < B.ng) (n : h ≠ k) {x : ℝ} (e : ∀ g < B.ng, x = B.chi h g * B.chi k g * x) : x = 0 := by
  have := sc e
  --> this : ∑ i ∈ range B.ng, x = ∑ i ∈ range B.ng, B.chi h i * B.chi k i * x
  rw [← sum_mul, (o.gr h p k q).2.2.resolve_left n] at this; simp at this; /-> this : B.ng = 0 ∨ x = 0 -/ exact this.resolve_left (by omega)
lemma Ok.cs (p) : p < B.K → B.Sy (B.lab p) (B.C p) := by
  induction p using Nat.strong_induction_on with | _ p ih =>
  --> ih : ∀ m < p, m < B.K → B.Sy (B.lab m) (B.C m)
  intro h g l a x
  --> h : p < B.K;  g : ℕ;  l : g < B.ng;  a : ℕ;  x : a < B.n
  --> ⊢ B.C p (B.pm g a) = B.chi (B.lab p) g * B.C p a
  have s0 : B.Sy (B.lab p) (B.C0 p) := fun g l a x => (o.sy g l a x).2.2.2.2 p h
  rw [o.cc, o.cc p a, s0 g l a x, ← mul_div_assoc, mul_sub, mul_sum]; congr 2; refine sc fun j q => ?_
  --> j : ℕ;  q : j < p  ⊢ B.Lc p j * B.C j (B.pm g a) = B.chi (B.lab p) g * (B.Lc p j * B.C j a)
  by_cases n : B.lab p = B.lab j
  --> n : B.lab p = B.lab j
  · rw [ih j q (by omega) g l a x, n]; /-> ⊢ B.Lc p j * (B.chi (B.lab j) g * B.C j a) = B.chi (B.lab j) g * (B.Lc p j * B.C j a) -/ ring
  --> n : ¬B.lab p = B.lab j
  · rw [← o.l1 j p h q.le, e, o.bs, o.z (o.lb p h) (o.lb j (by omega)) n fun g l => o.qs l (o.ss l) s0 (ih j q (by omega))]; /-> ⊢ 0 * B.C j (B.pm g a) = B.chi (B.lab p) g * (0 * B.C j a) -/ simp
lemma Ok.hs (K) {g p q} (l : g < B.ng) (x : p < B.K) (y : q < B.K) (a) (u : a < B.n) (b) (v : b < B.n) : B.Hf K p q (B.pm g a) (B.pm g b) = B.chi (B.lab p) g * B.chi (B.lab q) g * B.Hf K p q a b := by
  refine o.qs l (fun c w d z => ?_) (o.cs p x) (o.cs q y)
  --> c : ℕ;  w : c < B.n;  d : ℕ;  z : d < B.n
  --> ⊢ B.I K (B.pm g a) (B.pm g b) (B.pm g c) (B.pm g d) = B.I K a b c d
  have A (a h) := (o.sy g l a h).2.2.1; have C (a h) := (o.sy g l a h).2.2.2.1
  --> A : ∀ a < B.n, B.al (B.pm g a) = B.al a
  --> C : ∀ a < B.n, ∀ k < 3, B.ce (B.pm g a) k = B.sg g k * B.ce a k
  simp only [I, o.ss l a u b v, o.ss l c w d z, A a u, A b v, A c w, A d z]; congr 2; refine sc fun k h => ?_
  --> k : ℕ;  h : k < 3
  --> ⊢ (B.md (B.pm g a) (B.pm g b) k - B.md (B.pm g c) (B.pm g d) k) ^ 2 = (B.md a b k - B.md c d k) ^ 2
  rw [← one_mul ((B.md a b k - _) ^ 2), ← o.s2 g l k h]; simp only [md, A a u, A b v, A c w, A d z, C a u k h, C b v k h, C c w k h, C d z k h]; /-> ⊢ (B.al a / (B.al a + B.al b) * (B.sg g k * B.ce a k) + B.al b / (B.al a + B.al b) * (B.sg g k * B.ce b k) - (B.al c / (B.al c + B.al d) * (B.sg g k * B.ce c k) + B.al d / (B.al c + B.al d) * (B.sg g k * B.ce d k))) ^ 2 = B.sg g k * B.sg g k * (B.al a / (B.al a + B.al b) * B.ce a k + B.al b / (B.al a + B.al b) * B.ce b k - (B.al c / (B.al c + B.al d) * B.ce c k + B.al d / (B.al c + B.al d) * B.ce d k)) ^ 2 -/ ring
lemma Ok.e4 {k K} (h : Ker k K) (r s p q) : E4 k (B.e r) (B.e s) (B.e p) (B.e q) = QF B.n (B.Hf K p q) (B.C r) (B.C s) := by
  have P (a) (h : a ∈ range B.n) := o.ap a (mem_range.1 h)
  --> P : ∀ a ∈ range B.n, 0 < B.al a
  have E (p q x) : (B.e p).1 x * (B.e q).1 x = ∑ a ∈ range B.n, ∑ b ∈ range B.n, B.C p a * B.C q b * (ga (B.al a) (pt (B.ce a)) x * ga (B.al b) (pt (B.ce b)) x) := by
    simp only [e, LC, Submodule.coe_sum, Finset.sum_apply, sum_mul_sum]; /-> ⊢ ∑ i ∈ range B.n, ∑ j ∈ range B.n, ↑(B.C p i • B.b i) x * ↑(B.C q j • B.b j) x = … -/ exact sc fun a u => sc fun c v => by simp [b, G_e (o.ap a u), G_e (o.ap c v)]; /-> a : ℕ;  u : a < B.n;  c : ℕ;  v : c < B.n  ⊢ B.C p a * ga (B.al a) (pt (B.ce a)) x * (B.C q c * ga (B.al c) (pt (B.ce c)) x) = B.C p a * B.C q c * (ga (B.al a) (pt (B.ce a)) x * ga (B.al c) (pt (B.ce c)) x) -/ ring
  refine ((HI.sum _ fun a u => HI.sum _ fun b v => (HI.sum _ fun c w => HI.sum _ fun d z => (h.four (add_pos (P a u) (P b v)) (add_pos (P c w) (P d z)) (pt (B.ce a)) (pt (B.ce b)) (pt (B.ce c)) (pt (B.ce d))).smul (B.C p c * B.C q d)).smul (B.C r a * B.C s b)).cg (fun x => ?_) ?_).e
  --> x : Space × Space
  --> ⊢ k (x.1 - x.2) * (↑(B.e r) x.1 * ↑(B.e s) x.1 * (↑(B.e p) x.2 * ↑(B.e q) x.2)) = ∑ i ∈ range B.n, ∑ i_1 ∈ range B.n, B.C r i * B.C s i_1 * ∑ i_2 ∈ range B.n, ∑ i_3 ∈ range B.n, B.C p i_2 * B.C q i_3 * (k (x.1 - x.2) * (ga (B.al i) (pt (B.ce i)) x.1 * ga (B.al i_1) (pt (B.ce i_1)) x.1 * (ga (B.al i_2) (pt (B.ce i_2)) x.2 * ga (B.al i_3) (pt (B.ce i_3)) x.2)))
  · rw [E, E]; simp only [sum_mul]; simp only [mul_sum]; exact sc fun _ _ => sc fun _ _ => sc fun _ _ => sc fun _ _ => by ring
  · simp only [QF_e, Hf, pt_m, pt_d]; rfl
lemma Ok.ez {k K} (h : Ker k K) {r s p q} (a : r < B.K) (b : s < B.K) (c : p < B.K) (d : q < B.K) (n : B.xr (B.lab r) (B.lab s) ≠ B.xr (B.lab p) (B.lab q)) :
    E4 k (B.e r) (B.e s) (B.e p) (B.e q) = 0 ∧ E4 k (B.e r) (B.e p) (B.e s) (B.e q) = 0 ∧ E4 k (B.e r) (B.e q) (B.e s) (B.e p) = 0 := by
  have x := o.gr _ (o.lb r a) _ (o.lb s b); have y := o.gr _ (o.lb p c) _ (o.lb q d)
  --> x : B.xr (B.lab r) (B.lab s) < B.ng ∧ (∀ g < B.ng, B.chi (B.xr (B.lab r) (B.lab s)) g = B.chi (B.lab r) g * B.chi (B.lab s) g ∧ B.chi (B.lab r) g * B.chi (B.lab r) g = 1) ∧ (B.lab r = B.lab s ∨ ∑ g ∈ range B.ng, B.chi (B.lab r) g * B.chi (B.lab s) g = 0)
  --> y : B.xr (B.lab p) (B.lab q) < B.ng ∧ (∀ g < B.ng, B.chi (B.xr (B.lab p) (B.lab q)) g = B.chi (B.lab p) g * B.chi (B.lab q) g ∧ B.chi (B.lab p) g * B.chi (B.lab p) g = 1) ∧ (B.lab p = B.lab q ∨ ∑ g ∈ range B.ng, B.chi (B.lab p) g * B.chi (B.lab q) g = 0)
  refine ⟨?_, ?_, ?_⟩ <;> refine o.z x.1 y.1 n fun g l => ?_ <;> rw [o.e4 h, (x.2.1 g l).1, (y.2.1 g l).1] <;>
    refine (o.qs l (o.hs K l ‹_› ‹_›) (o.cs _ ‹_›) (o.cs _ ‹_›)).trans ?_ <;> rw [QF_mul] <;> ring
omit o in
lemma QF_cut {n m k A x y} (a : m ≤ n) (b : k ≤ n) (u : ∀ a < n, m ≤ a → x a = 0) (v : ∀ a < n, k ≤ a → y a = 0) : QF n A x y = ∑ a ∈ range m, ∑ b ∈ range k, x a * y b * A a b := by
  rw [QF_e, scut a fun i p q => by simp [u i p q]]; /-> ⊢ ∑ i ∈ range m, ∑ b ∈ range n, x i * y b * A i b = ∑ a ∈ range m, ∑ b ∈ range k, x a * y b * A a b -/ exact sc fun _ _ => scut b fun i p q => by simp [v i p q]
lemma Ok.orb {k K} (h : Ker k K) {r s p q} (a : r < B.K) (b : s < B.K) (c : p < B.K) (d : q < B.K) (n : B.xr (B.lab r) (B.lab s) = B.xr (B.lab p) (B.lab q))
    {na nb nk} {rp gp : ℕ → ℕ → ℕ} {ra rb : ℕ → ℕ} (l1 : na ≤ B.n) (l2 : nb ≤ B.n) (u : ∀ a < B.n, na ≤ a → B.C r a = 0) (v : ∀ a < B.n, nb ≤ a → B.C s a = 0)
    (w : ∀ a < na, ∀ b < nb, rp a b < 2 * nk ∧ gp a b < B.ng ∧ B.pm (gp a b) a = (if rp a b % 2 = 0 then ra (rp a b / 2) else rb (rp a b / 2)) ∧ B.pm (gp a b) b = (if rp a b % 2 = 0 then rb (rp a b / 2) else ra (rp a b / 2))) :
    E4 k (B.e r) (B.e s) (B.e p) (B.e q) = ∑ j ∈ range nk, (cnt na nb rp (2 * j) * (B.C r (ra j) * B.C s (rb j)) + cnt na nb rp (2 * j + 1) * (B.C r (rb j) * B.C s (ra j))) * B.Hf K p q (ra j) (rb j) := by
  rw [o.e4 h, QF_cut l1 l2 u v, fiber1 (ix := rp) (N := 2 * nk) (fun j => (fun a b => B.C r a * B.C s b * B.Hf K p q a b) (if j % 2 = 0 then ra (j / 2) else rb (j / 2)) (if j % 2 = 0 then rb (j / 2) else ra (j / 2))), sblk]
  --> ⊢ ∑ k ∈ range nk, ∑ t ∈ range 2, ↑(cnt na nb rp (2 * k + t)) * (fun a b => B.C r a * B.C s b * B.Hf K p q a b) (if (2 * k + t) % 2 = 0 then ra ((2 * k + t) / 2) else rb ((2 * k + t) / 2)) (if (2 * k + t) % 2 = 0 then rb ((2 * k + t) / 2) else ra ((2 * k + t) / 2)) = …
  · exact sc fun j _ => by simp [sum_range_succ, show (2 * j + 1) / 2 = j by omega, B.Hf_s K p q (rb j)]; /-> j : ℕ;  x✝ : j < nk  ⊢ ↑(cnt na nb rp (2 * j)) * (B.C r (ra j) * B.C s (rb j) * B.Hf K p q (ra j) (rb j)) + ↑(cnt na nb rp (2 * j + 1)) * (B.C r (rb j) * B.C s (ra j) * B.Hf K p q (ra j) (rb j)) = … -/ ring
  --> ⊢ ∀ a < na, ∀ b < nb, rp a b < 2 * nk ∧ B.C r a * B.C s b * B.Hf K p q a b = (fun a b => B.C r a * B.C s b * B.Hf K p q a b) (if rp a b % 2 = 0 then ra (rp a b / 2) else rb (rp a b / 2)) (if rp a b % 2 = 0 then rb (rp a b / 2) else ra (rp a b / 2))
  intro i x j y
  --> i : ℕ;  x : i < na;  j : ℕ;  y : j < nb
  --> ⊢ rp i j < 2 * nk ∧ B.C r i * B.C s j * B.Hf K p q i j = … (if rp i j % 2 = 0 then ra (rp i j / 2) else rb (rp i j / 2)) (if rp i j % 2 = 0 then rb (rp i j / 2) else ra (rp i j / 2))
  obtain ⟨w1, l, w3, w4⟩ := w i x j y
  --> w1 : rp i j < 2 * nk;  l : gp i j < B.ng
  --> w3 : B.pm (gp i j) i = if rp i j % 2 = 0 then ra (rp i j / 2) else rb (rp i j / 2)
  --> w4 : B.pm (gp i j) j = if rp i j % 2 = 0 then rb (rp i j / 2) else ra (rp i j / 2)
  refine ⟨w1, ?_⟩; beta_reduce
  --> ⊢ B.C r i * B.C s j * B.Hf K p q i j = B.C r … * B.C s … * B.Hf K p q (if rp i j % 2 = 0 then ra (rp i j / 2) else rb (rp i j / 2)) (if rp i j % 2 = 0 then rb (rp i j / 2) else ra (rp i j / 2))
  have X := o.gr _ (o.lb r a) _ (o.lb s b); have Y := o.gr _ (o.lb p c) _ (o.lb q d)
  --> X : B.xr (B.lab r) (B.lab s) < B.ng ∧ (∀ g < B.ng, B.chi (B.xr (B.lab r) (B.lab s)) g = B.chi (B.lab r) g * B.chi (B.lab s) g ∧ B.chi (B.lab r) g * B.chi (B.lab r) g = 1) ∧ (B.lab r = B.lab s ∨ ∑ g ∈ range B.ng, B.chi (B.lab r) g * B.chi (B.lab s) g = 0)
  --> Y : B.xr (B.lab p) (B.lab q) < B.ng ∧ (∀ g < B.ng, B.chi (B.xr (B.lab p) (B.lab q)) g = B.chi (B.lab p) g * B.chi (B.lab q) g ∧ B.chi (B.lab p) g * B.chi (B.lab p) g = 1) ∧ (B.lab p = B.lab q ∨ ∑ g ∈ range B.ng, B.chi (B.lab p) g * B.chi (B.lab q) g = 0)
  have Z := ((o.gr _ X.1 _ X.1).2.1 _ l).2
  --> Z : B.chi (B.xr (B.lab r) (B.lab s)) (gp i j) * B.chi (B.xr (B.lab r) (B.lab s)) (gp i j) = 1
  nth_rw 1 [n] at Z; rw [(X.2.1 _ l).1, (Y.2.1 _ l).1] at Z
  --> Z : B.chi (B.lab p) (gp i j) * B.chi (B.lab q) (gp i j) * (B.chi (B.lab r) (gp i j) * B.chi (B.lab s) (gp i j)) = 1
  rw [← w3, ← w4, o.hs K l c d i (by omega) j (by omega), o.cs r a _ l i (by omega), o.cs s b _ l j (by omega)]
  --> ⊢ B.C r i * B.C s j * B.Hf K p q i j = B.chi (B.lab r) (gp i j) * B.C r i * (B.chi (B.lab s) (gp i j) * B.C s j) * (B.chi (B.lab p) (gp i j) * B.chi (B.lab q) (gp i j) * B.Hf K p q i j)
  linear_combination -(B.C r i * B.C s j * B.Hf K p q i j) * Z
end Bas
lemma E4_a (k f g h l) : E4 k f g h l = E4 k g f h l := by simp only [E4, mul_comm (f.1 _)]
lemma E4_b (k f g h l) : E4 k f g h l = E4 k f g l h := by simp only [E4, mul_comm (h.1 _)]
lemma E4_c {k : Space → ℝ} (e : ∀ x y, k (x - y) = k (y - x)) (f g h l) : E4 k f g h l = E4 k h l f g := by
  rw [E4, Measure.volume_eq_prod, ← integral_prod_swap]; /-> ⊢ ∫ (z : Space × Space), k (z.swap.1 - z.swap.2) * (↑f z.swap.1 * ↑g z.swap.1 * (↑h z.swap.2 * ↑l z.swap.2)) ∂volume.prod volume = E4 k h l f g -/ exact integral_congr_ae (.of_forall fun x => by simp only [Prod.swap, e x.2]; /-> x : Space × Space  ⊢ k (x.1 - x.2) * (↑f x.2 * ↑g x.2 * (↑h x.1 * ↑l x.1)) = k (x.1 - x.2) * (↑h x.1 * ↑l x.1 * (↑f x.2 * ↑g x.2)) -/ ring)
lemma mmx {α} (f : ℕ → ℕ → α) (h : ∀ a b, f a b = f b a) (a b) : f (min a b) (max a b) = f a b := by
  rcases le_total a b with p | p <;> simp [p, h b a]

end
noncomputable section
open MeasureTheory Real Finset
set_option maxHeartbeats 1000000
lemma hoef {l : ℝ} (a : 0 ≤ l) (b : l ≤ 1) (A B : ℝ) : (1 - l) * exp A + l * exp B ≤ exp ((1 - l) * A + l * B + (B - A) ^ 2 / 8) := …  -- left out, as it's proved elsewhere
def Glo (a c x h : ℝ) := exp (-a * (x - c) ^ 2 - (a * h * (2 * |x - c| + h)) ^ 2 / 8)
def Ghi (a c x h : ℝ) := exp (-a * ((x - c) ^ 2 - h ^ 2 / 4))
structure Itp (n : ℕ) (X H : ℕ → ℝ) (x : ℝ) (w : ℕ → ℝ) : Prop where
  p : ∀ j, 0 ≤ w j
  s : ∑ j ∈ range (n + 1), w j = 1
  q : ∀ c, ∑ j ∈ range (n + 1), w j * ((X j - c) ^ 2 - H j ^ 2 / 4) ≤ (x - c) ^ 2
  l : ∀ a > 0, ∀ c, ∑ j ∈ range (n + 1), w j * Glo a c (X j) (H j) ≤ exp (-a * (x - c) ^ 2)
lemma Itp.u {n X H x w} (h : Itp n X H x w) {a} (p : 0 < a) (c) : exp (-a * (x - c) ^ 2) ≤ ∑ j ∈ range (n + 1), w j * Ghi a c (X j) (H j) := by
  refine le_trans (exp_le_exp.2 ?_) (convexOn_exp.map_sum_le (fun j _ => h.p j) h.s fun _ _ => trivial)
  --> ⊢ -a * (x - c) ^ 2 ≤ ∑ i ∈ range (n + 1), w i • (-a * ((X i - c) ^ 2 - H i ^ 2 / 4))
  simp only [smul_eq_mul, mul_left_comm _ (-a), ← mul_sum]; /-> ⊢ -a * (x - c) ^ 2 ≤ -a * ∑ i ∈ range (n + 1), w i * ((X i - c) ^ 2 - H i ^ 2 / 4) -/ nlinarith [h.q c]
def Grid (R : ℝ) (n : ℕ → ℕ) (X H : ℕ → ℕ → ℝ) := ∀ d < 3, 0 < n d ∧ X d 0 ≤ (if d = 0 then -R else 0) ∧ R ≤ X d (n d) ∧ ∀ j < n d, X d j < X d (j + 1) ∧ X d (j + 1) - X d j ≤ H d j ∧ X d (j + 1) - X d j ≤ H d (j + 1)
def fo (d : ℕ) (x : ℝ) := if d = 0 then x else |x|
lemma Grid.itp {R n X H} (g : Grid R n X H) (d) (h : d < 3) (y) (b : |y| ≤ R) : ∃ w, Itp (n d) (X d) (H d) (fo d y) w := by
  obtain ⟨n0, x0, x1, g⟩ := g d h
  --> n0 : 0 < n d;  x0 : X d 0 ≤ if d = 0 then -R else 0;  x1 : R ≤ X d (n d)
  --> g : ∀ j < n d, X d j < X d (j + 1) ∧ X d (j + 1) - X d j ≤ H d j ∧ X d (j + 1) - X d j ≤ H d (j + 1)
  have a : X d 0 ≤ fo d y ∧ fo d y ≤ X d (n d) := by unfold fo; /-> ⊢ (X d 0 ≤ if d = 0 then y else |y|) ∧ (if d = 0 then y else |y|) ≤ X d (n d) -/ grind
  clear x0 x1; generalize fo d y = x, X d = X, H d = H, n d = n at *
  --> g✝ : Grid R n✝ X✝ H✝;  x : ℝ;  X H : ℕ → ℝ;  n : ℕ;  n0 : 0 < n
  --> g : ∀ j < n, X j < X (j + 1) ∧ X (j + 1) - X j ≤ H j ∧ X (j + 1) - X j ≤ H (j + 1)
  --> a : X 0 ≤ x ∧ x ≤ X n  ⊢ ∃ w, Itp n X H x w
  obtain ⟨j, p, u, v⟩ : ∃ j < n, X j ≤ x ∧ x ≤ X (j + 1) := by
    by_contra! c
    --> c : ∀ j < n, X j ≤ x → X (j + 1) < x  ⊢ False
    have k (j) : j ≤ n → X j ≤ x := by induction j with | zero => exact fun _ => a.1 | succ j i => exact fun h => (c j h (i (by omega))).le
    have := c (n - 1) (by omega) (k _ (by omega)); rw [Nat.sub_add_cancel n0] at this; /-> this : X n < x -/ linarith
  obtain ⟨k, h0, h1⟩ := g j p
  --> k : X j < X (j + 1);  h0 : X (j + 1) - X j ≤ H j;  h1 : X (j + 1) - X j ≤ H (j + 1)
  obtain ⟨t, e⟩ : ∃ t, X (j + 1) = X j + t := ⟨X (j + 1) - X j, by ring⟩
  have t0 : 0 < t := by linarith
  rw [e, add_sub_cancel_left] at h0 h1
  --> h1 : t ≤ H (j + 1);  h0 : t ≤ H j
  obtain ⟨l, rfl⟩ : ∃ l, x = X j + l * t := ⟨(x - X j) / t, by field_simp; /-> ⊢ x = X j + (x - X j) -/ ring⟩
  --> ⊢ ∃ w, Itp n X H (X j + l * t) w
  have l0 : 0 ≤ l := by nlinarith
  have l1 : 0 ≤ 1 - l := by nlinarith
  have S (f : ℕ → ℝ) : ∑ i ∈ range (n + 1), ((1 - l) * dl j i + l * dl (j + 1) i) * f i = (1 - l) * f j + l * f (j + 1) := by
    simp only [add_mul, sum_add_distrib, mul_assoc, ← mul_sum]; /-> ⊢ (1 - l) * ∑ i ∈ range (n + 1), dl j i * f i + l * ∑ i ∈ range (n + 1), dl (j + 1) i * f i = (1 - l) * f j + l * f (j + 1) -/ rw [sdl (by omega), sdl (by omega)]
  refine ⟨fun i => (1 - l) * dl j i + l * dl (j + 1) i, fun i => by unfold dl; positivity, by simpa using S fun _ => 1, fun c => ?_, fun a q c => ?_⟩ <;> rw [S, e]
  --> c : ℝ
  --> ⊢ (1 - l) * ((X j - c) ^ 2 - H j ^ 2 / 4) + l * ((X j + t - c) ^ 2 - H (j + 1) ^ 2 / 4) ≤ (X j + l * t - c) ^ 2
  · nlinarith [mul_le_mul_of_nonneg_left (pow_le_pow_left₀ t0.le h0 2) l1, mul_le_mul_of_nonneg_left (pow_le_pow_left₀ t0.le h1 2) l0, sq_nonneg ((2 * l - 1) * t)]
  --> a : ℝ;  q : a > 0;  c : ℝ
  --> ⊢ (1 - l) * Glo a c (X j) (H j) + l * Glo a c (X j + t) (H (j + 1)) ≤ rexp (-a * (X j + l * t - c) ^ 2)
  · have B (x h) (u : t ≤ h) (v : x = X j ∨ x = X j + t) : Glo a c x h ≤ exp (-a * (x - c) ^ 2 - (a * t * (2 * (X j - c) + t)) ^ 2 / 8) := by
      rw [Glo, mul_pow (a * t), ← sq_abs (2 * (X j - c) + t), ← mul_pow]; have := t0.trans_le u; gcongr; clear * - u v t0; /-> ⊢ |2 * (X j - c) + t| ≤ 2 * |x - c| + h -/ grind
    refine (add_le_add (mul_le_mul_of_nonneg_left (B _ _ h0 (.inl rfl)) l1) (mul_le_mul_of_nonneg_left (B _ _ h1 (.inr rfl)) l0)).trans ((hoef l0 (by linarith) _ _).trans (exp_le_exp.2 ?_))
    --> ⊢ (1 - l) * (-a * (X j - c) ^ 2 - (a * t * (2 * (X j - c) + t)) ^ 2 / 8) + l * (-a * (X j + t - c) ^ 2 - (a * t * (2 * (X j - c) + t)) ^ 2 / 8) + (-a * (X j + t - c) ^ 2 - (a * t * (2 * (X j - c) + t)) ^ 2 / 8 - (-a * (X j - c) ^ 2 - (a * t * (2 * (X j - c) + t)) ^ 2 / 8)) ^ 2 / 8 ≤ -a * (X j + l * t - c) ^ 2
    have : 0 ≤ a * l * (1 - l) * t ^ 2 := by positivity
    linarith
def Av (n : ℕ → ℕ) (w : ℕ → ℕ → ℝ) (f : ℕ → ℕ → ℕ → ℝ) := ∑ a ∈ range (n 0 + 1), w 0 a * ∑ b ∈ range (n 1 + 1), w 1 b * ∑ c ∈ range (n 2 + 1), w 2 c * f a b c
lemma Av_le {n w f g} (p : ∀ d < 3, ∀ j, 0 ≤ w d j) (h : ∀ a < n 0 + 1, ∀ b < n 1 + 1, ∀ c < n 2 + 1, f a b c ≤ g a b c) : Av n w f ≤ Av n w g :=
  sum_le_sum fun a x => mul_le_mul_of_nonneg_left (sum_le_sum fun b y => mul_le_mul_of_nonneg_left (sum_le_sum fun c z => mul_le_mul_of_nonneg_left (h a (mem_range.1 x) b (mem_range.1 y) c (mem_range.1 z)) (p 2 (by omega) c)) (p 1 (by omega) b)) (p 0 (by omega) a)
lemma Av_add (n w) (f g : ℕ → ℕ → ℕ → ℝ) : Av n w (fun a b c => f a b c + g a b c) = Av n w f + Av n w g := by simp only [Av, mul_add, sum_add_distrib]
lemma Av_mul (n w) (t : ℝ) (f : ℕ → ℕ → ℕ → ℝ) : Av n w (fun a b c => t * f a b c) = t * Av n w f := by simp only [Av, mul_left_comm _ t, ← mul_sum]
lemma Av_sum (n w J) (f : ℕ → ℕ → ℕ → ℕ → ℝ) : Av n w (fun a b c => ∑ i ∈ range J, f i a b c) = ∑ i ∈ range J, Av n w (f i) := by
  induction J with
  --> ⊢ (Av n w fun a b c => ∑ i ∈ range 0, f i a b c) = ∑ i ∈ range 0, Av n w (f i)
  | zero => simp [Av]
  --> h : (Av n w fun a b c => ∑ i ∈ range J, f i a b c) = ∑ i ∈ range J, Av n w (f i)
  --> ⊢ (Av n w fun a b c => ∑ i ∈ range (J + 1), f i a b c) = ∑ i ∈ range (J + 1), Av n w (f i)
  | succ J h => simp only [sum_range_succ, Av_add, h]
lemma Av_pr (n w) (f g h : ℕ → ℝ) : Av n w (fun a b c => f a * g b * h c) = (∑ j ∈ range (n 0 + 1), w 0 j * f j) * (∑ j ∈ range (n 1 + 1), w 1 j * g j) * ∑ j ∈ range (n 2 + 1), w 2 j * h j := by
  rw [mul_assoc]; simp only [Av, sum_mul]; simp only [mul_sum]; /-> ⊢ ∑ x ∈ range (n 0 + 1), ∑ x_1 ∈ range (n 1 + 1), ∑ i ∈ range (n 2 + 1), w 0 x * (w 1 x_1 * (w 2 i * (f x * g x_1 * h i))) = ∑ x ∈ range (n 0 + 1), ∑ x_1 ∈ range (n 1 + 1), ∑ i ∈ range (n 2 + 1), w 0 x * f x * (w 1 x_1 * g x_1 * (w 2 i * h i)) -/ exact sc fun _ _ => sc fun _ _ => sc fun _ _ => by ring
lemma Av_li {n w} (s : ∀ d < 3, ∑ j ∈ range (n d + 1), w d j = 1) (f g h : ℕ → ℝ) (t : ℝ) : Av n w (fun a b c => f a + g b + h c + t) = (∑ j ∈ range (n 0 + 1), w 0 j * f j) + (∑ j ∈ range (n 1 + 1), w 1 j * g j) + (∑ j ∈ range (n 2 + 1), w 2 j * h j) + t := by
  simp only [Av, mul_add, sum_add_distrib, ← sum_mul, s 0 (by omega), s 1 (by omega), s 2 (by omega), one_mul]
lemma Av_c {n w} (s : ∀ d < 3, ∑ j ∈ range (n d + 1), w d j = 1) (t : ℝ) : Av n w (fun _ _ _ => t) = t := by simpa using Av_li s 0 0 0 t
def S4 (i k : ℕ) : ℝ := if (k = 1 ∧ 2 ≤ i % 4) ∨ (k = 2 ∧ i % 2 = 1) then -1 else 1
def tb (f : ℝ → ℝ) (w c : ℝ) (d : ℕ) := if d = 0 then w * f c else f c + f (-c)
def te (a w : ℝ) (c x : ℕ → ℝ) (d : ℕ) := tb (fun c => exp (-a * (x d - c) ^ 2)) w (c d) d
lemma tb_le {f g : ℝ → ℝ} {w} (p : 0 ≤ w) (c d) (h : ∀ z, |z| = |c| → f z ≤ g z) : tb f w c d ≤ tb g w c d := by
  have := h c rfl; have := h (-c) (abs_neg c); unfold tb; /-> this✝ : f c ≤ g c;  this : f (-c) ≤ g (-c)  ⊢ (if d = 0 then w * f c else f c + f (-c)) ≤ if d = 0 then w * g c else g c + g (-c) -/ split_ifs <;> gcongr
lemma tb_n {f : ℝ → ℝ} {w} (p : 0 ≤ w) {c d} (h : ∀ c, 0 < f c) : 0 ≤ tb f w c d := by have := h c; have := h (-c); unfold tb; /-> this✝ : 0 < f c;  this : 0 < f (-c)  ⊢ 0 ≤ if d = 0 then w * f c else f c + f (-c) -/ positivity
lemma tb_s (s : Finset ℕ) (u : ℕ → ℝ) (f : ℕ → ℝ → ℝ) (w c d) : ∑ j ∈ s, u j * tb (f j) w c d = tb (fun c => ∑ j ∈ s, u j * f j c) w c d := by
  unfold tb; /-> ⊢ (∑ j ∈ s, u j * if d = 0 then w * f j c else f j c + f j (-c)) = if d = 0 then w * (fun c => ∑ j ∈ s, u j * f j c) c else (fun c => ∑ j ∈ s, u j * f j c) c + (fun c => ∑ j ∈ s, u j * f j c) (-c) -/ split_ifs <;> simp only [mul_add, sum_add_distrib, mul_sum, mul_left_comm]
lemma te_fo (a w c x d) : te a w c x d = te a w c (fun d => fo d (x d)) d := by
  unfold te tb fo; split_ifs with h <;> simp only [h, if_true, if_false]
  --> h : ¬d = 0
  --> ⊢ rexp (-a * (x d - c d) ^ 2) + rexp (-a * (x d - -c d) ^ 2) = rexp (-a * (|x d| - c d) ^ 2) + rexp (-a * (|x d| - -c d) ^ 2)
  rcases abs_choice (x d) with h | h <;> rw [h]; /-> h : |x d| = -x d  ⊢ … = rexp (-a * (-x d - c d) ^ 2) + rexp (-a * (-x d - -c d) ^ 2) -/ ring_nf
lemma mix_e (J) (a w : ℕ → ℝ) (c : ℕ → ℕ → ℝ) (x) : ∑ i ∈ range (4 * J), w (i / 4) * ga (a (i / 4)) (pt fun k => S4 i k * c (i / 4) k) (pt x) = ∑ i ∈ range J, te (a i) (w i) (c i) x 0 * te (a i) (w i) (c i) x 1 * te (a i) (w i) (c i) x 2 := by
  rw [sblk]; refine sc fun i _ => ?_
  --> i : ℕ;  x✝ : i < J
  --> ⊢ ∑ t ∈ range 4, w ((4 * i + t) / 4) * ga (a ((4 * i + t) / 4)) (pt fun k => S4 (4 * i + t) k * c ((4 * i + t) / 4) k) (pt x) = …
  simp only [ga, pt_d, s3, mul_add, exp_add, S4, Nat.mul_add_div (by omega : 0 < 4), Nat.mul_add_mod, show ∀ t, (4 * i + t) % 2 = t % 2 by omega]
  --> ⊢ ∑ x_1 ∈ range 4, w (i + x_1 / 4) * (rexp (-a (i + x_1 / 4) * (x 0 - (if 0 = 1 ∧ 2 ≤ x_1 % 4 ∨ 0 = 2 ∧ x_1 % 2 = 1 then -1 else 1) * c (i + x_1 / 4) 0) ^ 2) * rexp (-a (i + x_1 / 4) * (x 1 - (if True ∧ 2 ≤ x_1 % 4 ∨ 1 = 2 ∧ x_1 % 2 = 1 then -1 else 1) * c (i + x_1 / 4) 1) ^ 2) * rexp (-a (i + x_1 / 4) * (x 2 - (if 2 = 1 ∧ 2 ≤ x_1 % 4 ∨ True ∧ x_1 % 2 = 1 then -1 else 1) * c (i + x_1 / 4) 2) ^ 2)) = …
  simp [sum_range_succ, te, tb]; ring
lemma mul3 (f g : ℕ → ℝ) (h : ∀ d < 3, 0 ≤ f d ∧ f d ≤ g d) : f 0 * f 1 * f 2 ≤ g 0 * g 1 * g 2 := by
  simpa [prod_range_succ] using prod_le_prod (s := range 3) (fun d p => (h d (mem_range.1 p)).1) fun d p => (h d (mem_range.1 p)).2
lemma mix_u {R n X H} (g : Grid R n X H) (r : 0 ≤ R) {J} {a w : ℕ → ℝ} {c : ℕ → ℕ → ℝ} (m : ∀ i < J, 0 < a i ∧ 0 < w i ∧ ∀ k < 3, |c i k| ≤ R) {δ} (T : ℕ → ℕ → ℕ → ℝ)
    (t : ∀ d j i, T d j i = tb (fun c => Ghi (a i) c (X d j) (H d j)) (w i / a i) (c i d) d)
    (h : ∀ p < n 0 + 1, ∀ q < n 1 + 1, ∀ r < n 2 + 1, ∑ i ∈ range J, T 0 p i * T 1 q i * T 2 r i ≤ δ) (x) :
    ∑ i ∈ range (4 * J), w (i / 4) / a (i / 4) * ga (a (i / 4)) (pt fun k => S4 i k * c (i / 4) k) x ≤ δ := by
  obtain ⟨x, rfl⟩ := pt_s x
  --> x : ℕ → ℝ
  --> ⊢ ∑ i ∈ range (4 * J), w (i / 4) / a (i / 4) * ga (a (i / 4)) (pt fun k => S4 i k * c (i / 4) k) (pt x) ≤ δ
  have cl (d) : ∃ y, |y| ≤ R ∧ ∀ c, |c| ≤ R → (y - c) ^ 2 ≤ (x d - c) ^ 2 := ⟨max (-R) (min R (x d)), by clear * - r; grind, fun c p => sq_le_sq.2 (by clear * - p; /-> d : ℕ;  c : ℝ;  p : |c| ≤ R  ⊢ |max (-R) (min R (x d)) - c| ≤ |x d - c| -/ grind)⟩
  choose y y1 y2 using cl
  --> y : ℕ → ℝ;  y1 : ∀ (d : ℕ), |y d| ≤ R
  --> y2 : ∀ (d : ℕ) (c : ℝ), |c| ≤ R → (y d - c) ^ 2 ≤ (x d - c) ^ 2
  choose! u hu using fun d p => g.itp d p (y d) (y1 d)
  --> u : ℕ → ℕ → ℝ;  hu : ∀ d < 3, Itp (n d) (X d) (H d) (fo d (y d)) (u d)
  refine le_trans ?_ ((Av_le (fun d p => (hu d p).p) h).trans (Av_c (fun d p => (hu d p).s) δ).le)
  --> ⊢ … ≤ Av n u fun a b c => ∑ i ∈ range J, T 0 a i * T 1 b i * T 2 c i
  rw [mix_e J a fun i => w i / a i, Av_sum]; refine sum_le_sum fun i p => ?_
  --> i : ℕ;  p : i ∈ range J
  --> ⊢ te (a i) (w i / a i) (c i) x 0 * te (a i) (w i / a i) (c i) x 1 * te (a i) (w i / a i) (c i) x 2 ≤ Av n u fun a b c => T 0 a i * T 1 b i * T 2 c i
  obtain ⟨a0, w0, c0⟩ := m i (mem_range.1 p); have z := (div_pos w0 a0).le
  --> a0 : 0 < a i;  w0 : 0 < w i;  c0 : ∀ k < 3, |c i k| ≤ R;  z : 0 ≤ w i / a i
  rw [Av_pr]; refine mul3 (te _ _ _ _) (fun d => ∑ j ∈ range (n d + 1), u d j * T d j i) fun d p => ⟨tb_n z fun _ => exp_pos _, ?_⟩
  --> d : ℕ;  p : d < 3  ⊢ te (a i) (w i / a i) (c i) x d ≤ ∑ j ∈ range (n d + 1), u d j * T d j i
  refine le_trans (b := te (a i) (w i / a i) (c i) y d) (tb_le z _ _ fun z e => exp_le_exp.2 (by nlinarith [y2 d z (e ▸ c0 d p)])) ?_
  --> ⊢ te (a i) (w i / a i) (c i) y d ≤ ∑ j ∈ range (n d + 1), u d j * T d j i
  rw [te_fo]; simp only [t, tb_s]; /-> ⊢ te (a i) (w i / a i) (c i) (fun d => fo d (y d)) d ≤ tb (fun c => ∑ j ∈ range (n d + 1), u d j * Ghi (a i) c (X d j) (H d j)) (w i / a i) (c i d) d -/ exact tb_le z _ _ fun z _ => (hu d p).u a0 z
def Vr (N : ℕ → ℕ → ℝ) (x : ℕ → ℝ) := ∑ m ∈ range 3, ZN m * (1 / √(∑ k ∈ range 3, (x k - N m k) ^ 2 + 0.0002 ^ 2))
lemma ZN_p (c) : 0 ≤ ZN c := by unfold ZN; /-> ⊢ 0 ≤ if c = 0 then 4 else 1 -/ positivity
lemma mix_l {R n X H} (g : Grid R n X H) {J} {a w : ℕ → ℝ} {c : ℕ → ℕ → ℝ} (m : ∀ i < J, 0 < a i ∧ 0 < w i ∧ ∀ k < 3, |c i k| ≤ R) {κ} (r : 3 < R ∧ 6.3 / (R - 2.6) ≤ κ) (T : ℕ → ℕ → ℕ → ℝ)
    (t : ∀ d j i, T d j i = tb (fun c => Glo (a i) c (X d j) (H d j)) (w i) (c i d) d) (N : ℕ → ℕ → ℝ) (n1 : ∀ m k, |N m k| ≤ 2.6) (n2 : ∀ x, Vr N x = Vr N fun d => fo d (x d))
    (Q : ℕ → ℕ → ℕ → ℕ → ℝ) (hq : ∀ m a b c, Q m a b c = ((X 0 a - N m 0) ^ 2 - H 0 a ^ 2 / 4) + ((X 1 b - N m 1) ^ 2 - H 1 b ^ 2 / 4) + ((X 2 c - N m 2) ^ 2 - H 2 c ^ 2 / 4) + 0.0002 ^ 2)
    (h : ∀ p < n 0 + 1, ∀ q < n 1 + 1, ∀ r < n 2 + 1, (∀ m < 3, 0 < Q m p q r) ∧ ∃ s l, 1.05 * ∑ m ∈ range 3, ZN m * (1 / √(Q m p q r)) ≤ κ + ∑ i ∈ range (min l (J - s)), T 0 p (s + i) * T 1 q (s + i) * T 2 r (s + i)) (x) :
    1.05 * ∑ m ∈ range 3, ZN m * (1 / √(‖x - pt (N m)‖ ^ 2 + 0.0002 ^ 2)) ≤ κ + ∑ i ∈ range (4 * J), w (i / 4) * ga (a (i / 4)) (pt fun k => S4 i k * c (i / 4) k) x := by
  obtain ⟨x, rfl⟩ := pt_s x
  --> x : ℕ → ℝ
  --> ⊢ 1.05 * ∑ m ∈ range 3, ZN m * (1 / √(‖pt x - pt (N m)‖ ^ 2 + 2e-4 ^ 2)) ≤ κ + ∑ i ∈ range (4 * J), w (i / 4) * ga (a (i / 4)) (pt fun k => S4 i k * c (i / 4) k) (pt x)
  simp only [pt_d]; change 1.05 * Vr N x ≤ _
  --> ⊢ 1.05 * Vr N x ≤ κ + ∑ i ∈ range (4 * J), w (i / 4) * ga (a (i / 4)) (pt fun k => S4 i k * c (i / 4) k) (pt x)
  by_cases b : ∀ d < 3, |x d| ≤ R
  swap
  --> b : ¬∀ d < 3, |x d| ≤ R
  · push Not at b; obtain ⟨d, p, b⟩ := b
    --> d : ℕ;  p : d < 3;  b : R < |x d|
    refine le_add_of_le_of_nonneg ?_ (sum_nonneg fun i p => mul_nonneg (m _ (by have := mem_range.1 p; omega)).2.1.le (ga_pos ..).le)
    --> ⊢ 1.05 * Vr N x ≤ κ
    have : Vr N x ≤ ∑ m ∈ range 3, ZN m * (1 / (R - 2.6)) := sum_le_sum fun m _ => mul_le_mul_of_nonneg_left (one_div_le_one_div_of_le (by linarith) (le_trans (b := |x d - N m d|) (by linarith [n1 m d, abs_sub_abs_le_abs_sub (x d) (N m d)])
      (abs_le_sqrt (le_add_of_le_of_nonneg (single_le_sum (f := fun k => (x k - N m k) ^ 2) (fun _ _ => sq_nonneg _) (mem_range.2 p)) (sq_nonneg _))))) (ZN_p m)
    simp [s3, ZN] at this; rw [div_eq_mul_inv] at r; /-> r : 3 < R ∧ 6.3 * (R - 2.6)⁻¹ ≤ κ;  this : Vr N x ≤ 4 * (R - 2.6)⁻¹ + (R - 2.6)⁻¹ + (R - 2.6)⁻¹ -/ linarith
  --> b : ∀ d < 3, |x d| ≤ R
  choose! u hu using fun d p => g.itp d p (x d) (b d p)
  --> u : ℕ → ℕ → ℝ;  hu : ∀ d < 3, Itp (n d) (X d) (H d) (fo d (x d)) (u d)
  have up (d p) := (hu d p).p; have us (d p) := (hu d p).s
  --> up : ∀ d < 3, ∀ (j : ℕ), 0 ≤ u d j;  us : ∀ d < 3, ∑ j ∈ range (n d + 1), u d j = 1
  have tn (d j i) (p : i < J) : 0 ≤ T d j i := by rw [t]; /-> ⊢ 0 ≤ tb (fun c => Glo (a i) c (X d j) (H d j)) (w i) (c i d) d -/ exact tb_n (m i p).2.1.le fun _ => exp_pos _
  have A := Av_le (n := n) (f := fun p q r => 1.05 * ∑ m ∈ range 3, ZN m * (1 / √(Q m p q r))) (g := fun p q r => κ + ∑ i ∈ range J, T 0 p i * T 1 q i * T 2 r i) up fun p x q y r z => by
    --> b : ∀ d < 3, |x✝ d| ≤ R;  hu : ∀ d < 3, Itp (n d) (X d) (H d) (fo d (x✝ d)) (u d);  p : ℕ
    --> x : p < n 0 + 1;  q : ℕ;  y : q < n 1 + 1;  r : ℕ;  z : r < n 2 + 1
    --> ⊢ 1.05 * ∑ m ∈ range 3, ZN m * (1 / √(Q m p q r)) ≤ κ + ∑ i ∈ range J, T 0 p i * T 1 q i * T 2 r i
    obtain ⟨_, s, l, h⟩ := h p x q y r z
    --> left✝ : ∀ m < 3, 0 < Q m p q r;  s l : ℕ
    --> h : 1.05 * ∑ m ∈ range 3, ZN m * (1 / √(Q m p q r)) ≤ κ + ∑ i ∈ range (min l (J - s)), T 0 p (s + i) * T 1 q (s + i) * T 2 r (s + i)
    refine h.trans (add_le_add le_rfl ?_)
    --> ⊢ ∑ i ∈ range (min l (J - s)), T 0 p (s + i) * T 1 q (s + i) * T 2 r (s + i) ≤ …
    rw [← sum_image (f := fun i => T 0 p i * T 1 q i * T 2 r i) (g := (s + ·)) (add_right_injective s).injOn]
    --> ⊢ ∑ x ∈ image (fun x => s + x) (range (min l (J - s))), T 0 p x * T 1 q x * T 2 r x ≤ …
    exact sum_le_sum_of_subset_of_nonneg (by intro i; simp only [mem_image, mem_range]; omega) fun i p _ => by have p := mem_range.1 p; /-> b : ∀ d < 3, |x✝¹ d| ≤ R;  hu : ∀ d < 3, Itp (n d) (X d) (H d) (fo d (x✝¹ d)) (u d);  x : p✝¹ < n 0 + 1;  left✝ : ∀ m < 3, 0 < Q m p✝¹ q r;  h : 1.05 * ∑ m ∈ range 3, ZN m * (1 / √(Q m p✝¹ q r)) ≤ κ + ∑ i ∈ range (min l (J - s)), T 0 p✝¹ (s + i) * T 1 q (s + i) * T 2 r (s + i);  i : ℕ;  p✝ : i ∈ range J;  x✝ : i ∉ image (fun x => s + x) (range (min l (J - s)));  p : i < J  ⊢ 0 ≤ T 0 p✝¹ i * T 1 q i * T 2 r i -/ exact mul_nonneg (mul_nonneg (tn _ _ i p) (tn _ _ i p)) (tn _ _ i p)
  --> A : (Av n u fun p q r => 1.05 * ∑ m ∈ range 3, ZN m * (1 / √(Q m p q r))) ≤ Av n u fun p q r => κ + ∑ i ∈ range J, T 0 p i * T 1 q i * T 2 r i
  rw [Av_mul, Av_add, Av_c us, Av_sum, Av_sum] at A
  --> A : (1.05 * ∑ i ∈ range 3, Av n u fun p q r => ZN i * (1 / √(Q i p q r))) ≤ κ + ∑ i ∈ range J, Av n u fun p q r => T 0 p i * T 1 q i * T 2 r i
  rw [n2, mix_e]
  --> ⊢ (1.05 * Vr N fun d => fo d (x d)) ≤ κ + ∑ i ∈ range J, te (a i) (w i) (c i) x 0 * te (a i) (w i) (c i) x 1 * te (a i) (w i) (c i) x 2
  refine le_trans (mul_le_mul_of_nonneg_left (sum_le_sum fun m p => ?_) (by norm_num)) (A.trans (add_le_add le_rfl (sum_le_sum fun i p => ?_)))
  --> m : ℕ;  p : m ∈ range 3
  --> ⊢ ZN m * (1 / √(∑ k ∈ range 3, ((fun d => fo d (x d)) k - N m k) ^ 2 + 2e-4 ^ 2)) ≤ Av n u fun p q r => ZN m * (1 / √(Q m p q r))
  · rw [Av_mul]; refine mul_le_mul_of_nonneg_left ?_ (ZN_p m)
    --> ⊢ 1 / √(∑ k ∈ range 3, ((fun d => fo d (x d)) k - N m k) ^ 2 + 2e-4 ^ 2) ≤ Av n u fun p q r => 1 / √(Q m p q r)
    obtain ⟨z, z0, e⟩ : ∃ z : ℝ, 0 < z ∧ z ^ 2 = ∑ k ∈ range 3, (fo k (x k) - N m k) ^ 2 + 0.0002 ^ 2 := ⟨√_, by positivity, sq_sqrt (by positivity)⟩
    have B : Av n u (Q m) ≤ z ^ 2 := by
      rw [funext₃ (hq m), Av_li us, e, s3]; /-> ⊢ ∑ j ∈ range (n 0 + 1), u 0 j * ((X 0 j - N m 0) ^ 2 - H 0 j ^ 2 / 4) + ∑ j ∈ range (n 1 + 1), u 1 j * ((X 1 j - N m 1) ^ 2 - H 1 j ^ 2 / 4) + ∑ j ∈ range (n 2 + 1), u 2 j * ((X 2 j - N m 2) ^ 2 - H 2 j ^ 2 / 4) + 2e-4 ^ 2 ≤ (fo 0 (x 0) - N m 0) ^ 2 + (fo 1 (x 1) - N m 1) ^ 2 + (fo 2 (x 2) - N m 2) ^ 2 + 2e-4 ^ 2 -/ linarith [(hu 0 (by omega)).q (N m 0), (hu 1 (by omega)).q (N m 1), (hu 2 (by omega)).q (N m 2)]
    have C := Av_le (n := n) (f := fun _ _ _ => 3 * z ^ 2) (g := fun a b c => Q m a b c + 2 * z ^ 3 * (1 / √(Q m a b c))) up fun a i b j c k => by
      --> m✝ : ∀ i < J, 0 < a✝ i ∧ 0 < w i ∧ ∀ k < 3, |c✝ i k| ≤ R
      --> t : ∀ (d j i : ℕ), T d j i = tb (fun c => Glo (a✝ i) c (X d j) (H d j)) (w i) (c✝ i d) d;  a : ℕ
      --> i : a < n 0 + 1;  b : ℕ;  j : b < n 1 + 1;  c : ℕ;  k : c < n 2 + 1
      --> ⊢ 3 * z ^ 2 ≤ Q m a b c + 2 * z ^ 3 * (1 / √(Q m a b c))
      have q := (h a i b j c k).1 m (mem_range.1 p)
      --> q : 0 < Q m a b c
      nth_rw 1 [← sq_sqrt q.le]; have q := sqrt_pos.2 q; generalize √(Q m a b c) = y at q
      --> y : ℝ;  q : 0 < y  ⊢ 3 * z ^ 2 ≤ y ^ 2 + 2 * z ^ 3 * (1 / y)
      have : 0 ≤ (y - z) ^ 2 * (y + 2 * z) := by positivity
      field_simp; /-> ⊢ 3 * z ^ 2 * y ≤ y ^ 3 + z ^ 3 * 2 -/ linarith
    --> C : (Av n u fun x x_1 x_2 => 3 * z ^ 2) ≤ Av n u fun a b c => Q m a b c + 2 * z ^ 3 * (1 / √(Q m a b c))
    rw [Av_c us, Av_add, Av_mul] at C
    --> C : 3 * z ^ 2 ≤ Av n u (Q m) + 2 * z ^ 3 * Av n u fun a b c => 1 / √(Q m a b c)
    rw [← e, sqrt_sq z0.le, div_le_iff₀ z0]; /-> ⊢ 1 ≤ (Av n u fun p q r => 1 / √(Q m p q r)) * z -/ exact le_of_mul_le_mul_left (a := z ^ 2) (by linarith) (by positivity)
  --> i : ℕ;  p : i ∈ range J  ⊢ (Av n u fun p q r => T 0 p i * T 1 q i * T 2 r i) ≤ …
  · have p := mem_range.1 p
    --> p : i < J
    rw [Av_pr]; refine mul3 (fun d => ∑ j ∈ range (n d + 1), u d j * T d j i) (te _ _ _ _) fun d q => ⟨sum_nonneg fun j _ => mul_nonneg (up d q j) (tn _ _ i p), ?_⟩
    --> d : ℕ;  q : d < 3  ⊢ ∑ j ∈ range (n d + 1), u d j * T d j i ≤ te (a i) (w i) (c i) x d
    rw [te_fo]; simp only [t, tb_s]; /-> ⊢ tb (fun c => ∑ j ∈ range (n d + 1), u d j * Glo (a i) c (X d j) (H d j)) (w i) (c i d) d ≤ te (a i) (w i) (c i) (fun d => fo d (x d)) d -/ exact tb_le (m i p).2.1.le _ _ fun z _ => (hu d q).l _ (m i p).1 z
lemma crude1 {J} {a w : ℕ → ℝ} {c N : ℕ → Space} {κ δ} (m : ∀ i < J, 0 < a i ∧ 0 < w i)
    (l : ∀ x, 1.05 * ∑ m ∈ range 3, ZN m * (1 / √(‖x - N m‖ ^ 2 + 0.0002 ^ 2)) ≤ κ + ∑ i ∈ range J, w i * ga (a i) (c i) x)
    (u : ∀ x, ∑ i ∈ range J, w i / a i * ga (a i) (c i) x ≤ δ) (f : NS) :
    1.05 * ∑ m ∈ range 3, ZN m * BV (N m) f f ≤ κ * BS f f + (δ / 2 + 0.00504) * BT f f + ∑ i ∈ range J, w i / Zg (a i) * BS (G (a i) (c i)) f ^ 2 := by
  choose v v1 v2 using fun m => hardy (N m) f (a := 0.0002) (by norm_num)
  --> v : ℕ → ℝ;  v1 : ∀ (m : ℕ), HI (fun x => 1 / √(‖x - N m‖ ^ 2 + 2e-4 ^ 2) * (↑f x * ↑f x)) (v m)
  --> v2 : ∀ (m : ℕ), ((BV (N m)) f) f ≤ v m + 4 * 2e-4 * (BT f) f
  have P (i) (p : i ∈ range J) := m i (mem_range.1 p)
  --> P : ∀ i ∈ range J, 0 < a i ∧ 0 < w i
  have A := ((HI.sum (range 3) fun m _ => (v1 m).smul (ZN m)).smul 1.05).le (((BS_hi f f).smul κ).add (HI.sum _ fun i p => ((ga_dec (P i p).1 (c i)).dm ((ni f).d.dm (ni f).d)).hi.smul (w i))) fun x => by
    --> x : Space
    --> ⊢ 1.05 * ∑ i ∈ range 3, ZN i * (1 / √(‖x - N i‖ ^ 2 + 2e-4 ^ 2) * (↑f x * ↑f x)) ≤ κ * (↑f x * ↑f x) + ∑ i ∈ range J, w i * (ga (a i) (c i) x * (↑f x * ↑f x))
    simpa only [add_mul, sum_mul, mul_assoc] using mul_le_mul_of_nonneg_right (l x) (mul_self_nonneg (f.1 x))
  --> A : 1.05 * ∑ i ∈ range 3, ZN i * v i ≤ κ * (BS f) f + ∑ i ∈ range J, w i * ∫ (x : Space), ga (a i) (c i) x * (↑f x * ↑f x)
  have B := (HI.sum _ fun i p => ((ga_dec (P i p).1 (c i)).dm (gg_dec f f)).hi.smul (w i / a i)).le ((BT_hi f f).smul δ) fun x => by
    --> x : Space  ⊢ ∑ i ∈ range J, w i / a i * (ga (a i) (c i) x * gg (↑f) (↑f) x) ≤ δ * gg (↑f) (↑f) x
    simpa only [sum_mul, mul_assoc] using mul_le_mul_of_nonneg_right (u x) (gg_nn f.1 x)
  --> B : ∑ i ∈ range J, w i / a i * ∫ (x : Space), ga (a i) (c i) x * gg (↑f) (↑f) x ≤ δ * (BT f) f
  have C := sum_le_sum fun i p => (mul_le_mul_of_nonneg_left (poin (P i p).1 (c i) (ni f)) (P i p).2.le).trans_eq
    (c := w i / Zg (a i) * BS (G (a i) (c i)) f ^ 2 + 1 / 2 * (w i / a i * ∫ x, ga (a i) (c i) x * gg f.1 f.1 x)) (by rw [← (BS_hi _ _).e, G_e (P i p).1]; /-> i : ℕ;  p : i ∈ range J  ⊢ w i * ((∫ (x : Space), ga (a i) (c i) x * ↑f x) ^ 2 / Zg (a i) + 1 / (2 * a i) * ∫ (x : Space), ga (a i) (c i) x * gg (↑f) (↑f) x) = w i / Zg (a i) * (∫ (x : Space), ga (a i) (c i) x * ↑f x) ^ 2 + 1 / 2 * (w i / a i * ∫ (x : Space), ga (a i) (c i) x * gg (↑f) (↑f) x) -/ ring)
  --> C : ∑ i ∈ range J, w i * ∫ (x : Space), ga (a i) (c i) x * (↑f x * ↑f x) ≤ ∑ i ∈ range J, (w i / Zg (a i) * (BS (G (a i) (c i))) f ^ 2 + 1 / 2 * (w i / a i * ∫ (x : Space), ga (a i) (c i) x * gg (↑f) (↑f) x))
  rw [sum_add_distrib, ← mul_sum] at C
  --> C : … ≤ ∑ x ∈ range J, w x / Zg (a x) * (BS (G (a x) (c x))) f ^ 2 + 1 / 2 * ∑ i ∈ range J, w i / a i * …
  rw [s3] at A ⊢; simp only [ZN, if_true, one_ne_zero, two_ne_zero, if_false] at A ⊢
  --> A : 1.05 * (4 * v 0 + 1 * v 1 + 1 * v 2) ≤ …
  --> ⊢ 1.05 * (4 * ((BV (N 0)) f) f + 1 * ((BV (N 1)) f) f + 1 * ((BV (N 2)) f) f) ≤ …
  linarith [v2 0, v2 1, v2 2]
lemma crude2 {J K} (P : ℕ → NS) (A U : ℕ → ℕ → ℝ) (d : ℕ → ℝ) {θ : ℝ} (t : 0 < θ) (dp : ∀ i < J, 0 < d i)
    (du : ∀ x f, 2 * BS (LC (J + K) P x) f ≤ BT f f + QF (J + K) A x x) (s : ℕ → ℝ) (s0 : ∀ k < K, s k ≠ 0) (u : ∀ j k, U (J + j) k = if j = k then s k else 0)
    (h : ∀ x, 0 ≤ QF (J + K) (fun i j => (if i = j then (if i < J then θ / d i else -θ) else 0) - A i j + ∑ k ∈ range K, U i k * U j k) x x) (f) :
    ∑ i ∈ range J, d i * BS (P i) f ^ 2 ≤ θ * BT f f + ∑ k ∈ range K, BS (P (J + k)) f ^ 2 := by
  let x (i) := if i < J then d i * BS (P i) f / θ else -(∑ j ∈ range J, d j * BS (P j) f / θ * U j (i - J)) / s (i - J)
  have a := h x; have b := du x f
  --> a : 0 ≤ QF (J + K) (fun i j => (if i = j then if i < J then θ / d i else -θ else 0) - A i j + ∑ k ∈ range K, U i k * U j k) x x
  --> b : 2 * (BS (LC (J + K) P x)) f ≤ (BT f) f + QF (J + K) A x x
  have z : ∑ k ∈ range K, (∑ a ∈ range (J + K), x a * U a k) ^ 2 = 0 := sum_eq_zero fun k p => by
    --> k : ℕ;  p : k ∈ range K  ⊢ (∑ a ∈ range (J + K), x a * U a k) ^ 2 = 0
    have p := mem_range.1 p
    --> p : k < K
    rw [sum_range_add, sc (n := J) (g := fun j => d j * BS (P j) f / θ * U j k) fun i q => by simp only [x, if_pos q]]; /-> ⊢ (∑ i ∈ range J, d i * (BS (P i)) f / θ * U i k + ∑ x_1 ∈ range K, x (J + x_1) * U (J + x_1) k) ^ 2 = 0 -/ simp [u, p, x, s0 k p]
  rw [QF_add, QF_sub, QF_dg, QF_gr, z] at a; rw [LC_l] at b
  --> a : 0 ≤ ∑ a ∈ range (J + K), (if a < J then θ / d a else -θ) * x a ^ 2 - QF (J + K) A x x + 0
  --> b : 2 * ∑ a ∈ range (J + K), x a * (BS (P a)) f ≤ (BT f) f + QF (J + K) A x x
  have c : ∑ i ∈ range J, d i * BS (P i) f ^ 2 + ∑ k ∈ range K, -BS (P (J + k)) f ^ 2 ≤ ∑ i ∈ range (J + K), θ * (2 * (x i * BS (P i) f) - (if i < J then θ / d i else -θ) * x i ^ 2) := by
    rw [sum_range_add]; refine add_le_add (sc fun i p => ?_).le (sum_le_sum fun k _ => ?_)
    --> i : ℕ;  p : i < J
    --> ⊢ d i * (BS (P i)) f ^ 2 = θ * (2 * (x i * (BS (P i)) f) - (if i < J then θ / d i else -θ) * x i ^ 2)
    · have := dp i p; simp only [x, if_pos p]; field_simp; /-> this : 0 < d i  ⊢ (BS (P i)) f ^ 2 = (BS (P i)) f ^ 2 * (2 - 1) -/ ring
    --> k : ℕ;  x✝ : k ∈ range K
    --> ⊢ -(BS (P (J + k))) f ^ 2 ≤ θ * (2 * (x (J + k) * (BS (P (J + k))) f) - (if J + k < J then θ / d (J + k) else -θ) * x (J + k) ^ 2)
    · rw [if_neg (by omega)]; /-> ⊢ -(BS (P (J + k))) f ^ 2 ≤ θ * (2 * (x (J + k) * (BS (P (J + k))) f) - -θ * x (J + k) ^ 2) -/ linarith [sq_nonneg (θ * x (J + k) + BS (P (J + k)) f)]
  rw [← mul_sum, sum_sub_distrib, ← mul_sum, sum_neg_distrib] at c; /-> c : … + -∑ x ∈ range K, (BS (P (J + x))) f ^ 2 ≤ θ * (2 * ∑ i ∈ range (J + K), x i * (BS (P i)) f - ∑ x_1 ∈ range (J + K), (if x_1 < J then θ / d x_1 else -θ) * x x_1 ^ 2) -/ nlinarith
lemma Gg_s (a b R) : Gg a b R = Gg b a R := by simp only [Gg, mul_comm a, add_comm a, mul_comm (Zg a)]
def GI (F E : Fin 3 → Space → ℝ) (v : ℝ) := HI (fun x => ∑ k, F k x * E k x) v
def LF (n : ℕ) (F : ℕ → Fin 3 → Space → ℝ) (c : ℕ → ℝ) (k : Fin 3) (x : Space) := ∑ a ∈ range n, c a * F a k x
lemma GI.s {F E v} (h : GI F E v) : GI E F v := HI.cg h (fun _ => by simp only [mul_comm]) rfl
lemma GI.l {n F E} {v : ℕ → ℝ} (c) (h : ∀ a < n, GI (F a) E (v a)) : GI (LF n F c) E (∑ a ∈ range n, c a * v a) :=
  (HI.sum _ fun a p => HI.smul (h a (mem_range.1 p)) (c a)).cg (fun x => by simp only [LF, sum_mul, mul_sum, mul_assoc]; exact sum_comm) rfl
lemma GI.r {n F E} {v : ℕ → ℝ} (c) (h : ∀ a < n, GI E (F a) (v a)) : GI E (LF n F c) (∑ a ∈ range n, v a * c a) := by
  simpa only [mul_comm] using (GI.l c fun a p => (h a p).s).s
lemma GI.dual {n} {P : ℕ → NS} {F : ℕ → Fin 3 → Space → ℝ} {A : ℕ → ℕ → ℝ} (h : ∀ a < n, ∀ g : NS, GI (F a) (pd · g.1) (BS (P a) g)) (k : ∀ a < n, ∀ b < n, GI (F a) (F b) (A a b)) (x f) : 2 * BS (LC n P x) f ≤ BT f f + QF n A x x := by
  rw [LC_l]; refine (HI.smul (GI.l x fun a p => h a p f) 2).le ((BT_hi f f).add (GI.l x fun a p => GI.r x (k a p))) fun y => ?_
  --> y : Space  ⊢ 2 * ∑ k, LF n F x k y * pd k (↑f) y ≤ gg (↑f) (↑f) y + ∑ k, LF n F x k y * LF n F x k y
  rw [mul_sum, gg, ← sum_add_distrib]; /-> ⊢ ∑ i, 2 * (LF n F x i y * pd i (↑f) y) ≤ ∑ x_1, (pd x_1 (↑f) y * pd x_1 (↑f) y + LF n F x x_1 y * LF n F x x_1 y) -/ exact sum_le_sum fun k _ => by linarith [sq_nonneg (LF n F x k y - pd k f.1 y)]
lemma GI.g {a b} (p : 0 < a) (q : 0 < b) (A B) : GI (Ef a (pt A)) (Ef b (pt B)) (Gg a b (∑ k ∈ range 3, (A k - B k) ^ 2)) := by rw [← pt_d]; /-> ⊢ GI (Ef a (pt A)) (Ef b (pt B)) (Gg a b (‖pt A - pt B‖ ^ 2)) -/ exact Ef_E p q _ _
lemma refine1 (N : ℕ → Space) (κ pen gr : ℝ) (ψ φ y : NS) (f : ℕ → NS) (fT u : NS) (e1 : fT = (2:ℝ) • (y - κ • φ + ∑ c ∈ range 3, ZN c • f c))
    (e2 : u = (-2:ℝ) • y + (40:ℝ) • ∑ c ∈ range 3, ZN c • f c + (50:ℝ) • fT + κ • φ) (d : ∀ g, 2 * BS fT g ≤ BT g g + gr)
    (c : 1.05 * ∑ m ∈ range 3, ZN m * BV (N m) (ψ - φ) (ψ - φ) ≤ κ * BS (ψ - φ) (ψ - φ) + 0.49 * BT (ψ - φ) (ψ - φ) + pen) :
    -24.5 * BT φ φ - 21 * ∑ m ∈ range 3, ZN m * BV (N m) φ φ + BS u φ - 25 * gr - 20 * ∑ m ∈ range 3, ZN m * BR (N m) (f m) (f m) + 2 * BS y ψ - pen ≤ BH N ψ ψ + κ * BS ψ ψ := by
  have d := d (φ + (1 / 50 : ℝ) • (ψ - φ))
  --> d : 2 * (BS fT) (φ + (1 / 50) • (ψ - φ)) ≤ (BT (φ + (1 / 50) • (ψ - φ))) (φ + (1 / 50) • (ψ - φ)) + gr
  have v (m) := V_dual (N m) (f m) (φ - (1 / 20 : ℝ) • (ψ - φ))
  --> v : ∀ (m : ℕ), 2 * (BS (f m)) (φ - (1 / 20) • (ψ - φ)) ≤ ((BV (N m)) (φ - (1 / 20) • (ψ - φ))) (φ - (1 / 20) • (ψ - φ)) + ((BR (N m)) (f m)) (f m)
  subst e2 e1
  --> d✝ : ∀ (g : ↥NS), 2 * (BS (2 • (y - κ • φ + ∑ c ∈ range 3, ZN c • f c))) g ≤ (BT g) g + gr
  --> d : 2 * (BS (2 • (y - κ • φ + ∑ c ∈ range 3, ZN c • f c))) (φ + (1 / 50) • (ψ - φ)) ≤ …
  --> ⊢ … + (BS (-2 • y + 40 • ∑ c ∈ range 3, ZN c • f c + 50 • 2 • (y - κ • φ + ∑ c ∈ range 3, ZN c • f c) + κ • φ)) φ - 25 * gr - … + 2 * (BS y) ψ - pen ≤ BH N ψ ψ + κ * (BS ψ) ψ
  simp only [BH, s3, ZN, if_true, one_ne_zero, two_ne_zero, if_false, map_add, map_sub, map_smul, LinearMap.add_apply, LinearMap.sub_apply, LinearMap.smul_apply, smul_eq_mul, BS_s ψ φ] at *
  --> c : 1.05 * (4 * (((BV (N 0)) ψ) ψ - ((BV (N 0)) φ) ψ - (((BV (N 0)) ψ) φ - ((BV (N 0)) φ) φ)) + 1 * (((BV (N 1)) ψ) ψ - ((BV (N 1)) φ) ψ - (((BV (N 1)) ψ) φ - ((BV (N 1)) φ) φ)) + 1 * (((BV (N 2)) ψ) ψ - ((BV (N 2)) φ) ψ - (((BV (N 2)) ψ) φ - ((BV (N 2)) φ) φ))) ≤ κ * ((BS ψ) ψ - (BS φ) ψ - ((BS φ) ψ - (BS φ) φ)) + 0.49 * ((BT ψ) ψ - (BT φ) ψ - ((BT ψ) φ - (BT φ) φ)) + pen
  --> v : ∀ (m : ℕ), 2 * ((BS (f m)) φ - 1 / 20 * ((BS (f m)) ψ - (BS (f m)) φ)) ≤ ((BV (N m)) φ) φ - 1 / 20 * (((BV (N m)) ψ) φ - ((BV (N m)) φ) φ) - 1 / 20 * (((BV (N m)) φ) ψ - 1 / 20 * (((BV (N m)) ψ) ψ - ((BV (N m)) φ) ψ) - (((BV (N m)) φ) φ - 1 / 20 * (((BV (N m)) ψ) φ - ((BV (N m)) φ) φ))) + ((BR (N m)) (f m)) (f m)
  --> d✝ : ∀ (g : ↥NS), 2 * (2 * ((BS y) g - κ * (BS φ) g + (4 * (BS (f 0)) g + 1 * (BS (f 1)) g + 1 * (BS (f 2)) g))) ≤ (BT g) g + gr
  --> ⊢ (long)
  linear_combination c + 25 * d + 80 * v 0 + 20 * v 1 + 20 * v 2

end
noncomputable section
open MeasureTheory Real Finset
set_option maxHeartbeats 1000000
abbrev ER (e : ℕ → NS) (a b c d : ℕ) := E4 (fun x => ‖x‖) (e a) (e b) (e c) (e d)
lemma ER_c (e a b c d) : ER e a b c d = ER e c d a b := E4_c norm_sub_rev ..
def Rs (e : ℕ → NS) (σ : ℝ) (A B : ℕ → ℕ) (k j : ℕ) := (ER e (A k) (A j) (B k) (B j) + σ * ER e (A k) (B j) (B k) (A j)) / 2
lemma V2_dual {F} (d : Dom en2 F) (e : ℕ → NS) {σ : ℝ} (s : σ = 1 ∨ σ = -1) (h : ∀ f g, C2 F g f = σ * C2 F f g) (N A B x) :
    2 * ∑ k ∈ range N, x k * C2 F (e (A k)) (e (B k)) ≤ V2 F + QF N (Rs e σ A B) x x := by
  let u (k : ℕ) (y : Space × Space) := ((e (A k)).1 y.1 * (e (B k)).1 y.2 + σ * ((e (B k)).1 y.1 * (e (A k)).1 y.2)) / 2
  have a (k) : HI (fun y => u k y * F y) (C2 F (e (A k)) (e (B k))) := (((C2_hi d (e (A k)) (e (B k))).add ((C2_hi d (e (B k)) (e (A k))).smul σ)).smul (1 / 2)).cg (fun y => by simp only [u]; ring) (by rw [h (e (A k)) (e (B k))]; /-> k : ℕ  ⊢ C2 F (e (A k)) (e (B k)) = 1 / 2 * (C2 F (e (A k)) (e (B k)) + σ * (σ * C2 F (e (A k)) (e (B k)))) -/ rcases s with rfl | rfl <;> ring)
  have E (a b c d) : HI _ (ER e a b c d) := E4_hi ker_r.1 (e a) (e b) (e c) (e d)
  --> E : ∀ (a b c d : ℕ), HI (fun x => ‖x.1 - x.2‖ * (↑(e a) x.1 * ↑(e b) x.1 * (↑(e c) x.2 * ↑(e d) x.2))) (ER e a b c d)
  have b (k j) : HI (fun y => ‖y.1 - y.2‖ * (u k y * u j y)) (Rs e σ A B k j) := ((((E (A k) (A j) (B k) (B j)).add (E (B k) (B j) (A k) (A j))).add (((E (A k) (B j) (B k) (A j)).add (E (B k) (A j) (A k) (B j))).smul σ)).smul (1 / 4)).cg
    (fun y => by simp only [u]; rcases s with s | s <;> rw [s] <;> ring) (by rw [Rs, ER_c e (B k) (B j), ER_c e (B k) (A j)]; /-> k j : ℕ  ⊢ (ER e (A k) (A j) (B k) (B j) + σ * ER e (A k) (B j) (B k) (A j)) / 2 = 1 / 4 * (ER e (A k) (A j) (B k) (B j) + ER e (A k) (A j) (B k) (B j) + σ * (ER e (A k) (B j) (B k) (A j) + ER e (A k) (B j) (B k) (A j))) -/ ring)
  have n : ∀ᵐ y : Space × Space, y.1 ≠ y.2 := (Measure.ae_prod_iff_ae_ae (measurableSet_eq_fun measurable_fst measurable_snd).compl).2 (.of_forall fun x => (volume.ae_ne x).mono fun _ h => h.symm)
  rw [QF_e]; refine ((HI.sum _ fun k _ => (a k).smul (x k)).smul 2).lea ((V2_hi d).add (HI.sum _ fun k _ => HI.sum _ fun j _ => (b k j).smul _)) (n.mono fun y p => ?_)
  --> y : Space × Space;  p : y.1 ≠ y.2
  --> ⊢ 2 * ∑ i ∈ range N, x i * (u i y * F y) ≤ 1 / ‖y.1 - y.2‖ * (F y * F y) + ∑ i ∈ range N, ∑ i_1 ∈ range N, x i * x i_1 * (‖y.1 - y.2‖ * (u i y * u i_1 y))
  convert amgm (norm_sub_pos_iff.2 p) (∑ k ∈ range N, x k * u k y) (F y) using 2
  --> ⊢ ∑ i ∈ range N, x i * (u i y * F y) = (∑ k ∈ range N, x k * u k y) * F y
  · simp only [sum_mul, mul_assoc]
  --> ⊢ … = ‖y.1 - y.2‖ * ((∑ k ∈ range N, x k * u k y) * ∑ k ∈ range N, x k * u k y)
  · rw [sum_mul_sum]; simp only [mul_sum]; /-> ⊢ … = ∑ x_1 ∈ range N, ∑ i ∈ range N, ‖y.1 - y.2‖ * (x x_1 * u x_1 y * (x i * u i y)) -/ exact sc fun _ _ => sc fun _ _ => by ring
def TB (M L : ℕ) (W : ℕ → ℕ → ℕ → ℕ → ℝ) (U : ℕ → ℝ) (C : ℕ → ℕ → ℝ) := ∑ a ∈ range M, ∑ b ∈ range M, ∑ c ∈ range M, ∑ d ∈ range M, W a b c d * (C a b * C c d) + ∑ o ∈ range 3, ∑ r ∈ range L, U r * (C r o * C r o)
def TW (M L : ℕ) (W : ℕ → ℕ → ℕ → ℕ → ℝ) (U : ℕ → ℝ) (e : ℕ → NS) (σ : ℝ) := ∀ F, Dom en2 F → (∀ f g, C2 F g f = σ * C2 F f g) → 2 * TB M L W U (fun a b => C2 F (e a) (e b)) ≤ V2 F
lemma TB_e {M L N W U} {A B : ℕ → ℕ} {ix : ℕ → ℕ → ℕ} {σ : ℝ} (s : σ = 1 ∨ σ = -1) (C : ℕ → ℕ → ℝ) (h : ∀ a b, C b a = σ * C a b)
    (p : ∀ a < M, ∀ b < M, ix a b < N ∧ ((A (ix a b) = a ∧ B (ix a b) = b) ∨ (A (ix a b) = b ∧ B (ix a b) = a))) (q : ∀ o < 3, ∀ r < L, ix o r < N ∧ A (ix o r) = min o r ∧ B (ix o r) = max o r) :
    2 * TB M L W U C = QF N (fun k j => cnt M M ix k * cnt M M ix j * (W (A k) (B k) (A j) (B j) + W (B k) (A k) (B j) (A j) + σ * (W (A k) (B k) (B j) (A j) + W (B k) (A k) (A j) (B j))) / 2) (fun k => C (A k) (B k)) (fun k => C (A k) (B k))
      + 2 * ∑ k ∈ range N, (∑ o ∈ range 3, ∑ r ∈ range L, if ix o r = k then U r else 0) * C (A k) (B k) ^ 2 := by
  have S (f : ℕ → ℕ → ℝ) : ∑ a ∈ range M, ∑ b ∈ range M, f a b = ∑ k ∈ range N, cnt M M ix k * ((f (A k) (B k) + f (B k) (A k)) / 2) := by
    rw [← fiber1 (f := fun a b => (f a b + f b a) / 2) _ fun a x b y => ⟨(p a x b y).1, by rcases (p a x b y).2 with ⟨u, v⟩ | ⟨u, v⟩ <;> rw [u, v]; /-> a : ℕ;  x : a < M;  b : ℕ;  y : b < M;  u : A (ix a b) = b;  v : B (ix a b) = a  ⊢ (f a b + f b a) / 2 = (f b a + f a b) / 2 -/ ring⟩]
    --> ⊢ ∑ a ∈ range M, ∑ b ∈ range M, f a b = ∑ a ∈ range M, ∑ b ∈ range M, (f a b + f b a) / 2
    simp only [← sum_div, sum_add_distrib]; rw [sum_comm (f := fun a b => f b a)]; /-> ⊢ ∑ a ∈ range M, ∑ b ∈ range M, f a b = (∑ x ∈ range M, ∑ x_1 ∈ range M, f x x_1 + ∑ y ∈ range M, ∑ x ∈ range M, f y x) / 2 -/ ring
  rw [TB, mul_add]; congr 1
  --> ⊢ 2 * ∑ a ∈ range M, ∑ b ∈ range M, ∑ c ∈ range M, ∑ d ∈ range M, W a b c d * (C a b * C c d) = QF N … (fun k => C (A k) (B k)) fun k => C (A k) (B k)
  · rw [S, QF_e, mul_sum]; refine sc fun k _ => ?_
    --> k : ℕ;  x✝ : k < N
    --> ⊢ 2 * (↑(cnt M M ix k) * ((∑ c ∈ range M, ∑ d ∈ range M, W (A k) (B k) c d * (C (A k) (B k) * C c d) + ∑ c ∈ range M, ∑ d ∈ range M, W (B k) (A k) c d * (C (B k) (A k) * C c d)) / 2)) = ∑ b ∈ range N, C (A k) (B k) * C (A b) (B b) * (↑(cnt M M ix k) * ↑(cnt M M ix b) * (W (A k) (B k) (A b) (B b) + W (B k) (A k) (B b) (A b) + σ * (W (A k) (B k) (B b) (A b) + W (B k) (A k) (A b) (B b))) / 2)
    rw [S, S, ← sum_add_distrib, sum_div, mul_sum, mul_sum]; refine sc fun j _ => ?_
    --> j : ℕ;  x✝ : j < N  ⊢ (long)
    rw [h (A k) (B k), h (A j) (B j)]; rcases s with rfl | rfl <;> ring
  --> ⊢ 2 * ∑ o ∈ range 3, ∑ r ∈ range L, U r * (C r o * C r o) = …
  · have z (a b) : C a b ^ 2 = C b a ^ 2 := by rw [h a b]; /-> ⊢ C a b ^ 2 = (σ * C a b) ^ 2 -/ rcases s with rfl | rfl <;> ring
    rw [fiber _ _ _ _ _ _ fun a x b y => (q a x b y).1]; congr 1
    --> ⊢ … = ∑ a ∈ range 3, ∑ b ∈ range L, U b * C (A (ix a b)) (B (ix a b)) ^ 2
    exact sc fun o x => sc fun r y => by rw [(q o x r y).2.1, (q o x r y).2.2, mmx (fun a b => C a b ^ 2) z, z, sq]
lemma swin {N s l : ℕ} (h : s + l ≤ N) (X f : ℕ → ℝ) : ∑ j ∈ range N, (if s ≤ j ∧ j < s + l then X (j - s) else 0) * f j = ∑ t ∈ range l, X t * f (s + t) := by
  rw [scut h fun i _ p => by rw [if_neg (by omega), zero_mul], sum_range_add, sum_eq_zero fun i p => by rw [if_neg (by have := mem_range.1 p; omega), zero_mul], zero_add]
  exact sc fun t p => by simp [p]
lemma spin {M L N W U e} {A B : ℕ → ℕ} {ix : ℕ → ℕ → ℕ} {σ : ℝ} (s : σ = 1 ∨ σ = -1)
    (p : ∀ a < M, ∀ b < M, ix a b < N ∧ ((A (ix a b) = a ∧ B (ix a b) = b) ∨ (A (ix a b) = b ∧ B (ix a b) = a))) (q : ∀ o < 3, ∀ r < L, ix o r < N ∧ A (ix o r) = min o r ∧ B (ix o r) = max o r)
    {st ln kl : ℕ → ℕ} (b : ∀ k < N, st k + ln k ≤ N ∧ ∀ j < N, if st k ≤ j ∧ j < st k + ln k then kl j = kl k ∧ st j = st k ∧ ln j = ln k else kl j ≠ kl k)
    (X Y R Xf Q Wk : ℕ → ℕ → ℝ) (ku : ℕ → ℝ) (z : ∀ k < N, ∀ j < N, kl k ≠ kl j → Rs e σ A B k j = 0) (hR : ∀ k < N, ∀ t < ln k, R k t = Rs e σ A B k (st k + t))
    (hY : ∀ k t, t < ln k → Y k t = ∑ u ∈ range (ln k), R (st k + t) u * X k u) (hX : ∀ k j, Xf k j = if st k ≤ j ∧ j < st k + ln k then X k (j - st k) else 0)
    (hQ : ∀ k j, Q k j = if kl k = kl j then ∑ t ∈ range (ln k), X k t * Y j t else 0)
    (hW : ∀ k j, Wk k j = cnt M M ix k * cnt M M ix j * (W (A k) (B k) (A j) (B j) + W (B k) (A k) (B j) (A j) + σ * (W (A k) (B k) (B j) (A j) + W (B k) (A k) (A j) (B j))) / 2)
    (hu : ∀ k, ku k = ∑ o ∈ range 3, ∑ r ∈ range L, if ix o r = k then U r else 0)
    (h : Numerics.psd N fun k j => (if k < j then 0 else (if k = j then 1 else 2) * -Q k j) + 2 * Xf k j - Wk k j + if k = j then (1 - σ) * 50 * dl (A k) (B k) - 2 * ku k else 0) : TW M L W U e σ := by
  intro F d y
  --> F : Space × Space → ℝ;  d : Dom en2 F;  y : ∀ (f g : ↥NS), C2 F g f = σ * C2 F f g
  --> ⊢ (2 * TB M L W U fun a b => C2 F (e a) (e b)) ≤ V2 F
  rw [TB_e s _ (fun a b => y _ _) p q]; simp only [← hW, ← hu]
  --> ⊢ (QF N (fun k j => Wk k j) (fun k => C2 F (e (A k)) (e (B k))) fun k => C2 F (e (A k)) (e (B k))) + 2 * ∑ x ∈ range N, ku x * C2 F (e (A x)) (e (B x)) ^ 2 ≤ V2 F
  have I (k) (p : k < N) (t) (q : t < ln k) : st k + t < N ∧ kl (st k + t) = kl k ∧ st (st k + t) = st k ∧ ln (st k + t) = ln k := by
    have u := (b k p).1; have := (b k p).2 (st k + t) (by omega); rw [if_pos (by omega)] at this; /-> u : st k + ln k ≤ N;  this : kl (st k + t) = kl k ∧ st (st k + t) = st k ∧ ln (st k + t) = ln k -/ exact ⟨by omega, this⟩
  have E (k) (p : k < N) (j) (q : j < N) : Q k j = QF N (Rs e σ A B) (Xf k) (Xf j) := by
    simp only [QF, mul_comm (Rs ..), hX, swin (b k p).1, swin (b j q).1, hQ]; split_ifs with l
    --> l : kl k = kl j
    --> ⊢ ∑ t ∈ range (ln k), X k t * Y j t = ∑ t ∈ range (ln k), X k t * ∑ t_1 ∈ range (ln j), X j t_1 * Rs e σ A B (st k + t) (st j + t_1)
    · obtain ⟨_, u, v⟩ : kl j = kl k ∧ st j = st k ∧ ln j = ln k := by have := (b k p).2 j q; split_ifs at this; /-> h✝ : st k ≤ j ∧ j < st k + ln k;  this : kl j = kl k ∧ st j = st k ∧ ln j = ln k -/ exacts [this, (this l.symm).elim]
      refine sc fun t x => ?_
      --> t : ℕ;  x : t < ln k
      --> ⊢ X k t * Y j t = X k t * ∑ t_1 ∈ range (ln j), X j t_1 * Rs e σ A B (st k + t) (st j + t_1)
      obtain ⟨i0, _, i2, i3⟩ := I k p t x
      --> i0 : st k + t < N;  left✝ : kl (st k + t) = kl k;  i2 : st (st k + t) = st k
      --> i3 : ln (st k + t) = ln k
      rw [hY j t (by omega)]; congr 1; /-> ⊢ ∑ u ∈ range (ln j), R (st j + t) u * X j u = … -/ exact sc fun w y => by rw [u, hR _ i0 _ (by omega), i2, mul_comm]
    --> l : ¬kl k = kl j
    --> ⊢ 0 = ∑ t ∈ range (ln k), X k t * ∑ t_1 ∈ range (ln j), X j t_1 * Rs e σ A B (st k + t) (st j + t_1)
    · refine (sum_eq_zero fun t x => mul_eq_zero_of_right _ (sum_eq_zero fun u y => ?_)).symm
      --> t : ℕ;  x : t ∈ range (ln k);  u : ℕ;  y : u ∈ range (ln j)
      --> ⊢ X j u * Rs e σ A B (st k + t) (st j + u) = 0
      have i := I k p t (mem_range.1 x); have j := I j q u (mem_range.1 y)
      --> q : j✝ < N;  l : ¬kl k = kl j✝;  y : u ∈ range (ln j✝)
      --> i : st k + t < N ∧ kl (st k + t) = kl k ∧ st (st k + t) = st k ∧ ln (st k + t) = ln k
      --> j : st j✝ + u < N ∧ kl (st j✝ + u) = kl j✝ ∧ st (st j✝ + u) = st j✝ ∧ ln (st j✝ + u) = ln j✝
      --> ⊢ X j✝ u * Rs e σ A B (st k + t) (st j✝ + u) = 0
      rw [z _ i.1 _ j.1 (by omega), mul_zero]
  let c (k) := C2 F (e (A k)) (e (B k))
  have v := V2_dual d e s y N A B (MV N c Xf)
  --> v : 2 * ∑ k ∈ range N, MV N c Xf k * C2 F (e (A k)) (e (B k)) ≤ V2 F + QF N (Rs e σ A B) (MV N c Xf) (MV N c Xf)
  have h := psd_q h c
  --> h : 0 ≤ QF N (fun k j => …) c c
  rw [QF_MV, MV_d] at v
  --> v : 2 * ∑ p ∈ range N, c p * ∑ a ∈ range N, Xf p a * C2 F (e (A a)) (e (B a)) ≤ V2 F + QF N (fun p q => QF N (Rs e σ A B) (Xf p) (Xf q)) c c
  rw [QF_add, QF_sub, QF_add, QF_mul, QF_dg, QF_tri (B := fun k j => -1 * QF N (Rs e σ A B) (Xf k) (Xf j)), QF_mul, sc (g := fun k => -2 * (ku k * c k ^ 2)), ← mul_sum] at h
  --> h : 0 ≤ -1 * QF N (fun k j => QF N (Rs e σ A B) (Xf k) (Xf j)) c c + 2 * QF N Xf c c - QF N Wk c c + -2 * ∑ i ∈ range N, ku i * c i ^ 2
  · rw [QF.eq_1 N Xf] at h; /-> h : 0 ≤ … + 2 * ∑ a ∈ range N, c a * ∑ b ∈ range N, Xf a b * c b - QF N Wk c c + -2 * ∑ i ∈ range N, ku i * c i ^ 2 -/ linarith
  --> h : 0 ≤ -1 * QF N (fun k j => QF N (Rs e σ A B) (Xf k) (Xf j)) c c + 2 * QF N Xf c c - QF N Wk c c + ∑ a ∈ range N, ((1 - σ) * 50 * dl (A a) (B a) - 2 * ku a) * c a ^ 2
  --> ⊢ ∀ i < N, ((1 - σ) * 50 * dl (A i) (B i) - 2 * ku i) * c i ^ 2 = -2 * (ku i * c i ^ 2)
  · intro k _; unfold dl; split_ifs with l
    --> k : ℕ;  a✝ : k < N;  l : A k = B k  ⊢ ((1 - σ) * 50 * 1 - 2 * ku k) * c k ^ 2 = -2 * (ku k * c k ^ 2)
    · have := y (e (B k)) (e (B k)); simp only [c, l]; /-> this : C2 F (e (B k)) (e (B k)) = σ * C2 F (e (B k)) (e (B k))  ⊢ ((1 - σ) * 50 * 1 - 2 * ku k) * C2 F (e (B k)) (e (B k)) ^ 2 = -2 * (ku k * C2 F (e (B k)) (e (B k)) ^ 2) -/ linear_combination 50 * C2 F (e (B k)) (e (B k)) * this
    --> k : ℕ;  a✝ : k < N;  l : ¬A k = B k
    --> ⊢ ((1 - σ) * 50 * 0 - 2 * ku k) * c k ^ 2 = -2 * (ku k * c k ^ 2)
    · ring
  --> h : 0 ≤ QF N (fun k j => if k < j then 0 else (if k = j then 1 else 2) * -Q k j) c c + 2 * QF N Xf c c - QF N Wk c c + ∑ a ∈ range N, ((1 - σ) * 50 * dl (A a) (B a) - 2 * ku a) * c a ^ 2
  --> ⊢ ∀ a < N, ∀ b ≤ a, -Q a b = -1 * QF N (Rs e σ A B) (Xf a) (Xf b) ∧ -1 * QF N (Rs e σ A B) (Xf b) (Xf a) = -1 * QF N (Rs e σ A B) (Xf a) (Xf b)
  · refine fun k p j q => ⟨by rw [E k p j (by omega)]; ring, ?_⟩
    --> k : ℕ;  p : k < N;  j : ℕ;  q : j ≤ k
    --> ⊢ -1 * QF N (Rs e σ A B) (Xf j) (Xf k) = -1 * QF N (Rs e σ A B) (Xf k) (Xf j)
    rw [QF_e, QF_e, sum_comm]; congr 1; refine sc fun a _ => sc fun b _ => ?_
    --> a : ℕ;  x✝¹ : a < N;  b : ℕ;  x✝ : b < N
    --> ⊢ Xf j b * Xf k a * Rs e σ A B b a = Xf k a * Xf j b * Rs e σ A B a b
    have w (a b c d) : ER e a b c d = ER e b a d c := (E4_a ..).trans (E4_b ..)
    rw [Rs, Rs, w (A b) (A a), w (A b) (B a), ER_c e (B a) (A b)]; /-> ⊢ Xf j b * Xf k a * ((ER e (A a) (A b) (B a) (B b) + σ * ER e (A a) (B b) (B a) (A b)) / 2) = Xf k a * Xf j b * ((ER e (A a) (A b) (B a) (B b) + σ * ER e (A a) (B b) (B a) (A b)) / 2) -/ ring
lemma spin2 {M L W U e} (p : TW M L W U e 1) (q : TW M L W U e (-1)) {F} (d : Dom en2 F) : TB M L W U (fun a b => C2 F (e a) (e b)) + TB M L W U (fun a b => C2 F (e b) (e a)) ≤ V2 F := by
  have w : Dom en2 fun y : Space × Space => F y.swap := (d.comp continuous_swap).mono 1 zero_le_one (by simp [en2, mul_comm])
  have D (σ : ℝ) := d.add (w.smul σ)
  --> D : ∀ (σ : ℝ), Dom en2 fun x => F x + σ * F x.swap
  have C (σ : ℝ) (f g) : C2 (fun y => F y + σ * F y.swap) f g = C2 F f g + σ * C2 F g f := by
    rw [← C2_sw F f g]; /-> ⊢ C2 (fun y => F y + σ * F y.swap) f g = C2 F f g + σ * C2 (fun y => F y.swap) f g -/ exact (C2_hi (D σ) f g).eq ((C2_hi d f g).add ((C2_hi w f g).smul σ)) fun _ => by ring
  have V := ((V2_hi (D 1)).add (V2_hi (D (-1)))).eq (((V2_hi d).add (V2_hi d).sw).smul 2) fun y => by simp only [Prod.swap, norm_sub_rev y.2]; /-> y : Space × Space  ⊢ 1 / ‖y.1 - y.2‖ * ((F y + 1 * F (y.2, y.1)) * (F y + 1 * F (y.2, y.1))) + 1 / ‖y.1 - y.2‖ * ((F y + -1 * F (y.2, y.1)) * (F y + -1 * F (y.2, y.1))) = 2 * (1 / ‖y.1 - y.2‖ * (F y * F y) + 1 / ‖y.1 - y.2‖ * (F (y.2, y.1) * F (y.2, y.1))) -/ ring
  --> V : ((V2 fun x => F x + 1 * F x.swap) + V2 fun x => F x + -1 * F x.swap) = 2 * (V2 F + V2 F)
  have p := p _ (D 1) fun f g => by rw [C, C]; /-> f g : ↥NS  ⊢ C2 F g f + 1 * C2 F f g = 1 * (C2 F f g + 1 * C2 F g f) -/ ring
  --> p : (2 * TB M L W U fun a b => C2 (fun x => F x + 1 * F x.swap) (e a) (e b)) ≤ V2 fun x => F x + 1 * F x.swap
  have q := q _ (D (-1)) fun f g => by rw [C, C]; /-> f g : ↥NS  ⊢ C2 F g f + -1 * C2 F f g = -1 * (C2 F f g + -1 * C2 F g f) -/ ring
  --> q : (2 * TB M L W U fun a b => C2 (fun x => F x + -1 * F x.swap) (e a) (e b)) ≤ V2 fun x => F x + -1 * F x.swap
  simp only [C] at p q
  --> p : (2 * TB M L W U fun a b => C2 F (e a) (e b) + 1 * C2 F (e b) (e a)) ≤ V2 fun x => F x + 1 * F x.swap
  --> q : (2 * TB M L W U fun a b => C2 F (e a) (e b) + -1 * C2 F (e b) (e a)) ≤ V2 fun x => F x + -1 * F x.swap
  have T (x y : ℕ → ℕ → ℝ) : TB M L W U (fun a b => x a b + 1 * y a b) + TB M L W U (fun a b => x a b + -1 * y a b) = 2 * (TB M L W U x + TB M L W U y) := by
    unfold TB; rw [add_add_add_comm]; conv_rhs => rw [add_add_add_comm, mul_add]
    congr 1 <;> simp only [← sum_add_distrib, mul_sum] <;> (repeat refine sc fun _ _ => ?_) <;> ring
  linarith [T (fun a b => C2 F (e a) (e b)) fun a b => C2 F (e b) (e a)]
inductive Gram : (ℕ → ℕ → ℝ) → Prop
  | one (F : ℕ → ℝ) : Gram fun k j => F k * F j
  | add {A B} : Gram A → Gram B → Gram fun k j => A k j + B k j
lemma Gram.sum (n) {A : ℕ → ℕ → ℕ → ℝ} (h : ∀ t, Gram (A t)) : Gram fun k j => ∑ t ∈ range n, A t k j := by
  induction n with
  --> ⊢ Gram fun k j => ∑ t ∈ range 0, A t k j
  | zero => simpa using Gram.one 0
  --> i : Gram fun k j => ∑ t ∈ range n, A t k j  ⊢ Gram fun k j => ∑ t ∈ range (n + 1), A t k j
  | succ n i => simp only [sum_range_succ]; /-> ⊢ Gram fun k j => ∑ t ∈ range n, A t k j + A n k j -/ exact i.add (h n)
lemma Gram.blk (l r : ℕ → ℕ) (F : ℕ → ℕ → ℝ) (h : ∀ k, l k < 8) : Gram fun k j => if l k = l j then ∑ t ∈ range (r (l k)), F k t * F j t else 0 := by
  convert Gram.sum 8 fun b => Gram.sum (r b) fun t => Gram.one fun k => if l k = b then F k t else 0 using 3 with k j
  --> k j : ℕ
  --> ⊢ (if l k = l j then … else 0) = ∑ t ∈ range 8, ∑ t_1 ∈ range (r t), (if l k = t then F k t_1 else 0) * if l j = t then F j t_1 else 0
  rw [sum_eq_single_of_mem (l k) (mem_range.2 (h k)) fun b _ n => by simp [n.symm]]; /-> ⊢ … = ∑ t ∈ range (r (l k)), (if l k = l k then F k t else 0) * if l j = l k then F j t else 0 -/ simp [eq_comm]
def Sq (M : ℕ) (f : ℕ → ℕ → ℕ → ℕ → ℝ) := ∑ a ∈ range M, ∑ b ∈ range M, ∑ c ∈ range M, ∑ d ∈ range M, f a b c d
lemma Sq1 (M f) : Sq M f = Sq M fun a b c d => f b a c d := sum_comm
lemma Sq2 (M f) : Sq M f = Sq M fun a b c d => f a c b d := sc fun _ _ => sum_comm
lemma Sq3 (M f) : Sq M f = Sq M fun a b c d => f a b d c := sc fun _ _ => sc fun _ _ => sum_comm
lemma sdp {K M L g O} (r : RD K g O) (l : 3 ≤ M ∧ M ≤ L ∧ L ≤ K) {Z T La hP : ℕ → ℕ → ℝ} {W : ℕ → ℕ → ℕ → ℕ → ℝ} (i : ℕ → ℕ → ℕ) (gz : Gram Z) (gt : Gram T) (gl : Gram La) {ξ z : ℝ} (p : 0 ≤ ξ ∧ 0 ≤ z) {d : ℕ → ℝ} (hd : ∀ r < L, d r ≤ 5 * z)
    (h1 : ∀ a c, (hP : ℕ → ℕ → ℝ) a c = 5 * La a c + ∑ p ∈ range M, (Z (i p a) (i p c) + 3 * T (i p a) (i p c)) + 2 * Z 0 (i a c) - dl a c * (10 * ξ + 5 * z + if a < 3 then 5 * z else 0))
    (h2 : ∀ a b c d, (W : ℕ → ℕ → ℕ → ℕ → ℝ) a b c d = Z (i c a) (i b d) - T (i c a) (i b d) - 2 * T (i d a) (i b c) - if b = d then La a c - dl a c * (ξ + if b < 3 then z else 0) else 0) :
    -30 * z - 30 * ξ - Z 0 0 ≤ ∑ p ∈ range K, ∑ q ∈ range K, (if p < M ∧ q < M then hP p q else if p = q ∧ p < L then -d p else 0) * g p q + (Sq M (fun a b c d => W a b c d * O a b c d) + ∑ o ∈ range 3, ∑ r ∈ range L, (if M ≤ r then d r / 5 else 0) * O r o r o) := by
  have mk : M ≤ K := by omega
  have A : 0 ≤ Z 0 0 + 2 * ∑ a ∈ range M, ∑ c ∈ range M, Z 0 (i a c) * g a c + Sq M fun a b c d => Z (i a b) (i c d) * (dl a c * g b d + O b c a d) := by
    clear h1 h2; induction gz with
    --> F : ℕ → ℝ
    --> ⊢ 0 ≤ (fun k j => F k * F j) 0 0 + 2 * ∑ a ∈ range M, ∑ c ∈ range M, (fun k j => F k * F j) 0 (i a c) * g a c + Sq M fun a b c d => (fun k j => F k * F j) (i a b) (i c d) * (dl a c * g b d + O b c a d)
    | one F => simpa only [sum_product, Sq] using r.g1 M mk (F 0) fun p => F (i p.1 p.2)
    --> a✝¹ : Gram A✝;  a✝ : Gram B✝
    --> x : 0 ≤ A✝ 0 0 + 2 * ∑ a ∈ range M, ∑ c ∈ range M, A✝ 0 (i a c) * g a c + Sq M fun a b c d => A✝ (i a b) (i c d) * (dl a c * g b d + O b c a d)
    --> y : 0 ≤ B✝ 0 0 + 2 * ∑ a ∈ range M, ∑ c ∈ range M, B✝ 0 (i a c) * g a c + Sq M fun a b c d => B✝ (i a b) (i c d) * (dl a c * g b d + O b c a d)
    --> ⊢ 0 ≤ (fun k j => A✝ k j + B✝ k j) 0 0 + 2 * ∑ a ∈ range M, ∑ c ∈ range M, (fun k j => A✝ k j + B✝ k j) 0 (i a c) * g a c + Sq M fun a b c d => (fun k j => A✝ k j + B✝ k j) (i a b) (i c d) * (dl a c * g b d + O b c a d)
    | add _ _ x y => simp only [Sq, add_mul, sum_add_distrib] at *; linarith
  have B : 0 ≤ Sq M fun a b c d => T (i a b) (i c d) * (3 * (dl a c * g b d) - O b c a d - 2 * O b c d a) := by
    clear h1 h2; induction gt with
    --> F : ℕ → ℝ  ⊢ 0 ≤ Sq M fun a b c d => (fun k j => F k * F j) (i a b) (i c d) * …
    | one F => simpa only [sum_product, Sq] using r.g3 M mk fun p => F (i p.1 p.2)
    --> a✝¹ : Gram A✝;  a✝ : Gram B✝
    --> x : 0 ≤ Sq M fun a b c d => A✝ (i a b) (i c d) * (3 * (dl a c * g b d) - O b c a d - 2 * O b c d a)
    --> y : 0 ≤ Sq M fun a b c d => B✝ (i a b) (i c d) * (3 * (dl a c * g b d) - O b c a d - 2 * O b c d a)
    --> ⊢ 0 ≤ Sq M fun a b c d => (fun k j => A✝ k j + B✝ k j) (i a b) (i c d) * …
    | add _ _ x y => simp only [Sq, add_mul, sum_add_distrib] at x y ⊢; linarith
  have C : 0 ≤ ∑ a ∈ range M, ∑ c ∈ range M, La a c * (5 * g a c - ∑ b ∈ range M, O a b c b) := by
    clear h1 h2; induction gl with
    --> F : ℕ → ℝ
    --> ⊢ 0 ≤ ∑ a ∈ range M, ∑ c ∈ range M, (fun k j => F k * F j) a c * (5 * g a c - ∑ b ∈ range M, O a b c b)
    | one F => exact r.f1 M mk _ F
    --> a✝¹ : Gram A✝;  a✝ : Gram B✝
    --> x : 0 ≤ ∑ a ∈ range M, ∑ c ∈ range M, A✝ a c * (5 * g a c - ∑ b ∈ range M, O a b c b)
    --> y : 0 ≤ ∑ a ∈ range M, ∑ c ∈ range M, B✝ a c * (5 * g a c - ∑ b ∈ range M, O a b c b)
    --> ⊢ 0 ≤ ∑ a ∈ range M, ∑ c ∈ range M, (fun k j => A✝ k j + B✝ k j) a c * (5 * g a c - ∑ b ∈ range M, O a b c b)
    | add _ _ x y => simp only [add_mul, sum_add_distrib]; /-> ⊢ 0 ≤ ∑ x ∈ range M, ∑ x_1 ∈ range M, A✝ x x_1 * (5 * g x x_1 - ∑ b ∈ range M, O x b x_1 b) + ∑ x ∈ range M, ∑ x_1 ∈ range M, B✝ x x_1 * (5 * g x x_1 - ∑ b ∈ range M, O x b x_1 b) -/ linarith
  have D := r.f2 M mk M mk
  --> D : 0 ≤ 30 - ∑ b ∈ range M, 5 * g b b - ∑ a ∈ range M, (5 * g a a - ∑ b ∈ range M, O a b a b)
  have E := r.f2 L l.2.2 3 (by omega)
  --> E : 0 ≤ 30 - ∑ b ∈ range 3, 5 * g b b - ∑ a ∈ range L, (5 * g a a - ∑ b ∈ range 3, O a b a b)
  have R1 (Z : ℕ → ℕ → ℝ) : Sq M (fun a b c d => Z (i a b) (i c d) * (dl a c * g b d)) = ∑ a ∈ range M, ∑ c ∈ range M, (∑ p ∈ range M, Z (i p a) (i p c)) * g a c := by
    rw [Sq1, Sq3, Sq2]; /-> ⊢ (Sq M fun a b c d => Z (i c a) (i d b) * (dl c d * g a b)) = … -/ exact sc fun a _ => sc fun c _ => by rw [sum_mul]; /-> a : ℕ;  x✝¹ : a < M;  c : ℕ;  x✝ : c < M  ⊢ ∑ c_1 ∈ range M, ∑ d ∈ range M, (fun a b c d => …) a c c_1 d = ∑ i_1 ∈ range M, Z (i i_1 a) (i i_1 c) * g a c -/ exact sc fun p h => by simp [dl, h]
  have R2 (Z : ℕ → ℕ → ℝ) : Sq M (fun a b c d => Z (i a b) (i c d) * O b c a d) = Sq M fun a b c d => Z (i c a) (i b d) * O a b c d := by rw [Sq1, Sq2]
  have R3 : Sq M (fun a b c d => T (i a b) (i c d) * O b c d a) = Sq M fun a b c d => T (i d a) (i b c) * O a b c d := by rw [Sq1, Sq2, Sq3]
  have c3 (f : ℕ → ℝ) : ∑ b ∈ range M, (if b < 3 then f b else 0) = ∑ b ∈ range 3, f b := by rw [scut l.1 fun i _ p => if_neg (by omega)]; /-> ⊢ (∑ i ∈ range 3, if i < 3 then f i else 0) = ∑ b ∈ range 3, f b -/ exact sc fun _ p => if_pos p
  have R4 : Sq M (fun a b c d => (if b = d then La a c - dl a c * (ξ + if b < 3 then z else 0) else 0) * O a b c d) = ∑ a ∈ range M, (∑ c ∈ range M, La a c * ∑ b ∈ range M, O a b c b - ξ * ∑ b ∈ range M, O a b a b - z * ∑ b ∈ range 3, O a b a b) := sc fun a p => by
    --> a : ℕ;  p : a < M
    --> ⊢ ∑ b ∈ range M, ∑ c ∈ range M, ∑ d ∈ range M, (fun a b c d => (if b = d then La a c - dl a c * (ξ + if b < 3 then z else 0) else 0) * O a b c d) a b c d = ∑ c ∈ range M, La a c * ∑ b ∈ range M, O a b c b - ξ * ∑ b ∈ range M, O a b a b - z * ∑ b ∈ range 3, O a b a b
    simp only [mul_sum]; rw [← c3]; conv_rhs => rw [sum_comm, ← sum_sub_distrib, ← sum_sub_distrib]
    --> ⊢ ∑ x ∈ range M, ∑ x_1 ∈ range M, ∑ x_2 ∈ range M, (if x = x_2 then La a x_1 - dl a x_1 * (ξ + if x < 3 then z else 0) else 0) * O a x x_1 x_2 = ∑ x ∈ range M, (∑ x_1 ∈ range M, La a x_1 * O a x x_1 x - ξ * O a x a x - if x < 3 then z * O a x a x else 0)
    exact sc fun b q => by simp [q, sub_mul, dl, p, add_mul]; /-> b : ℕ;  q : b < M  ⊢ ∑ x ∈ range M, La a x * O a b x b - (ξ * O a b a b + if b < 3 then z * O a b a b else 0) = ∑ x ∈ range M, La a x * O a b x b - ξ * O a b a b - if b < 3 then z * O a b a b else 0 -/ ring
  have R5 : ∑ a ∈ range M, ∑ c ∈ range M, dl a c * (10 * ξ + 5 * z + if a < 3 then 5 * z else 0) * g a c = (10 * ξ + 5 * z) * ∑ a ∈ range M, g a a + 5 * z * ∑ a ∈ range 3, g a a := by
    rw [mul_sum, mul_sum, ← c3, ← sum_add_distrib]; /-> ⊢ … = ∑ x ∈ range M, ((10 * ξ + 5 * z) * g x x + if x < 3 then 5 * z * g x x else 0) -/ exact sc fun a p => by simp [dl, p, add_mul]
  obtain ⟨n, rfl⟩ := Nat.exists_eq_add_of_le l.2.1
  --> n : ℕ;  l : 3 ≤ M ∧ M ≤ M + n ∧ M + n ≤ K;  hd : ∀ r < M + n, d r ≤ 5 * z
  --> E : 0 ≤ 30 - ∑ b ∈ range 3, 5 * g b b - ∑ a ∈ range (M + n), (5 * g a a - ∑ b ∈ range 3, O a b a b)
  --> ⊢ -30 * z - 30 * ξ - Z 0 0 ≤ ∑ p ∈ range K, ∑ q ∈ range K, (if p < M ∧ q < M then hP p q else if p = q ∧ p < M + n then -d p else 0) * g p q + (… + ∑ o ∈ range 3, ∑ r ∈ range (M + n), …)
  have R6 : ∑ p ∈ range K, ∑ q ∈ range K, (if p < M ∧ q < M then hP p q else if p = q ∧ p < M + n then -d p else 0) * g p q = ∑ p ∈ range M, ∑ q ∈ range M, hP p q * g p q + ∑ t ∈ range n, -d (M + t) * g (M + t) (M + t) := by
    rw [scut l.2.2 fun p _ h => sum_eq_zero fun q _ => by rw [if_neg (by omega), if_neg (by omega), zero_mul], sum_range_add]; congr 1
    --> ⊢ ∑ x ∈ range M, ∑ x_1 ∈ range K, (if x < M ∧ x_1 < M then hP x x_1 else if x = x_1 ∧ x < M + n then -d x else 0) * g x x_1 = …
    · exact sc fun p h => (scut mk fun q _ k => by rw [if_neg (by omega), if_neg (by omega), zero_mul]).trans (sc fun q k => by rw [if_pos ⟨h, k⟩])
    --> ⊢ ∑ x ∈ range n, ∑ x_1 ∈ range K, (if M + x < M ∧ x_1 < M then hP (M + x) x_1 else if M + x = x_1 ∧ M + x < M + n then -d (M + x) else 0) * g (M + x) x_1 = …
    · exact sc fun t h => by simp [h, show M + t < K by omega]
  have R7 : ∑ o ∈ range 3, ∑ r ∈ range (M + n), (if M ≤ r then d r / 5 else 0) * O r o r o = ∑ t ∈ range n, d (M + t) / 5 * ∑ o ∈ range 3, O (M + t) o (M + t) o := by
    rw [sum_comm, sum_range_add, sum_eq_zero fun r h => by simp [not_le.2 (mem_range.1 h)]]; /-> ⊢ 0 + ∑ x ∈ range n, ∑ x_1 ∈ range 3, (if M ≤ M + x then d (M + x) / 5 else 0) * O (M + x) x_1 (M + x) x_1 = … -/ simp [mul_sum]
  have F : 0 ≤ ∑ t ∈ range n, (z * (5 * g (M + t) (M + t) - ∑ o ∈ range 3, O (M + t) o (M + t) o) + -d (M + t) * g (M + t) (M + t) + d (M + t) / 5 * ∑ o ∈ range 3, O (M + t) o (M + t) o) := sum_nonneg fun t h => by
    --> t : ℕ;  h : t ∈ range n
    --> ⊢ 0 ≤ z * (5 * g (M + t) (M + t) - ∑ o ∈ range 3, O (M + t) o (M + t) o) + -d (M + t) * g (M + t) (M + t) + d (M + t) / 5 * ∑ o ∈ range 3, O (M + t) o (M + t) o
    have x := r.f1 3 (by omega) {M + t} fun _ => 1
    --> x : 0 ≤ ∑ a ∈ {M + t}, ∑ c ∈ {M + t}, 1 * 1 * (5 * g a c - ∑ b ∈ range 3, O a b c b)
    simp only [sum_singleton] at x
    --> x : 0 ≤ 1 * 1 * (5 * g (M + t) (M + t) - ∑ b ∈ range 3, O (M + t) b (M + t) b)
    linear_combination mul_nonneg x (sub_nonneg.2 (hd (M + t) (by have := mem_range.1 h; omega))) / 5
  rw [sum_range_add] at E
  --> E : 0 ≤ 30 - ∑ b ∈ range 3, 5 * g b b - (∑ x ∈ range M, (5 * g x x - ∑ b ∈ range 3, O x b x b) + ∑ x ∈ range n, (5 * g (M + x) (M + x) - ∑ b ∈ range 3, O (M + x) b (M + x) b))
  rw [R6, R7]; simp only [h1, h2, sub_mul, Sq, sum_sub_distrib]; rw [R5]
  simp only [Sq] at A B R1 R2 R3 R4; rw [R4]
  --> A : 0 ≤ … + ∑ x ∈ range M, ∑ x_1 ∈ range M, ∑ x_2 ∈ range M, ∑ x_3 ∈ range M, Z (i x x_1) (i x_2 x_3) * (dl x x_2 * g x_1 x_3 + O x_1 x_2 x x_3)
  --> B : 0 ≤ ∑ x ∈ range M, ∑ x_1 ∈ range M, ∑ x_2 ∈ range M, ∑ x_3 ∈ range M, T (i x x_1) (i x_2 x_3) * (3 * (dl x x_2 * g x_1 x_3) - O x_1 x_2 x x_3 - 2 * O x_1 x_2 x_3 x)
  --> R1 : ∀ (Z : ℕ → ℕ → ℝ), ∑ x ∈ range M, ∑ x_1 ∈ range M, ∑ x_2 ∈ range M, ∑ x_3 ∈ range M, Z (i x x_1) (i x_2 x_3) * (dl x x_2 * g x_1 x_3) = …
  --> R2 : ∀ (Z : ℕ → ℕ → ℝ), ∑ x ∈ range M, ∑ x_1 ∈ range M, ∑ x_2 ∈ range M, ∑ x_3 ∈ range M, Z (i x x_1) (i x_2 x_3) * O x_1 x_2 x x_3 = ∑ x ∈ range M, ∑ x_1 ∈ range M, ∑ x_2 ∈ range M, ∑ x_3 ∈ range M, Z (i x_2 x) (i x_1 x_3) * O x x_1 x_2 x_3
  --> R3 : ∑ x ∈ range M, ∑ x_1 ∈ range M, ∑ x_2 ∈ range M, ∑ x_3 ∈ range M, T (i x x_1) (i x_2 x_3) * O x_1 x_2 x_3 x = ∑ x ∈ range M, ∑ x_1 ∈ range M, ∑ x_2 ∈ range M, ∑ x_3 ∈ range M, T (i x_3 x) (i x_1 x_2) * O x x_1 x_2 x_3
  --> R4 : ∑ x ∈ range M, ∑ x_1 ∈ range M, ∑ x_2 ∈ range M, ∑ x_3 ∈ range M, (if x_1 = x_3 then La x x_2 - dl x x_2 * (ξ + if x_1 < 3 then z else 0) else 0) * O x x_1 x_2 x_3 = …
  --> ⊢ (long)
  simp only [mul_add, mul_sub, add_mul, mul_assoc, mul_left_comm (T _ _) (3:ℝ), mul_left_comm (T _ _) (2:ℝ), mul_left_comm (La _ _) (5:ℝ), sum_add_distrib, sum_sub_distrib, ← mul_sum] at A B C D E F ⊢
  --> A : 0 ≤ … + (∑ x ∈ range M, ∑ x_1 ∈ range M, ∑ x_2 ∈ range M, ∑ x_3 ∈ range M, Z (i x x_1) (i x_2 x_3) * (dl x x_2 * g x_1 x_3) + ∑ x ∈ range M, ∑ x_1 ∈ range M, ∑ x_2 ∈ range M, ∑ x_3 ∈ range M, Z (i x x_1) (i x_2 x_3) * O x_1 x_2 x x_3)
  --> B : 0 ≤ 3 * ∑ i_1 ∈ range M, ∑ i_2 ∈ range M, ∑ i_3 ∈ range M, ∑ i_4 ∈ range M, T (i i_1 i_2) (i i_3 i_4) * (dl i_1 i_3 * g i_2 i_4) - ∑ x ∈ range M, ∑ x_1 ∈ range M, ∑ x_2 ∈ range M, ∑ x_3 ∈ range M, T (i x x_1) (i x_2 x_3) * O x_1 x_2 x x_3 - 2 * ∑ i_1 ∈ range M, ∑ i_2 ∈ range M, ∑ i_3 ∈ range M, ∑ i_4 ∈ range M, T (i i_1 i_2) (i i_3 i_4) * O i_2 i_3 i_4 i_1
  --> C : 0 ≤ 5 * ∑ i ∈ range M, ∑ i_1 ∈ range M, La i i_1 * g i i_1 - ∑ x ∈ range M, ∑ x_1 ∈ range M, La x x_1 * ∑ b ∈ range M, O x b x_1 b
  --> D : 0 ≤ 30 - 5 * ∑ i ∈ range M, g i i - (5 * ∑ i ∈ range M, g i i - ∑ x ∈ range M, ∑ b ∈ range M, O x b x b)
  --> E : 0 ≤ 30 - 5 * ∑ i ∈ range 3, g i i - (5 * ∑ i ∈ range M, g i i - ∑ x ∈ range M, ∑ b ∈ range 3, O x b x b + (5 * ∑ i ∈ range n, g (M + i) (M + i) - ∑ x ∈ range n, …))
  --> F : 0 ≤ z * (5 * ∑ i ∈ range n, g (M + i) (M + i)) - z * ∑ i ∈ range n, ∑ o ∈ range 3, O (M + i) o (M + i) o + ∑ x ∈ range n, -d (M + x) * g (M + x) (M + x) + ∑ x ∈ range n, d (M + x) / 5 * ∑ o ∈ range 3, O (M + x) o (M + x) o
  --> ⊢ (long)
  linarith [R1 Z, R1 T, R2 Z, R2 T, mul_nonneg p.1 D, mul_nonneg p.2 E]
lemma lower2 {N e K M L W U} (o : ON e K) (k0 : 0 < K) (h : ℕ → ℕ → ℝ) (κ B : ℝ)
    (h1 : ∀ f : NS, QF K h (fun p => BS (e p) f) (fun p => BS (e p) f) ≤ BH N f f + κ * BS f f) (p : TW M L W U e 1) (q : TW M L W U e (-1))
    (h3 : ∀ g O, RD K g O → B ≤ ∑ p ∈ range K, ∑ q ∈ range K, h p q * g p q + (Sq M (fun a b c d => W a b c d * O a b c d) + ∑ o ∈ range 3, ∑ r ∈ range L, U r * O r o r o))
    (u) (st : (Mo N).IsState u) : B - 6 * κ + nuclearRepulsion (nuc N) ≤ (Mo N).energy u := by
  refine lower o k0 ((RR M M ×ˢ RR M M).disjSum (RR 3 L)) (Sum.elim (·.1.1) (·.2)) (Sum.elim (·.1.2) (·.1)) (Sum.elim (·.2.1) (·.2)) (Sum.elim (·.2.2) (·.1)) (Sum.elim (fun t => W t.1.1 t.1.2 t.2.1 t.2.2) fun t => U t.2) h κ B (fun f => ?_) (fun F d => ?_) (fun g O r => ?_) u st
  --> f : ↥NS
  --> ⊢ ∑ p ∈ range K, ∑ q ∈ range K, h p q * ((BS (e p)) f * (BS (e q)) f) ≤ BH N f f + κ * (BS f) f
  · simpa only [QF_e, mul_comm (h _ _)] using h1 f
  --> F : Space × Space → ℝ;  d : Dom en2 F  ⊢ (long)
  · simp only [mul_add]; rw [sum_add_distrib]; simpa only [TB, sum_disjSum, sum_product, Sum.elim_inl, Sum.elim_inr] using spin2 p q d
  --> g : ℕ → ℕ → ℝ;  O : ℕ → ℕ → ℕ → ℕ → ℝ;  r : RD K g O
  --> ⊢ B ≤ ∑ p ∈ range K, ∑ q ∈ range K, h p q * g p q + ∑ t ∈ (RR M M ×ˢ RR M M).disjSum (RR 3 L), Sum.elim (fun t => W t.1.1 t.1.2 t.2.1 t.2.2) (fun t => U t.2) t * O (Sum.elim (fun x => x.1.1) (fun x => x.2) t) (Sum.elim (fun x => x.1.2) (fun x => x.1) t) (Sum.elim (fun x => x.2.1) (fun x => x.2) t) (Sum.elim (fun x => x.2.2) (fun x => x.1) t)
  · simpa only [Sq, sum_disjSum, sum_product, Sum.elim_inl, Sum.elim_inr] using h3 g O r

-- Left out here: 61 repetitive declarations (f_pix, f_UA_bas, f_UA_grp, …, f_B_Mpsd).
open Numerics

lemma ki_e {a} (h : 0 < a) (r) : ki a r = Ki a r := by
  simp only [ki]; split_ifs with p
  --> p : 1234567e-16 < r  ⊢ erf (√r * √a) / √r = Ki a r
  · rw [Ki_e (by linarith)]
  --> p : ¬1234567e-16 < r  ⊢ 2 / rpi * √a * boys 0 (r * a) = Ki a r
  · rw [Ki_b h, rpi]
lemma kr_e {a} (h : 0 < a) (r) : kr a r = Kr a r := by rw [kr, ki_e h]; /-> ⊢ (r + 1 / (2 * a)) * Ki a r + rexp (-r * a) / (rpi * √a) = Kr a r -/ rfl
lemma de_e : de = dl := rfl
lemma zn_e : zn = ZN := rfl
lemma pix_e (h : Facts) {m a b : ℕ} (p : m < 400 ∧ a < m ∧ b < 400) (f : ℕ → ℕ → ℝ) (s : ∀ a b, f a b = f b a) : f (pa m (pix m a b)) (pb m (pix m a b)) = f a b := by
  obtain ⟨x, y⟩ := f_pix h m p.1 a p.2.1 b p.2.2; /-> x : pa m (pix m a b) = min a b;  y : pb m (pix m a b) = max a b -/ rw [x, y, mmx f s]
lemma pix_b (h : Facts) (m a b : ℕ) (p : m < 400 ∧ a < m ∧ b < 400) : pa m (pix m a b) = min a b ∧ pb m (pix m a b) = max a b := f_pix h m p.1 a p.2.1 b p.2.2
lemma rnd_l (n : ℕ → ℕ) (x : ℕ → ℝ) (p : ∀ d, 0 ≤ x d) (h : ∀ d < 3, n d = 0 ∨ (n d : ℝ) ≤ ((if d = 0 then 67108864 else 2097152 : ℕ) : ℝ) * x d) : ((n 0 * n 1 / 2097152 * n 2 : ℕ) : ℝ) / 140737488355328 ≤ x 0 * x 1 * x 2 := by
  have := mul3 (fun d => n d) (fun d => ((if d = 0 then 67108864 else 2097152 : ℕ) : ℝ) * x d) fun d q => ⟨by positivity, (h d q).elim (fun e => by have := p d; rw [e, Nat.cast_zero]; positivity) id⟩
  --> this : ↑(n 0) * ↑(n 1) * ↑(n 2) ≤ ↑(if 0 = 0 then 67108864 else 2097152) * x 0 * (↑(if 1 = 0 then 67108864 else 2097152) * x 1) * (↑(if 2 = 0 then 67108864 else 2097152) * x 2)
  have k := mul_le_mul_of_nonneg_right (Nat.cast_div_le (α := ℝ) (m := n 0 * n 1) (n := 2097152)) (Nat.cast_nonneg (n 2))
  --> k : ↑(n 0 * n 1 / 2097152) * ↑(n 2) ≤ ↑(n 0 * n 1) / ↑2097152 * ↑(n 2)
  norm_num at this; push_cast at k ⊢; /-> this : ↑(n 0) * ↑(n 1) * ↑(n 2) ≤ 67108864 * x 0 * (2097152 * x 1) * (2097152 * x 2);  k : ↑(n 0 * n 1 / 2097152) * ↑(n 2) ≤ ↑(n 0) * ↑(n 1) / 2097152 * ↑(n 2)  ⊢ ↑(n 0 * n 1 / 2097152) * ↑(n 2) / 140737488355328 ≤ x 0 * x 1 * x 2 -/ linarith
lemma rnd_u (n : ℕ → ℕ) (x : ℕ → ℝ) (p : ∀ d, 0 ≤ x d) (h : ∀ d < 3, 1048576 * x d ≤ n d) : x 0 * x 1 * x 2 ≤ ((n 0 * n 1 * n 2 : ℕ) : ℝ) / 1152921504606846976 := by
  have := mul3 (fun d => 1048576 * x d) (fun d => n d) fun d q => ⟨by linarith [p d], h d q⟩
  --> this : 1048576 * x 0 * (1048576 * x 1) * (1048576 * x 2) ≤ ↑(n 0) * ↑(n 1) * ↑(n 2)
  push_cast; /-> ⊢ x 0 * x 1 * x 2 ≤ ↑(n 0) * ↑(n 1) * ↑(n 2) / 1152921504606846976 -/ linarith
lemma pick {n : ℕ → ℕ} {p q r} (a : p < n 0 + 1) (b : q < n 1 + 1) (c : r < n 2 + 1) : ∃ j : ℕ → ℕ, p = j 0 ∧ q = j 1 ∧ r = j 2 ∧ ∀ d < 3, j d < n d + 1 :=
  ⟨fun d => if d = 0 then p else if d = 1 then q else r, rfl, rfl, rfl, fun d h => by interval_cases d <;> assumption⟩
lemma q6_e : q6 = p6 := rfl
lemma fin6 {α} [AddCommMonoid α] (f : ℕ → α) : ∑ i ∈ range 6, f i = ∑ i : Fin 6, f i := Finset.sum_range f
lemma LC_lin (n b) : IsLinearMap ℝ (LC n b) := ⟨fun x y => by simp [LC, add_smul, sum_add_distrib], fun c x => by simp [LC, mul_smul, smul_sum]⟩
lemma MV_lin (n b K c) : IsLinearMap ℝ fun X : ℕ → ℕ → ℝ => LC n b (MV K c X) :=
  ⟨fun x y => by simp [LC, MV, mul_add, add_smul, sum_add_distrib], fun t x => by simp only [LC, MV, smul_sum, smul_smul, mul_sum, Pi.smul_apply, smul_eq_mul, mul_left_comm]⟩
lemma s2_b : |2.55 / √2| ≤ 2.6 := by
  rw [abs_of_pos (by positivity)]; /-> ⊢ 2.55 / √2 ≤ 2.6 -/ exact (div_le_self (by norm_num) (by simp)).trans (by norm_num)
lemma nuA_b (m k) : |nuA m k| ≤ 2.6 := by unfold nuA; split_ifs; norm_num; exact s2_b; rw [abs_neg]; /-> h✝¹ : ¬(m = 0 ∨ k = 2);  h✝ : ¬(m = 1 ∨ k = 0)  ⊢ |2.55 / √2| ≤ 2.6 -/ exact s2_b
lemma nuB_b (m k) : |nuB m k| ≤ 2.6 := by unfold nuB; /-> ⊢ |if m = 0 ∨ k ≠ 2 then 0 else if m = 1 then 2.507 else -2.507| ≤ 2.6 -/ split_ifs <;> norm_num [abs_le]
lemma nuA_s (x) : Vr nuA x = Vr nuA fun d => fo d (x d) := by
  simp [Vr, s3, nuA, fo, ZN]; rcases abs_choice (x 1) with h | h <;> rw [h]; ring_nf
lemma nuB_s (x) : Vr nuB x = Vr nuB fun d => fo d (x d) := by
  simp [Vr, s3, nuB, fo, ZN]; rcases abs_choice (x 2) with h | h <;> rw [h]; /-> h : |x 2| = -x 2  ⊢ 4 * (√(x 0 ^ 2 + x 1 ^ 2 + x 2 ^ 2 + 2e-4 ^ 2))⁻¹ + (√(x 0 ^ 2 + x 1 ^ 2 + (x 2 - 2.507) ^ 2 + 2e-4 ^ 2))⁻¹ + (√(x 0 ^ 2 + x 1 ^ 2 + (x 2 + 2.507) ^ 2 + 2e-4 ^ 2))⁻¹ = 4 * (√(x 0 ^ 2 + x 1 ^ 2 + x 2 ^ 2 + 2e-4 ^ 2))⁻¹ + (√(x 0 ^ 2 + x 1 ^ 2 + (-x 2 - 2.507) ^ 2 + 2e-4 ^ 2))⁻¹ + (√(x 0 ^ 2 + x 1 ^ 2 + (-x 2 + 2.507) ^ 2 + 2e-4 ^ 2))⁻¹ -/ ring_nf
lemma geoA : nuc (fun c => pt (nuA c)) = geometryA := by
  have : (2.55 / √2 + 2.55 / √2) / √2 = 2.55 := by field_simp; /-> ⊢ 1 + 1 = √2 ^ 2 -/ norm_num
  simp [nuc, geometryA, pt, nuA, this]
lemma geoB : nuc (fun c => pt (nuB c)) = geometryB := by simp [nuc, geometryB, pt, nuB]
lemma pt_n (a b) : ‖pt a - pt b‖ = √(∑ k ∈ range 3, (a k - b k) ^ 2) := by rw [← pt_d, sqrt_sq (norm_nonneg _)]
lemma repA : |nuclearRepulsion geometryA - 3.4145517| ≤ 1e-7 := by
  have a : √(2601 / 400) = 2.55 := by rw [sqrt_eq_iff_eq_sq] <;> norm_num
  have b : 3.60624458 ≤ √(2601 / 200) := le_sqrt_of_sq_le (by norm_num)
  have c : √(2601 / 200) ≤ 3.60624459 := sqrt_le_iff.2 (by norm_num)
  have d := inv_anti₀ (by norm_num) b; have e := inv_anti₀ (by positivity) c
  --> d : (√(2601 / 200))⁻¹ ≤ 3.60624458⁻¹;  e : 3.60624459⁻¹ ≤ (√(2601 / 200))⁻¹
  have : nuclearRepulsion geometryA = 8 / √(2601 / 400) + (√(2601 / 200))⁻¹ := by
    simp [nuclearRepulsion, geometryA, EuclideanSpace.norm_eq, Fin.sum_univ_three, -sqrt_div, -sqrt_div']; /-> ⊢ 4 / √(2.55 ^ 2) + 4 / √(2.55 ^ 2) + (√(2.55 ^ 2 + 2.55 ^ 2))⁻¹ = 8 / √(2601 / 400) + (√(2601 / 200))⁻¹ -/ norm_num
  rw [this, a, abs_le]; /-> ⊢ -1e-7 ≤ 8 / 2.55 + (√(2601 / 200))⁻¹ - 3.4145517 ∧ 8 / 2.55 + (√(2601 / 200))⁻¹ - 3.4145517 ≤ 1e-7 -/ constructor <;> linarith
lemma repB : nuclearRepulsion geometryB = 8.5 / 2.507 := by
  simp [nuclearRepulsion, geometryB, EuclideanSpace.norm_eq, Fin.sum_univ_three]; /-> ⊢ 4 / √(2.507 ^ 2) + 4 / √(2.507 ^ 2) + (√((2.507 + 2.507) ^ 2))⁻¹ = 8.5 / 2.507 -/ norm_num
lemma sandw {g : List (ℝ × Space)} {a b} (l : ∀ u, (molecule 6 3 g).IsState u → a ≤ (molecule 6 3 g).energy u) (u : ∃ v, (molecule 6 3 g).IsState v ∧ (molecule 6 3 g).energy v < b) :
    a ≤ (molecule 6 3 g).groundEnergy ∧ (molecule 6 3 g).groundEnergy < b := by
  obtain ⟨v, s, e⟩ := u
  --> v : (Fin 6 → Space) → ℝ;  s : (molecule 6 3 g).IsState v;  e : (molecule 6 3 g).energy v < b
  have : a ∈ lowerBounds ((molecule 6 3 g).energy '' {ψ | (molecule 6 3 g).IsState ψ}) := by rintro _ ⟨u, h, rfl⟩; /-> u : (Fin 6 → Space) → ℝ;  h : u ∈ {ψ | (molecule 6 3 g).IsState ψ}  ⊢ a ≤ (molecule 6 3 g).energy u -/ exact l u h
  exact ⟨le_csInf ⟨_, v, s, rfl⟩ this, (csInf_le ⟨a, this⟩ ⟨v, s, rfl⟩).trans_lt e⟩

end
noncomputable section
open MeasureTheory Real Finset
set_option maxHeartbeats 1000000
open Numerics
set_option maxRecDepth 10000

def UA_B : Bas := ⟨114, 66, 4, UA_al, UA_ce, sg, chi, UA_C0, UA_C, UA_Lc, UA_pm, xr, UA_lab⟩
lemma UA_Bn : UA_B.n = 114 := rfl
lemma UA_BK : UA_B.K = 66 := rfl
lemma UA_BC : UA_B.C = UA_C := rfl
lemma UA_BS : UA_B.S = UA_S := rfl
lemma UA_Be (p) : UA_B.e p = LC 114 UA_B.b (UA_C p) := rfl
lemma UA_ok (h : Facts) : UA_B.Ok := ⟨(f_UA_bas h).1, (f_UA_bas h).2.1, (f_UA_bas h).2.2, (f_UA_grp h).1, (f_UA_grp h).2, f_UA_lc h,
  fun i j => by
    --> ⊢ UA_B.Lc i j = if j < i then (QF UA_B.n UA_B.S (UA_B.C0 i) (UA_B.C0 j) - ∑ k ∈ range j, UA_B.Lc i k * UA_B.Lc j k) / UA_B.Lc j j else if i = j then √(QF UA_B.n UA_B.S (UA_B.C0 i) (UA_B.C0 i) - ∑ k ∈ range j, UA_B.Lc i k * UA_B.Lc i k) else 0
    have e (p q) : QF UA_B.n UA_B.S (UA_B.C0 p) (UA_B.C0 q) = UA_S0 p q := by simp only [UA_S0, UA_SC, QF, UA_BS, UA_Bn]; /-> ⊢ ∑ a ∈ range 114, UA_B.C0 p a * ∑ b ∈ range 114, UA_S a b * UA_B.C0 q b = ∑ a ∈ range 114, UA_C0 p a * ∑ b ∈ range 114, UA_S a b * UA_C0 q b -/ rfl
    rw [e, e]; exact UA_Lc.eq_1 i j, fun p a => UA_C.eq_1 p a⟩
lemma UA_ap (h : Facts) {a} (p : a < 114) : 0 < UA_al a := (f_UA_bas h).1 a p
lemma UA_bs (h : Facts) (x y) : BS (LC 114 UA_B.b x) (LC 114 UA_B.b y) = QF 114 UA_S x y := (UA_ok h).bs x y
lemma UA_bt (h : Facts) (x y) : BT (LC 114 UA_B.b x) (LC 114 UA_B.b y) = QF 114 UA_Tk x y := (UA_ok h).bt x y
lemma UA_bv (h : Facts) (c x y) : BV (pt (nuA c)) (LC 114 UA_B.b x) (LC 114 UA_B.b y) = QF 114 (UA_Vn c) x y :=
  ((UA_ok h).bv _ x y).trans (QF_c (fun a p b q => by rw [UA_Vn, ki_e (add_pos (UA_ap h p) (UA_ap h q))]; rfl) _ _)
lemma UA_br (h : Facts) (c x y) : BR (pt (nuA c)) (LC 114 UA_B.b x) (LC 114 UA_B.b y) = QF 114 (UA_Rn c) x y :=
  ((UA_ok h).br _ x y).trans (QF_c (fun a p b q => by rw [UA_Rn, kr_e (add_pos (UA_ap h p) (UA_ap h q))]; rfl) _ _)

lemma UA_1half (h : Facts) {k p q} (a : k < 2271) (b : p < 66) (c : q < 66) : UA_1T3 k p q = UA_B.Hf Ki p q (UA_1ra k) (UA_1rb k) := by
  obtain ⟨_, _, u, v⟩ := f_UA_1sup h
  --> left✝¹ left✝ u v : ∀ p < 66, ∀ a < 114, a < 114 ∨ UA_C0 p a = 0
  rw [Bas.Hf, Bas.QF_cut (m := 114) (k := 114) (by rw [UA_Bn] <;> omega) (by rw [UA_Bn] <;> omega) ((UA_ok h).sup u p b) ((UA_ok h).sup v q c), sum_comm, UA_1T3]
  --> ⊢ ∑ d ∈ range 114, UA_C q d * UA_1T1 k p d = ∑ y ∈ range 114, ∑ x ∈ range 114, UA_B.C p x * UA_B.C q y * UA_B.I Ki (UA_1ra k) (UA_1rb k) x y
  refine sc fun d x => ?_
  --> d : ℕ;  x : d < 114
  --> ⊢ UA_C q d * UA_1T1 k p d = ∑ x ∈ range 114, UA_B.C p x * UA_B.C q d * UA_B.I Ki (UA_1ra k) (UA_1rb k) x d
  rw [UA_1T1, mul_sum]; refine sc fun c y => ?_
  --> c : ℕ;  y : c < 114
  --> ⊢ UA_C q d * (UA_C p c * UA_1I k (pix 114 c d)) = UA_B.C p c * UA_B.C q d * UA_B.I Ki (UA_1ra k) (UA_1rb k) c d
  have : UA_1I k (pix 114 c d) = UA_B.I Ki (UA_1ra k) (UA_1rb k) c d := by
    rw [← pix_e h (m := 114) (a := c) (b := d) (by omega) _ (UA_B.I_s _ _ _)]
    --> ⊢ UA_1I k (pix 114 c d) = UA_B.I Ki (UA_1ra k) (UA_1rb k) (pa 114 (pix 114 c d)) (pb 114 (pix 114 c d))
    have w := pix_b h 114 c d (by omega)
    --> w : pa 114 (pix 114 c d) = min c d ∧ pb 114 (pix 114 c d) = max c d
    generalize pix 114 c d = j at w
    --> j : ℕ;  w : pa 114 j = min c d ∧ pb 114 j = max c d
    --> ⊢ UA_1I k j = UA_B.I Ki (UA_1ra k) (UA_1rb k) (pa 114 j) (pb 114 j)
    have p1 := UA_ap h ((f_UA_1orb h).1 k a).1; have p2 := UA_ap h ((f_UA_1orb h).1 k a).2
    --> p1 : 0 < UA_al (UA_1ra k);  p2 : 0 < UA_al (UA_1rb k)
    have p3 := UA_ap h (a := pa 114 j) (by omega); have p4 := UA_ap h (a := pb 114 j) (by omega)
    --> p3 : 0 < UA_al (pa 114 j);  p4 : 0 < UA_al (pb 114 j)
    simp only [UA_1I, UA_1I0]; rw [ki_e (by positivity)]; /-> ⊢ UA_S (UA_1ra k) (UA_1rb k) * UA_S (pa 114 j) (pb 114 j) * Ki ((UA_al (UA_1ra k) + UA_al (UA_1rb k)) * (UA_al (pa 114 j) + UA_al (pb 114 j)) / (UA_al (UA_1ra k) + UA_al (UA_1rb k) + (UA_al (pa 114 j) + UA_al (pb 114 j)))) (∑ t ∈ range 3, (UA_1ml k t - UA_1mr j t) ^ 2) = … -/ rfl
  rw [this, UA_BC]; /-> ⊢ UA_C q d * (UA_C p c * UA_B.I Ki (UA_1ra k) (UA_1rb k) c d) = UA_C p c * UA_C q d * UA_B.I Ki (UA_1ra k) (UA_1rb k) c d -/ ring
lemma UA_1eri (h : Facts) (r s p q) (a : r < 66 ∧ s < 66 ∧ p < 66 ∧ q < 66 ∧ 0 ≤ q) (t : 1 = 0 ∨ pix 66 p q ≤ pix 66 r s) : UA_1E r s p q = E4 (fun x => 1 / ‖x‖) (UA_B.e r) (UA_B.e s) (UA_B.e p) (UA_B.e q) := by
  rw [← pix_e h (m := 66) (a := r) (b := s) (by omega) (fun r s => E4 (fun x => 1 / ‖x‖) (UA_B.e r) (UA_B.e s) (UA_B.e p) (UA_B.e q)) fun _ _ => E4_a ..,
    ← pix_e h (m := 66) (a := p) (b := q) (by omega) (fun p q => E4 (fun x => 1 / ‖x‖) _ _ (UA_B.e p) (UA_B.e q)) fun _ _ => E4_b .., UA_1E]
  --> ⊢ UA_1O (pix 66 r s) (pix 66 p q) = E4 (fun x => 1 / ‖x‖) (UA_B.e (pa 66 (pix 66 r s))) (UA_B.e (pb 66 (pix 66 r s))) (UA_B.e (pa 66 (pix 66 p q))) (UA_B.e (pb 66 (pix 66 p q)))
  have x := pix_b h 66 r s (by omega); have y := pix_b h 66 p q (by omega)
  --> x : pa 66 (pix 66 r s) = min r s ∧ pb 66 (pix 66 r s) = max r s
  --> y : pa 66 (pix 66 p q) = min p q ∧ pb 66 (pix 66 p q) = max p q
  generalize pix 66 r s = u, pix 66 p q = v at *
  --> u v : ℕ;  t : 1 = 0 ∨ v ≤ u;  x : pa 66 u = min r s ∧ pb 66 u = max r s
  --> y : pa 66 v = min p q ∧ pb 66 v = max p q
  --> ⊢ UA_1O u v = E4 (fun x => 1 / ‖x‖) (UA_B.e (pa 66 u)) (UA_B.e (pb 66 u)) (UA_B.e (pa 66 v)) (UA_B.e (pb 66 v))
  have k := UA_BK; have n := UA_Bn
  --> k : UA_B.K = 66;  n : UA_B.n = 114
  obtain ⟨s1, s2, -⟩ := f_UA_1sup h
  --> s1 s2 : ∀ p < 66, ∀ a < 114, a < 114 ∨ UA_C0 p a = 0
  rw [UA_1O]; refine ite_eq_iff'.2 ⟨fun l => ?_, fun l => ?_⟩
  --> l : pb 66 v < 0 ∨ 1 = 1 ∧ u < v ∨ xr (UA_lab (pa 66 u)) (UA_lab (pb 66 u)) ≠ xr (UA_lab (pa 66 v)) (UA_lab (pb 66 v))
  --> ⊢ 0 = E4 (fun x => 1 / ‖x‖) (UA_B.e (pa 66 u)) (UA_B.e (pb 66 u)) (UA_B.e (pa 66 v)) (UA_B.e (pb 66 v))
  · exact ((UA_ok h).ez ker_i (by omega) (by omega) (by omega) (by omega) ((l.resolve_left (by omega)).resolve_left (by omega))).1.symm
  --> l : ¬(pb 66 v < 0 ∨ 1 = 1 ∧ u < v ∨ xr (UA_lab (pa 66 u)) (UA_lab (pb 66 u)) ≠ xr (UA_lab (pa 66 v)) (UA_lab (pb 66 v)))
  --> ⊢ ∑ k ∈ range 2271, UA_1Wt u k * UA_1T2 v k = …
  rw [(UA_ok h).orb (na := 114) (nb := 114) (nk := 2271) (rp := UA_1rp) (gp := UA_1gp) (ra := UA_1ra) (rb := UA_1rb) ker_i (by omega) (by omega) (by omega) (by omega) (not_not.1 fun z => l (.inr (.inr z))) (by omega) (by omega) ((UA_ok h).sup s1 _ (by omega)) ((UA_ok h).sup s2 _ (by omega)) (f_UA_1orb h).2]
  --> ⊢ … = ∑ j ∈ range 2271, (↑(cnt 114 114 UA_1rp (2 * j)) * (UA_B.C (pa 66 u) (UA_1ra j) * UA_B.C (pb 66 u) (UA_1rb j)) + ↑(cnt 114 114 UA_1rp (2 * j + 1)) * (UA_B.C (pa 66 u) (UA_1rb j) * UA_B.C (pb 66 u) (UA_1ra j))) * UA_B.Hf Ki (pa 66 v) (pb 66 v) (UA_1ra j) (UA_1rb j)
  refine sc fun j w => ?_
  --> j : ℕ;  w : j < 2271  ⊢ UA_1Wt u j * UA_1T2 v j = …
  rw [UA_1T2, if_neg (by omega), UA_1half h w (by omega) (by omega), UA_1Wt, show UA_1cn = cnt 114 114 UA_1rp from rfl, UA_BC]
lemma UA_1erf (h : Facts) (r s p q) (a : r < 66 ∧ s < 66 ∧ p < 66 ∧ q < 66) : UA_1F r s p q = E4 (fun x => 1 / ‖x‖) (UA_B.e r) (UA_B.e s) (UA_B.e p) (UA_B.e q) := by
  rw [UA_1F]; split_ifs with l
  --> l : pix 66 r s < pix 66 p q
  --> ⊢ UA_1E p q r s = E4 (fun x => 1 / ‖x‖) (UA_B.e r) (UA_B.e s) (UA_B.e p) (UA_B.e q)
  · rw [UA_1eri h _ _ _ _ (by omega) (by omega), E4_c fun x y => by rw [norm_sub_rev]]
  --> l : ¬pix 66 r s < pix 66 p q
  --> ⊢ UA_1E r s p q = E4 (fun x => 1 / ‖x‖) (UA_B.e r) (UA_B.e s) (UA_B.e p) (UA_B.e q)
  · exact UA_1eri h _ _ _ _ (by omega) (by omega)

lemma UA_main (h : Facts) : ∃ v, (Mo fun c => pt (nuA c)).IsState v ∧ (Mo fun c => pt (nuA c)).energy v < -19.238747 + nuclearRepulsion (nuc fun c => pt (nuA c)) := by
  obtain ⟨a, b, c⟩ := f_UA_fin h
  --> a : ∀ d < 9000, ∀ k < 6, UA_oc d k < 66;  b : 0 < UA_eS;  c : UA_eH / UA_eS < -19.238747
  let I (d : ℕ) : I6 := fun k => UA_oc d k
  have J (f) (s : Fin 36) (m : Fin 6) : UA_oc f (q6 s m) = (I f ∘ PM s) m := by rw [q6_e, ← (PM_v s m).1]; /-> ⊢ UA_oc f ↑(PM s m) = (I f ∘ PM s) m -/ rfl
  have M (d f) (s : Fin 36) (m : Fin 6) : UA_mm d f s m = if I d m = (I f ∘ PM s) m then 0 else 1 := by rw [UA_mm, J]
  have S (s) : UA_sn s = sg6 s := by simp [UA_sn, sg6]
  have A (d f) (s : Fin 36) : ∑ m ∈ range 6, UA_ab f m (UA_oc d m) ≤ ∑ m, if I d m = (I f ∘ PM s) m then 0 else 1 := by
    rw [fin6]; refine sum_le_sum fun m _ => ?_
    --> m : Fin 6;  x✝ : m ∈ univ  ⊢ UA_ab f (↑m) (UA_oc d ↑m) ≤ if I d m = (I f ∘ PM s) m then 0 else 1
    rw [UA_ab]; split_ifs with x y <;> try omega
    --> x : (∑ s ∈ range 36, if UA_oc f (q6 s ↑m) = UA_oc d ↑m then 1 else 0) = 0;  y : I d m = (I f ∘ PM s) m
    --> ⊢ 1 ≤ 0
    have := sum_eq_zero_iff.1 x s (mem_range.2 s.2)
    --> this : (if UA_oc f (q6 ↑s ↑m) = UA_oc d ↑m then 1 else 0) = 0
    rw [J, if_pos y.symm] at this; /-> this : 1 = 0 -/ omega
  have eS : UA_eS = ∑ d ∈ range 9000, UA_co d * ∑ f ∈ range 9000, UA_co f * AS (KS (I d)) (I f) := by
    rw [UA_eS]; refine sc fun d _ => congrArg _ (sc fun f _ => ?_)
    --> d : ℕ;  x✝¹ : d < 9000;  f : ℕ;  x✝ : f < 9000
    --> ⊢ (if 0 < ∑ m ∈ range 6, UA_ab f m (UA_oc d m) then 0 else UA_co f * ∑ s ∈ range 36, if 0 < ∑ m ∈ range 6, UA_mm d f s m then 0 else UA_sn s) = UA_co f * AS (KS (I d)) (I f)
    rw [AS]; split_ifs with x
    --> x : 0 < ∑ m ∈ range 6, UA_ab f m (UA_oc d m)  ⊢ 0 = UA_co f * ∑ s, ↑(sg6 ↑s) * KS (I d) (I f ∘ PM s)
    · rw [sum_eq_zero fun s _ => by rw [KS_e, if_neg (x.trans_le (A d f s)).ne', mul_zero], mul_zero]
    --> x : ¬0 < ∑ m ∈ range 6, UA_ab f m (UA_oc d m)
    --> ⊢ (UA_co f * …) = UA_co f * ∑ s, ↑(sg6 ↑s) * KS (I d) (I f ∘ PM s)
    · rw [Finset.sum_range]; refine congrArg _ (sum_congr rfl fun s _ => ?_)
      --> s : Fin 36;  x✝ : s ∈ univ
      --> ⊢ (if 0 < ∑ m ∈ range 6, UA_mm d f (↑s) m then 0 else UA_sn ↑s) = ↑(sg6 ↑s) * KS (I d) (I f ∘ PM s)
      simp only [KS_e, fin6, M, S, pos_iff_ne_zero, ne_eq, ite_not, mul_ite, mul_one, mul_zero]
  have eH : UA_eH = ∑ d ∈ range 9000, UA_co d * ∑ f ∈ range 9000, UA_co f * AS (KH UA_h UA_1F (I d)) (I f) := by
    rw [UA_eH]; refine sc fun d _ => congrArg _ (sc fun f _ => ?_)
    --> d : ℕ;  x✝¹ : d < 9000;  f : ℕ;  x✝ : f < 9000
    --> ⊢ (if 2 < ∑ m ∈ range 6, UA_ab f m (UA_oc d m) then 0 else UA_co f * ∑ s ∈ range 36, if 2 < ∑ m ∈ range 6, UA_mm d f s m then 0 else UA_sn s * UA_kh d f s) = …
    rw [AS]; split_ifs with x
    --> x : 2 < ∑ m ∈ range 6, UA_ab f m (UA_oc d m)
    --> ⊢ 0 = UA_co f * ∑ s, ↑(sg6 ↑s) * KH UA_h UA_1F (I d) (I f ∘ PM s)
    · rw [sum_eq_zero fun s _ => by rw [KH_z _ _ _ _ (x.trans_le (A d f s)), mul_zero], mul_zero]
    --> x : ¬2 < ∑ m ∈ range 6, UA_ab f m (UA_oc d m)
    --> ⊢ (UA_co f * …) = UA_co f * ∑ s, ↑(sg6 ↑s) * KH UA_h UA_1F (I d) (I f ∘ PM s)
    · rw [Finset.sum_range]; refine congrArg _ (sum_congr rfl fun s _ => ?_)
      --> s : Fin 36;  x✝ : s ∈ univ
      --> ⊢ (if 2 < ∑ m ∈ range 6, UA_mm d f (↑s) m then 0 else UA_sn ↑s * UA_kh d f ↑s) = …
      simp only [fin6, M, S]; split_ifs with y
      --> y : 2 < ∑ x, if I d x = (I f ∘ PM s) x then 0 else 1
      --> ⊢ 0 = ↑(sg6 ↑s) * KH UA_h UA_1F (I d) (I f ∘ PM s)
      · rw [KH_z _ _ _ _ y, mul_zero]
      --> y : ¬2 < ∑ x, if I d x = (I f ∘ PM s) x then 0 else 1
      --> ⊢ ↑(sg6 ↑s) * UA_kh d f ↑s = ↑(sg6 ↑s) * KH UA_h UA_1F (I d) (I f ∘ PM s)
      · simp only [UA_kh, KH, mis_e, fin6, M, J, Fin.val_inj]; rfl
  rw [div_lt_iff₀ b, eH, eS] at c; rw [eS] at b
  --> b : 0 < ∑ d ∈ range 9000, UA_co d * ∑ f ∈ range 9000, UA_co f * AS (KS (I d)) (I f)
  --> c : ∑ d ∈ range 9000, UA_co d * ∑ f ∈ range 9000, UA_co f * AS (KH UA_h UA_1F (I d)) (I f) < -19.238747 * ∑ d ∈ range 9000, UA_co d * ∑ f ∈ range 9000, UA_co f * AS (KS (I d)) (I f)
  refine upper (K := 66) (UA_ok h).on UA_h UA_1F (fun p _ q _ => ?_) (fun p a q b r c s d => UA_1erf h _ _ _ _ ⟨a, b, c, d⟩) 9000 UA_co I (fun d p k => a d p k k.2) b c
  --> p : ℕ;  x✝¹ : p < 66;  q : ℕ;  x✝ : q < 66
  --> ⊢ UA_h p q = BH (fun c => pt (nuA c)) (UA_B.e p) (UA_B.e q)
  rw [show UA_h p q = QF 114 UA_Hp (UA_C p) (UA_C q) from rfl]; unfold UA_Hp
  --> ⊢ QF 114 (fun a b => 1 / 2 * UA_Tk a b - ∑ c ∈ range 3, zn c * UA_Vn c a b) (UA_C p) (UA_C q) = …
  simp only [BH, UA_Be, UA_bt h, UA_bv h, s3, QF_sub, QF_add, QF_mul, zn_e]

end
noncomputable section
open MeasureTheory Real Finset
set_option maxHeartbeats 1000000
open Numerics
set_option maxRecDepth 10000

def UB_B : Bas := ⟨114, 66, 8, UB_al, UB_ce, sg, chi, UB_C0, UB_C, UB_Lc, UB_pm, xr, UB_lab⟩
lemma UB_Bn : UB_B.n = 114 := rfl
lemma UB_BK : UB_B.K = 66 := rfl
lemma UB_BC : UB_B.C = UB_C := rfl
lemma UB_BS : UB_B.S = UB_S := rfl
lemma UB_Be (p) : UB_B.e p = LC 114 UB_B.b (UB_C p) := rfl
lemma UB_ok (h : Facts) : UB_B.Ok := ⟨(f_UB_bas h).1, (f_UB_bas h).2.1, (f_UB_bas h).2.2, (f_UB_grp h).1, (f_UB_grp h).2, f_UB_lc h,
  fun i j => by
    --> ⊢ UB_B.Lc i j = if j < i then (QF UB_B.n UB_B.S (UB_B.C0 i) (UB_B.C0 j) - ∑ k ∈ range j, UB_B.Lc i k * UB_B.Lc j k) / UB_B.Lc j j else if i = j then √(QF UB_B.n UB_B.S (UB_B.C0 i) (UB_B.C0 i) - ∑ k ∈ range j, UB_B.Lc i k * UB_B.Lc i k) else 0
    have e (p q) : QF UB_B.n UB_B.S (UB_B.C0 p) (UB_B.C0 q) = UB_S0 p q := by simp only [UB_S0, UB_SC, QF, UB_BS, UB_Bn]; /-> ⊢ ∑ a ∈ range 114, UB_B.C0 p a * ∑ b ∈ range 114, UB_S a b * UB_B.C0 q b = ∑ a ∈ range 114, UB_C0 p a * ∑ b ∈ range 114, UB_S a b * UB_C0 q b -/ rfl
    rw [e, e]; exact UB_Lc.eq_1 i j, fun p a => UB_C.eq_1 p a⟩
lemma UB_ap (h : Facts) {a} (p : a < 114) : 0 < UB_al a := (f_UB_bas h).1 a p
lemma UB_bs (h : Facts) (x y) : BS (LC 114 UB_B.b x) (LC 114 UB_B.b y) = QF 114 UB_S x y := (UB_ok h).bs x y
lemma UB_bt (h : Facts) (x y) : BT (LC 114 UB_B.b x) (LC 114 UB_B.b y) = QF 114 UB_Tk x y := (UB_ok h).bt x y
lemma UB_bv (h : Facts) (c x y) : BV (pt (nuB c)) (LC 114 UB_B.b x) (LC 114 UB_B.b y) = QF 114 (UB_Vn c) x y :=
  ((UB_ok h).bv _ x y).trans (QF_c (fun a p b q => by rw [UB_Vn, ki_e (add_pos (UB_ap h p) (UB_ap h q))]; rfl) _ _)
lemma UB_br (h : Facts) (c x y) : BR (pt (nuB c)) (LC 114 UB_B.b x) (LC 114 UB_B.b y) = QF 114 (UB_Rn c) x y :=
  ((UB_ok h).br _ x y).trans (QF_c (fun a p b q => by rw [UB_Rn, kr_e (add_pos (UB_ap h p) (UB_ap h q))]; rfl) _ _)

lemma UB_1half (h : Facts) {k p q} (a : k < 1495) (b : p < 66) (c : q < 66) : UB_1T3 k p q = UB_B.Hf Ki p q (UB_1ra k) (UB_1rb k) := by
  obtain ⟨_, _, u, v⟩ := f_UB_1sup h
  --> left✝¹ left✝ u v : ∀ p < 66, ∀ a < 114, a < 114 ∨ UB_C0 p a = 0
  rw [Bas.Hf, Bas.QF_cut (m := 114) (k := 114) (by rw [UB_Bn] <;> omega) (by rw [UB_Bn] <;> omega) ((UB_ok h).sup u p b) ((UB_ok h).sup v q c), sum_comm, UB_1T3]
  --> ⊢ ∑ d ∈ range 114, UB_C q d * UB_1T1 k p d = ∑ y ∈ range 114, ∑ x ∈ range 114, UB_B.C p x * UB_B.C q y * UB_B.I Ki (UB_1ra k) (UB_1rb k) x y
  refine sc fun d x => ?_
  --> d : ℕ;  x : d < 114
  --> ⊢ UB_C q d * UB_1T1 k p d = ∑ x ∈ range 114, UB_B.C p x * UB_B.C q d * UB_B.I Ki (UB_1ra k) (UB_1rb k) x d
  rw [UB_1T1, mul_sum]; refine sc fun c y => ?_
  --> c : ℕ;  y : c < 114
  --> ⊢ UB_C q d * (UB_C p c * UB_1I k (pix 114 c d)) = UB_B.C p c * UB_B.C q d * UB_B.I Ki (UB_1ra k) (UB_1rb k) c d
  have : UB_1I k (pix 114 c d) = UB_B.I Ki (UB_1ra k) (UB_1rb k) c d := by
    rw [← pix_e h (m := 114) (a := c) (b := d) (by omega) _ (UB_B.I_s _ _ _)]
    --> ⊢ UB_1I k (pix 114 c d) = UB_B.I Ki (UB_1ra k) (UB_1rb k) (pa 114 (pix 114 c d)) (pb 114 (pix 114 c d))
    have w := pix_b h 114 c d (by omega)
    --> w : pa 114 (pix 114 c d) = min c d ∧ pb 114 (pix 114 c d) = max c d
    generalize pix 114 c d = j at w
    --> j : ℕ;  w : pa 114 j = min c d ∧ pb 114 j = max c d
    --> ⊢ UB_1I k j = UB_B.I Ki (UB_1ra k) (UB_1rb k) (pa 114 j) (pb 114 j)
    have p1 := UB_ap h ((f_UB_1orb h).1 k a).1; have p2 := UB_ap h ((f_UB_1orb h).1 k a).2
    --> p1 : 0 < UB_al (UB_1ra k);  p2 : 0 < UB_al (UB_1rb k)
    have p3 := UB_ap h (a := pa 114 j) (by omega); have p4 := UB_ap h (a := pb 114 j) (by omega)
    --> p3 : 0 < UB_al (pa 114 j);  p4 : 0 < UB_al (pb 114 j)
    simp only [UB_1I, UB_1I0]; rw [ki_e (by positivity)]; /-> ⊢ UB_S (UB_1ra k) (UB_1rb k) * UB_S (pa 114 j) (pb 114 j) * Ki ((UB_al (UB_1ra k) + UB_al (UB_1rb k)) * (UB_al (pa 114 j) + UB_al (pb 114 j)) / (UB_al (UB_1ra k) + UB_al (UB_1rb k) + (UB_al (pa 114 j) + UB_al (pb 114 j)))) (∑ t ∈ range 3, (UB_1ml k t - UB_1mr j t) ^ 2) = … -/ rfl
  rw [this, UB_BC]; /-> ⊢ UB_C q d * (UB_C p c * UB_B.I Ki (UB_1ra k) (UB_1rb k) c d) = UB_C p c * UB_C q d * UB_B.I Ki (UB_1ra k) (UB_1rb k) c d -/ ring
lemma UB_1eri (h : Facts) (r s p q) (a : r < 66 ∧ s < 66 ∧ p < 66 ∧ q < 66 ∧ 0 ≤ q) (t : 1 = 0 ∨ pix 66 p q ≤ pix 66 r s) : UB_1E r s p q = E4 (fun x => 1 / ‖x‖) (UB_B.e r) (UB_B.e s) (UB_B.e p) (UB_B.e q) := by
  rw [← pix_e h (m := 66) (a := r) (b := s) (by omega) (fun r s => E4 (fun x => 1 / ‖x‖) (UB_B.e r) (UB_B.e s) (UB_B.e p) (UB_B.e q)) fun _ _ => E4_a ..,
    ← pix_e h (m := 66) (a := p) (b := q) (by omega) (fun p q => E4 (fun x => 1 / ‖x‖) _ _ (UB_B.e p) (UB_B.e q)) fun _ _ => E4_b .., UB_1E]
  --> ⊢ UB_1O (pix 66 r s) (pix 66 p q) = E4 (fun x => 1 / ‖x‖) (UB_B.e (pa 66 (pix 66 r s))) (UB_B.e (pb 66 (pix 66 r s))) (UB_B.e (pa 66 (pix 66 p q))) (UB_B.e (pb 66 (pix 66 p q)))
  have x := pix_b h 66 r s (by omega); have y := pix_b h 66 p q (by omega)
  --> x : pa 66 (pix 66 r s) = min r s ∧ pb 66 (pix 66 r s) = max r s
  --> y : pa 66 (pix 66 p q) = min p q ∧ pb 66 (pix 66 p q) = max p q
  generalize pix 66 r s = u, pix 66 p q = v at *
  --> u v : ℕ;  t : 1 = 0 ∨ v ≤ u;  x : pa 66 u = min r s ∧ pb 66 u = max r s
  --> y : pa 66 v = min p q ∧ pb 66 v = max p q
  --> ⊢ UB_1O u v = E4 (fun x => 1 / ‖x‖) (UB_B.e (pa 66 u)) (UB_B.e (pb 66 u)) (UB_B.e (pa 66 v)) (UB_B.e (pb 66 v))
  have k := UB_BK; have n := UB_Bn
  --> k : UB_B.K = 66;  n : UB_B.n = 114
  obtain ⟨s1, s2, -⟩ := f_UB_1sup h
  --> s1 s2 : ∀ p < 66, ∀ a < 114, a < 114 ∨ UB_C0 p a = 0
  rw [UB_1O]; refine ite_eq_iff'.2 ⟨fun l => ?_, fun l => ?_⟩
  --> l : pb 66 v < 0 ∨ 1 = 1 ∧ u < v ∨ xr (UB_lab (pa 66 u)) (UB_lab (pb 66 u)) ≠ xr (UB_lab (pa 66 v)) (UB_lab (pb 66 v))
  --> ⊢ 0 = E4 (fun x => 1 / ‖x‖) (UB_B.e (pa 66 u)) (UB_B.e (pb 66 u)) (UB_B.e (pa 66 v)) (UB_B.e (pb 66 v))
  · exact ((UB_ok h).ez ker_i (by omega) (by omega) (by omega) (by omega) ((l.resolve_left (by omega)).resolve_left (by omega))).1.symm
  --> l : ¬(pb 66 v < 0 ∨ 1 = 1 ∧ u < v ∨ xr (UB_lab (pa 66 u)) (UB_lab (pb 66 u)) ≠ xr (UB_lab (pa 66 v)) (UB_lab (pb 66 v)))
  --> ⊢ ∑ k ∈ range 1495, UB_1Wt u k * UB_1T2 v k = …
  rw [(UB_ok h).orb (na := 114) (nb := 114) (nk := 1495) (rp := UB_1rp) (gp := UB_1gp) (ra := UB_1ra) (rb := UB_1rb) ker_i (by omega) (by omega) (by omega) (by omega) (not_not.1 fun z => l (.inr (.inr z))) (by omega) (by omega) ((UB_ok h).sup s1 _ (by omega)) ((UB_ok h).sup s2 _ (by omega)) (f_UB_1orb h).2]
  --> ⊢ … = ∑ j ∈ range 1495, (↑(cnt 114 114 UB_1rp (2 * j)) * (UB_B.C (pa 66 u) (UB_1ra j) * UB_B.C (pb 66 u) (UB_1rb j)) + ↑(cnt 114 114 UB_1rp (2 * j + 1)) * (UB_B.C (pa 66 u) (UB_1rb j) * UB_B.C (pb 66 u) (UB_1ra j))) * UB_B.Hf Ki (pa 66 v) (pb 66 v) (UB_1ra j) (UB_1rb j)
  refine sc fun j w => ?_
  --> j : ℕ;  w : j < 1495  ⊢ UB_1Wt u j * UB_1T2 v j = …
  rw [UB_1T2, if_neg (by omega), UB_1half h w (by omega) (by omega), UB_1Wt, show UB_1cn = cnt 114 114 UB_1rp from rfl, UB_BC]
lemma UB_1erf (h : Facts) (r s p q) (a : r < 66 ∧ s < 66 ∧ p < 66 ∧ q < 66) : UB_1F r s p q = E4 (fun x => 1 / ‖x‖) (UB_B.e r) (UB_B.e s) (UB_B.e p) (UB_B.e q) := by
  rw [UB_1F]; split_ifs with l
  --> l : pix 66 r s < pix 66 p q
  --> ⊢ UB_1E p q r s = E4 (fun x => 1 / ‖x‖) (UB_B.e r) (UB_B.e s) (UB_B.e p) (UB_B.e q)
  · rw [UB_1eri h _ _ _ _ (by omega) (by omega), E4_c fun x y => by rw [norm_sub_rev]]
  --> l : ¬pix 66 r s < pix 66 p q
  --> ⊢ UB_1E r s p q = E4 (fun x => 1 / ‖x‖) (UB_B.e r) (UB_B.e s) (UB_B.e p) (UB_B.e q)
  · exact UB_1eri h _ _ _ _ (by omega) (by omega)

lemma UB_main (h : Facts) : ∃ v, (Mo fun c => pt (nuB c)).IsState v ∧ (Mo fun c => pt (nuB c)).energy v < -19.287162 + nuclearRepulsion (nuc fun c => pt (nuB c)) := by
  obtain ⟨a, b, c⟩ := f_UB_fin h
  --> a : ∀ d < 9000, ∀ k < 6, UB_oc d k < 66;  b : 0 < UB_eS;  c : UB_eH / UB_eS < -19.287162
  let I (d : ℕ) : I6 := fun k => UB_oc d k
  have J (f) (s : Fin 36) (m : Fin 6) : UB_oc f (q6 s m) = (I f ∘ PM s) m := by rw [q6_e, ← (PM_v s m).1]; /-> ⊢ UB_oc f ↑(PM s m) = (I f ∘ PM s) m -/ rfl
  have M (d f) (s : Fin 36) (m : Fin 6) : UB_mm d f s m = if I d m = (I f ∘ PM s) m then 0 else 1 := by rw [UB_mm, J]
  have S (s) : UB_sn s = sg6 s := by simp [UB_sn, sg6]
  have A (d f) (s : Fin 36) : ∑ m ∈ range 6, UB_ab f m (UB_oc d m) ≤ ∑ m, if I d m = (I f ∘ PM s) m then 0 else 1 := by
    rw [fin6]; refine sum_le_sum fun m _ => ?_
    --> m : Fin 6;  x✝ : m ∈ univ  ⊢ UB_ab f (↑m) (UB_oc d ↑m) ≤ if I d m = (I f ∘ PM s) m then 0 else 1
    rw [UB_ab]; split_ifs with x y <;> try omega
    --> x : (∑ s ∈ range 36, if UB_oc f (q6 s ↑m) = UB_oc d ↑m then 1 else 0) = 0;  y : I d m = (I f ∘ PM s) m
    --> ⊢ 1 ≤ 0
    have := sum_eq_zero_iff.1 x s (mem_range.2 s.2)
    --> this : (if UB_oc f (q6 ↑s ↑m) = UB_oc d ↑m then 1 else 0) = 0
    rw [J, if_pos y.symm] at this; omega
  have eS : UB_eS = ∑ d ∈ range 9000, UB_co d * ∑ f ∈ range 9000, UB_co f * AS (KS (I d)) (I f) := by
    rw [UB_eS]; refine sc fun d _ => congrArg _ (sc fun f _ => ?_)
    --> d : ℕ;  x✝¹ : d < 9000;  f : ℕ;  x✝ : f < 9000
    --> ⊢ (if 0 < ∑ m ∈ range 6, UB_ab f m (UB_oc d m) then 0 else UB_co f * ∑ s ∈ range 36, if 0 < ∑ m ∈ range 6, UB_mm d f s m then 0 else UB_sn s) = UB_co f * AS (KS (I d)) (I f)
    rw [AS]; split_ifs with x
    --> x : 0 < ∑ m ∈ range 6, UB_ab f m (UB_oc d m)  ⊢ 0 = UB_co f * ∑ s, ↑(sg6 ↑s) * KS (I d) (I f ∘ PM s)
    · rw [sum_eq_zero fun s _ => by rw [KS_e, if_neg (x.trans_le (A d f s)).ne', mul_zero], mul_zero]
    --> x : ¬0 < ∑ m ∈ range 6, UB_ab f m (UB_oc d m)
    --> ⊢ (UB_co f * …) = UB_co f * ∑ s, ↑(sg6 ↑s) * KS (I d) (I f ∘ PM s)
    · rw [Finset.sum_range]; refine congrArg _ (sum_congr rfl fun s _ => ?_)
      --> s : Fin 36;  x✝ : s ∈ univ
      --> ⊢ (if 0 < ∑ m ∈ range 6, UB_mm d f (↑s) m then 0 else UB_sn ↑s) = ↑(sg6 ↑s) * KS (I d) (I f ∘ PM s)
      simp only [KS_e, fin6, M, S, pos_iff_ne_zero, ne_eq, ite_not, mul_ite, mul_one, mul_zero]
  have eH : UB_eH = ∑ d ∈ range 9000, UB_co d * ∑ f ∈ range 9000, UB_co f * AS (KH UB_h UB_1F (I d)) (I f) := by
    rw [UB_eH]; refine sc fun d _ => congrArg _ (sc fun f _ => ?_)
    --> d : ℕ;  x✝¹ : d < 9000;  f : ℕ;  x✝ : f < 9000
    --> ⊢ (if 2 < ∑ m ∈ range 6, UB_ab f m (UB_oc d m) then 0 else UB_co f * ∑ s ∈ range 36, if 2 < ∑ m ∈ range 6, UB_mm d f s m then 0 else UB_sn s * UB_kh d f s) = …
    rw [AS]; split_ifs with x
    --> x : 2 < ∑ m ∈ range 6, UB_ab f m (UB_oc d m)
    --> ⊢ 0 = UB_co f * ∑ s, ↑(sg6 ↑s) * KH UB_h UB_1F (I d) (I f ∘ PM s)
    · rw [sum_eq_zero fun s _ => by rw [KH_z _ _ _ _ (x.trans_le (A d f s)), mul_zero], mul_zero]
    --> x : ¬2 < ∑ m ∈ range 6, UB_ab f m (UB_oc d m)
    --> ⊢ (UB_co f * …) = UB_co f * ∑ s, ↑(sg6 ↑s) * KH UB_h UB_1F (I d) (I f ∘ PM s)
    · rw [Finset.sum_range]; refine congrArg _ (sum_congr rfl fun s _ => ?_)
      --> s : Fin 36;  x✝ : s ∈ univ
      --> ⊢ (if 2 < ∑ m ∈ range 6, UB_mm d f (↑s) m then 0 else UB_sn ↑s * UB_kh d f ↑s) = …
      simp only [fin6, M, S]; split_ifs with y
      --> y : 2 < ∑ x, if I d x = (I f ∘ PM s) x then 0 else 1
      --> ⊢ 0 = ↑(sg6 ↑s) * KH UB_h UB_1F (I d) (I f ∘ PM s)
      · rw [KH_z _ _ _ _ y, mul_zero]
      --> y : ¬2 < ∑ x, if I d x = (I f ∘ PM s) x then 0 else 1
      --> ⊢ ↑(sg6 ↑s) * UB_kh d f ↑s = ↑(sg6 ↑s) * KH UB_h UB_1F (I d) (I f ∘ PM s)
      · simp only [UB_kh, KH, mis_e, fin6, M, J, Fin.val_inj]; rfl
  rw [div_lt_iff₀ b, eH, eS] at c; rw [eS] at b
  --> b : 0 < ∑ d ∈ range 9000, UB_co d * ∑ f ∈ range 9000, UB_co f * AS (KS (I d)) (I f)
  --> c : ∑ d ∈ range 9000, UB_co d * ∑ f ∈ range 9000, UB_co f * AS (KH UB_h UB_1F (I d)) (I f) < -19.287162 * ∑ d ∈ range 9000, UB_co d * ∑ f ∈ range 9000, UB_co f * AS (KS (I d)) (I f)
  refine upper (K := 66) (UB_ok h).on UB_h UB_1F (fun p _ q _ => ?_) (fun p a q b r c s d => UB_1erf h _ _ _ _ ⟨a, b, c, d⟩) 9000 UB_co I (fun d p k => a d p k k.2) b c
  --> p : ℕ;  x✝¹ : p < 66;  q : ℕ;  x✝ : q < 66
  --> ⊢ UB_h p q = BH (fun c => pt (nuB c)) (UB_B.e p) (UB_B.e q)
  rw [show UB_h p q = QF 114 UB_Hp (UB_C p) (UB_C q) from rfl]; unfold UB_Hp
  --> ⊢ QF 114 (fun a b => 1 / 2 * UB_Tk a b - ∑ c ∈ range 3, zn c * UB_Vn c a b) (UB_C p) (UB_C q) = …
  simp only [BH, UB_Be, UB_bt h, UB_bv h, s3, QF_sub, QF_add, QF_mul, zn_e]

end
noncomputable section
open MeasureTheory Real Finset
set_option maxHeartbeats 1000000
open Numerics
set_option maxRecDepth 10000

def A_B : Bas := ⟨1594, 329, 4, A_al, A_ce, sg, chi, A_C0, A_C, A_Lc, A_pm, xr, A_lab⟩
lemma A_Bn : A_B.n = 1594 := rfl
lemma A_BK : A_B.K = 329 := rfl
lemma A_BC : A_B.C = A_C := rfl
lemma A_BS : A_B.S = A_S := rfl
lemma A_Be (p) : A_B.e p = LC 1594 A_B.b (A_C p) := rfl
lemma A_ok (h : Facts) : A_B.Ok := ⟨(f_A_bas h).1, (f_A_bas h).2.1, (f_A_bas h).2.2, (f_A_grp h).1, (f_A_grp h).2, f_A_lc h,
  fun i j => by
    --> ⊢ A_B.Lc i j = if j < i then (QF A_B.n A_B.S (A_B.C0 i) (A_B.C0 j) - ∑ k ∈ range j, A_B.Lc i k * A_B.Lc j k) / A_B.Lc j j else if i = j then √(QF A_B.n A_B.S (A_B.C0 i) (A_B.C0 i) - ∑ k ∈ range j, A_B.Lc i k * A_B.Lc i k) else 0
    have e (p q) : QF A_B.n A_B.S (A_B.C0 p) (A_B.C0 q) = A_S0 p q := by simp only [A_S0, A_SC, QF, A_BS, A_Bn]; /-> ⊢ ∑ a ∈ range 1594, A_B.C0 p a * ∑ b ∈ range 1594, A_S a b * A_B.C0 q b = ∑ a ∈ range 1594, A_C0 p a * ∑ b ∈ range 1594, A_S a b * A_C0 q b -/ rfl
    rw [e, e]; exact A_Lc.eq_1 i j, fun p a => A_C.eq_1 p a⟩
lemma A_ap (h : Facts) {a} (p : a < 1594) : 0 < A_al a := (f_A_bas h).1 a p
lemma A_bs (h : Facts) (x y) : BS (LC 1594 A_B.b x) (LC 1594 A_B.b y) = QF 1594 A_S x y := (A_ok h).bs x y
lemma A_bt (h : Facts) (x y) : BT (LC 1594 A_B.b x) (LC 1594 A_B.b y) = QF 1594 A_Tk x y := (A_ok h).bt x y
lemma A_bv (h : Facts) (c x y) : BV (pt (nuA c)) (LC 1594 A_B.b x) (LC 1594 A_B.b y) = QF 1594 (A_Vn c) x y :=
  ((A_ok h).bv _ x y).trans (QF_c (fun a p b q => by rw [A_Vn, ki_e (add_pos (A_ap h p) (A_ap h q))]; rfl) _ _)
lemma A_br (h : Facts) (c x y) : BR (pt (nuA c)) (LC 1594 A_B.b x) (LC 1594 A_B.b y) = QF 1594 (A_Rn c) x y :=
  ((A_ok h).br _ x y).trans (QF_c (fun a p b q => by rw [A_Rn, kr_e (add_pos (A_ap h p) (A_ap h q))]; rfl) _ _)

lemma A_1half (h : Facts) {k p q} (a : k < 2424) (b : p < 70) (c : q < 70) : A_1T3 k p q = A_B.Hf Kr p q (A_1ra k) (A_1rb k) := by
  obtain ⟨_, _, u, v⟩ := f_A_1sup h
  --> left✝¹ left✝ u v : ∀ p < 70, ∀ a < 1594, a < 122 ∨ A_C0 p a = 0
  rw [Bas.Hf, Bas.QF_cut (m := 122) (k := 122) (by rw [A_Bn] <;> omega) (by rw [A_Bn] <;> omega) ((A_ok h).sup u p b) ((A_ok h).sup v q c), sum_comm, A_1T3]
  --> ⊢ ∑ d ∈ range 122, A_C q d * A_1T1 k p d = ∑ y ∈ range 122, ∑ x ∈ range 122, A_B.C p x * A_B.C q y * A_B.I Kr (A_1ra k) (A_1rb k) x y
  refine sc fun d x => ?_
  --> d : ℕ;  x : d < 122
  --> ⊢ A_C q d * A_1T1 k p d = ∑ x ∈ range 122, A_B.C p x * A_B.C q d * A_B.I Kr (A_1ra k) (A_1rb k) x d
  rw [A_1T1, mul_sum]; refine sc fun c y => ?_
  --> c : ℕ;  y : c < 122
  --> ⊢ A_C q d * (A_C p c * A_1I k (pix 122 c d)) = A_B.C p c * A_B.C q d * A_B.I Kr (A_1ra k) (A_1rb k) c d
  have : A_1I k (pix 122 c d) = A_B.I Kr (A_1ra k) (A_1rb k) c d := by
    rw [← pix_e h (m := 122) (a := c) (b := d) (by omega) _ (A_B.I_s _ _ _)]
    --> ⊢ A_1I k (pix 122 c d) = A_B.I Kr (A_1ra k) (A_1rb k) (pa 122 (pix 122 c d)) (pb 122 (pix 122 c d))
    have w := pix_b h 122 c d (by omega)
    --> w : pa 122 (pix 122 c d) = min c d ∧ pb 122 (pix 122 c d) = max c d
    generalize pix 122 c d = j at w
    --> j : ℕ;  w : pa 122 j = min c d ∧ pb 122 j = max c d
    --> ⊢ A_1I k j = A_B.I Kr (A_1ra k) (A_1rb k) (pa 122 j) (pb 122 j)
    have p1 := A_ap h ((f_A_1orb h).1 k a).1; have p2 := A_ap h ((f_A_1orb h).1 k a).2
    --> p1 : 0 < A_al (A_1ra k);  p2 : 0 < A_al (A_1rb k)
    have p3 := A_ap h (a := pa 122 j) (by omega); have p4 := A_ap h (a := pb 122 j) (by omega)
    --> p3 : 0 < A_al (pa 122 j);  p4 : 0 < A_al (pb 122 j)
    simp only [A_1I, A_1I0]; rw [kr_e (by positivity)]; /-> ⊢ A_S (A_1ra k) (A_1rb k) * A_S (pa 122 j) (pb 122 j) * Kr ((A_al (A_1ra k) + A_al (A_1rb k)) * (A_al (pa 122 j) + A_al (pb 122 j)) / (A_al (A_1ra k) + A_al (A_1rb k) + (A_al (pa 122 j) + A_al (pb 122 j)))) (∑ t ∈ range 3, (A_1ml k t - A_1mr j t) ^ 2) = … -/ rfl
  rw [this, A_BC]; /-> ⊢ A_C q d * (A_C p c * A_B.I Kr (A_1ra k) (A_1rb k) c d) = A_C p c * A_C q d * A_B.I Kr (A_1ra k) (A_1rb k) c d -/ ring
lemma A_1eri (h : Facts) (r s p q) (a : r < 70 ∧ s < 70 ∧ p < 70 ∧ q < 70 ∧ 0 ≤ q) (t : 1 = 0 ∨ pix 70 p q ≤ pix 70 r s) : A_1E r s p q = E4 (fun x => ‖x‖) (A_B.e r) (A_B.e s) (A_B.e p) (A_B.e q) := by
  rw [← pix_e h (m := 70) (a := r) (b := s) (by omega) (fun r s => E4 (fun x => ‖x‖) (A_B.e r) (A_B.e s) (A_B.e p) (A_B.e q)) fun _ _ => E4_a ..,
    ← pix_e h (m := 70) (a := p) (b := q) (by omega) (fun p q => E4 (fun x => ‖x‖) _ _ (A_B.e p) (A_B.e q)) fun _ _ => E4_b .., A_1E]
  --> ⊢ A_1O (pix 70 r s) (pix 70 p q) = E4 (fun x => ‖x‖) (A_B.e (pa 70 (pix 70 r s))) (A_B.e (pb 70 (pix 70 r s))) (A_B.e (pa 70 (pix 70 p q))) (A_B.e (pb 70 (pix 70 p q)))
  have x := pix_b h 70 r s (by omega); have y := pix_b h 70 p q (by omega)
  --> x : pa 70 (pix 70 r s) = min r s ∧ pb 70 (pix 70 r s) = max r s
  --> y : pa 70 (pix 70 p q) = min p q ∧ pb 70 (pix 70 p q) = max p q
  generalize pix 70 r s = u, pix 70 p q = v at *
  --> u v : ℕ;  t : 1 = 0 ∨ v ≤ u;  x : pa 70 u = min r s ∧ pb 70 u = max r s
  --> y : pa 70 v = min p q ∧ pb 70 v = max p q
  --> ⊢ A_1O u v = E4 (fun x => ‖x‖) (A_B.e (pa 70 u)) (A_B.e (pb 70 u)) (A_B.e (pa 70 v)) (A_B.e (pb 70 v))
  have k := A_BK; have n := A_Bn
  --> k : A_B.K = 329;  n : A_B.n = 1594
  obtain ⟨s1, s2, -⟩ := f_A_1sup h
  --> s1 s2 : ∀ p < 70, ∀ a < 1594, a < 122 ∨ A_C0 p a = 0
  rw [A_1O]; refine ite_eq_iff'.2 ⟨fun l => ?_, fun l => ?_⟩
  --> l : pb 70 v < 0 ∨ 1 = 1 ∧ u < v ∨ xr (A_lab (pa 70 u)) (A_lab (pb 70 u)) ≠ xr (A_lab (pa 70 v)) (A_lab (pb 70 v))
  --> ⊢ 0 = E4 (fun x => ‖x‖) (A_B.e (pa 70 u)) (A_B.e (pb 70 u)) (A_B.e (pa 70 v)) (A_B.e (pb 70 v))
  · exact ((A_ok h).ez ker_r (by omega) (by omega) (by omega) (by omega) ((l.resolve_left (by omega)).resolve_left (by omega))).1.symm
  --> l : ¬(pb 70 v < 0 ∨ 1 = 1 ∧ u < v ∨ xr (A_lab (pa 70 u)) (A_lab (pb 70 u)) ≠ xr (A_lab (pa 70 v)) (A_lab (pb 70 v)))
  --> ⊢ ∑ k ∈ range 2424, A_1Wt u k * A_1T2 v k = …
  rw [(A_ok h).orb (na := 122) (nb := 122) (nk := 2424) (rp := A_1rp) (gp := A_1gp) (ra := A_1ra) (rb := A_1rb) ker_r (by omega) (by omega) (by omega) (by omega) (not_not.1 fun z => l (.inr (.inr z))) (by omega) (by omega) ((A_ok h).sup s1 _ (by omega)) ((A_ok h).sup s2 _ (by omega)) (f_A_1orb h).2]
  --> ⊢ … = ∑ j ∈ range 2424, (↑(cnt 122 122 A_1rp (2 * j)) * (A_B.C (pa 70 u) (A_1ra j) * A_B.C (pb 70 u) (A_1rb j)) + ↑(cnt 122 122 A_1rp (2 * j + 1)) * (A_B.C (pa 70 u) (A_1rb j) * A_B.C (pb 70 u) (A_1ra j))) * A_B.Hf Kr (pa 70 v) (pb 70 v) (A_1ra j) (A_1rb j)
  refine sc fun j w => ?_
  --> j : ℕ;  w : j < 2424  ⊢ A_1Wt u j * A_1T2 v j = …
  rw [A_1T2, if_neg (by omega), A_1half h w (by omega) (by omega), A_1Wt, show A_1cn = cnt 122 122 A_1rp from rfl, A_BC]
lemma A_1erf (h : Facts) (r s p q) (a : r < 70 ∧ s < 70 ∧ p < 70 ∧ q < 70) : A_1F r s p q = E4 (fun x => ‖x‖) (A_B.e r) (A_B.e s) (A_B.e p) (A_B.e q) := by
  rw [A_1F]; split_ifs with l
  --> l : pix 70 r s < pix 70 p q
  --> ⊢ A_1E p q r s = E4 (fun x => ‖x‖) (A_B.e r) (A_B.e s) (A_B.e p) (A_B.e q)
  · rw [A_1eri h _ _ _ _ (by omega) (by omega), E4_c fun x y => by rw [norm_sub_rev]]
  --> l : ¬pix 70 r s < pix 70 p q
  --> ⊢ A_1E r s p q = E4 (fun x => ‖x‖) (A_B.e r) (A_B.e s) (A_B.e p) (A_B.e q)
  · exact A_1eri h _ _ _ _ (by omega) (by omega)

lemma A_2half (h : Facts) {k p q} (a : k < 569) (b : p < 70) (c : q < 205) : A_2T3 k p q = A_B.Hf Kr p q (A_2ra k) (A_2rb k) := …  -- left out, as it's much like another proof
lemma A_2eri (h : Facts) (r s p q) (a : r < 3 ∧ s < 70 ∧ p < 70 ∧ q < 205 ∧ 70 ≤ q) (t : 0 = 0 ∨ pix 70 p q ≤ pix 3 r s) : A_2E r s p q = E4 (fun x => ‖x‖) (A_B.e r) (A_B.e s) (A_B.e p) (A_B.e q) := …  -- left out, as it's much like another proof

lemma A_3half (h : Facts) {k p q} (a : k < 51) (b : p < 205) (c : q < 205) : A_3T3 k p q = A_B.Hf Kr p q (A_3ra k) (A_3rb k) := …  -- left out, as it's much like another proof
lemma A_3eri (h : Facts) (r s p q) (a : r < 3 ∧ s < 3 ∧ p < 205 ∧ q < 205 ∧ 70 ≤ q) (t : 0 = 0 ∨ pix 205 p q ≤ pix 3 r s) : A_3E r s p q = E4 (fun x => ‖x‖) (A_B.e r) (A_B.e s) (A_B.e p) (A_B.e q) := …  -- left out, as it's much like another proof

lemma A_4half (h : Facts) {k p q} (a : k < 1271) (b : p < 3) (c : q < 205) : A_4T3 k p q = A_B.Hf Kr p q (A_4ra k) (A_4rb k) := …  -- left out, as it's much like another proof
lemma A_4eri (h : Facts) (r s p q) (a : r < 3 ∧ s < 205 ∧ p < 3 ∧ q < 205 ∧ 0 ≤ q) (t : 1 = 0 ∨ pix 3 p q ≤ pix 3 r s) : A_4E r s p q = E4 (fun x => ‖x‖) (A_B.e r) (A_B.e s) (A_B.e p) (A_B.e q) := …  -- left out, as it's much like another proof
lemma A_4erf (h : Facts) (r s p q) (a : r < 3 ∧ s < 205 ∧ p < 3 ∧ q < 205) : A_4F r s p q = E4 (fun x => ‖x‖) (A_B.e r) (A_B.e s) (A_B.e p) (A_B.e q) := …  -- left out, as it's much like another proof

def A_Eb (a : ℕ) := Ef (A_al a) (pt (A_ce a))
lemma A_gb (h : Facts) (a) (p : a < 1594) (b) (q : b < 1594) : GI (A_Eb a) (A_Eb b) (A_Gbb a b) := by
  have p := A_ap h p; have q := A_ap h q
  --> p : 0 < A_al a;  q : 0 < A_al b
  rw [A_Gbb, ki_e (by positivity)]; /-> ⊢ GI (A_Eb a) (A_Eb b) (A_zb a * A_zb b * Ki (A_al a * A_al b / (A_al a + A_al b)) (A_dd a b) / p4A_) -/ exact GI.g p q _ _
lemma A_gp (h : Facts) (a) (p : a < 1594) (g : NS) : GI (A_Eb a) (pd · g.1) (BS (A_B.b a) g) := Ef_p (A_ap h p) _ g
lemma A_rl (h : Facts) {p q r} (a : p < A_Ln 0 + 1) (b : q < A_Ln 1 + 1) (c : r < A_Ln 2 + 1) (s l) : A_wsum p q r s l ≤ ∑ i ∈ range (min l (1066 - s)), A_Lg 0 p (s + i) * A_Lg 1 q (s + i) * A_Lg 2 r (s + i) := by
  obtain ⟨j, rfl, rfl, rfl, k⟩ := pick a b c
  --> j : ℕ → ℕ;  a : j 0 < A_Ln 0 + 1;  b : j 1 < A_Ln 1 + 1;  k : ∀ d < 3, j d < A_Ln d + 1
  --> c : j 2 < A_Ln 2 + 1
  --> ⊢ A_wsum (j 0) (j 1) (j 2) s l ≤ ∑ i ∈ range (min l (1066 - s)), A_Lg 0 (j 0) (s + i) * A_Lg 1 (j 1) (s + i) * A_Lg 2 (j 2) (s + i)
  rw [A_wsum, Nat.cast_sum, sum_div]; refine sum_le_sum fun i m => ?_
  --> i : ℕ;  m : i ∈ range (min l (1066 - s))
  --> ⊢ ↑(A_LN 0 (j 0) (s + i) * A_LN 1 (j 1) (s + i) / 2097152 * A_LN 2 (j 2) (s + i)) / 140737488355328 ≤ …
  have m : s + i < 1066 := by have := mem_range.1 m; /-> this : i < min l (1066 - s) -/ omega
  exact rnd_l (fun d => A_LN d (j d) (s + i)) (fun d => A_Lg d (j d) (s + i)) (fun d => by have := (f_A_mix h _ m).2.1; unfold A_Lg glo; positivity) fun d e => (f_A_rnd h).1 d e _ (k d e) _ m
lemma A_ru (h : Facts) (p) (a : p < A_Un 0 + 1) (q) (b : q < A_Un 1 + 1) (r) (c : r < A_Un 2 + 1) : ∑ i ∈ range 1066, A_Ug 0 p i * A_Ug 1 q i * A_Ug 2 r i ≤ 0.605 := by
  refine le_trans ?_ (f_A_ghi h p a q b r c)
  --> ⊢ … ≤ ↑(∑ i ∈ range 1066, A_UN 0 p i * A_UN 1 q i * A_UN 2 r i) / 1152921504606846976
  obtain ⟨j, rfl, rfl, rfl, k⟩ := pick a b c
  --> j : ℕ → ℕ;  a : j 0 < A_Un 0 + 1;  b : j 1 < A_Un 1 + 1;  k : ∀ d < 3, j d < A_Un d + 1
  --> c : j 2 < A_Un 2 + 1
  --> ⊢ ∑ i ∈ range 1066, A_Ug 0 (j 0) i * A_Ug 1 (j 1) i * A_Ug 2 (j 2) i ≤ ↑(∑ i ∈ range 1066, A_UN 0 (j 0) i * A_UN 1 (j 1) i * A_UN 2 (j 2) i) / 1152921504606846976
  rw [Nat.cast_sum, sum_div]; refine sum_le_sum fun i m => ?_
  --> i : ℕ;  m : i ∈ range 1066
  --> ⊢ … ≤ ↑(A_UN 0 (j 0) i * A_UN 1 (j 1) i * A_UN 2 (j 2) i) / 1152921504606846976
  have m := mem_range.1 m
  --> m : i < 1066
  exact rnd_u (fun d => A_UN d (j d) i) (fun d => A_Ug d (j d) i) (fun d => by obtain ⟨_, _, _⟩ := f_A_mix h _ m; unfold A_Ug ghi; positivity) fun d e => (f_A_rnd h).2 d e _ (k d e) _ m
lemma A_crude (h : Facts) (f : NS) : 1.05 * ∑ m ∈ range 3, ZN m * BV (pt (nuA m)) f f ≤ 0.32 * BS f f + 0.49 * BT f f + ∑ k ∈ range 329, BS (LC 1594 A_B.b (A_Cp k)) f ^ 2 := by
  have m := f_A_mix h
  --> m : ∀ i < 1066, 0 < A_ma i ∧ 0 < A_mw i ∧ ∀ k < 3, |A_mc i k| ≤ 23
  have mp (i) (p : i < 4 * 1066) : 0 < A_ma (i / 4) ∧ 0 < A_mw (i / 4) := ⟨(m _ (by omega)).1, (m _ (by omega)).2.1⟩
  have A := crude1 (J := 4 * 1066) (a := fun i => A_ma (i / 4)) (w := fun i => A_mw (i / 4)) (c := fun i => pt fun k => S4 i k * A_mc (i / 4) k) (N := fun m => pt (nuA m)) (κ := 0.32) (δ := 0.605) mp
    (mix_l (R := 23) (n := A_Ln) (X := A_Lx) (H := A_LH) (f_A_Lgrid h) m (by norm_num) A_Lg (fun _ _ _ => rfl) nuA nuA_b nuA_s A_qn (fun _ _ _ _ => rfl)
      fun p x q y r z => ⟨(f_A_glo h p x q y r z).1, _, _, (f_A_glo h p x q y r z).2.trans (add_le_add le_rfl (A_rl h x y z _ _))⟩)
    (mix_u (R := 23) (n := A_Un) (X := A_Ux) (H := A_UH) (f_A_Ugrid h) (by norm_num) m A_Ug (fun _ _ _ => rfl) (A_ru h)) f
  --> A : 1.05 * ∑ m ∈ range 3, ZN m * ((BV (pt (nuA m))) f) f ≤ 0.32 * (BS f) f + (0.605 / 2 + 504e-5) * (BT f) f + ∑ i ∈ range (4 * 1066), A_mw (i / 4) / Zg (A_ma (i / 4)) * (BS (G (A_ma (i / 4)) (pt fun k => S4 i k * A_mc (i / 4) k))) f ^ 2
  let P (i : ℕ) : NS := if i < 4 * 1066 then G (A_ma (i / 4)) (pt (A_fc i)) else LC 1594 A_B.b (A_Cp (i - 4 * 1066))
  let F (i : ℕ) := if i < 4 * 1066 then Ef (A_ma (i / 4)) (pt (A_fc i)) else LF 1594 A_Eb (A_Cp (i - 4 * 1066))
  have g (i j) (l : j ≤ i) : GI (F i) (F j) (A_Gall i j) := by
    simp only [F, A_Gall]; split_ifs with p q q
    --> p : i < 4 * 1066;  q : j < 4 * 1066
    --> ⊢ GI (Ef (A_ma (i / 4)) (pt (A_fc i))) (Ef (A_ma (j / 4)) (pt (A_fc j))) (A_Gff i j)
    · have p := (mp i p).1; have q := (mp j q).1
      --> p : 0 < A_ma (i / 4);  q : 0 < A_ma (j / 4)
      rw [A_Gff, ki_e (by positivity)]; /-> ⊢ GI (Ef (A_ma (i / 4)) (pt (A_fc i))) (Ef (A_ma (j / 4)) (pt (A_fc j))) (A_zf i * A_zf j * Ki (A_ma (i / 4) * A_ma (j / 4) / (A_ma (i / 4) + A_ma (j / 4))) (∑ k ∈ range 3, (A_fc i k - A_fc j k) ^ 2) / p4A_) -/ exact GI.g p q _ _
    --> p : i < 4 * 1066;  q : ¬j < 4 * 1066
    --> ⊢ GI (Ef (A_ma (i / 4)) (pt (A_fc i))) (LF 1594 A_Eb (A_Cp (j - 4 * 1066))) (A_Gff i j)
    · omega
    --> p : ¬i < 4 * 1066;  q : j < 4 * 1066
    --> ⊢ GI (LF 1594 A_Eb (A_Cp (i - 4 * 1066))) (Ef (A_ma (j / 4)) (pt (A_fc j))) (∑ b ∈ range 1594, A_Gfb j b * A_Cp (i - 4 * 1066) b)
    · refine (GI.r _ fun b r => ?_).s
      --> b : ℕ;  r : b < 1594  ⊢ GI (Ef (A_ma (j / 4)) (pt (A_fc j))) (A_Eb b) (A_Gfb j b)
      have p := (mp j q).1; have q := A_ap h r
      --> p : 0 < A_ma (j / 4);  q : 0 < A_al b
      rw [A_Gfb, ki_e (by positivity)]; /-> ⊢ GI (Ef (A_ma (j / 4)) (pt (A_fc j))) (A_Eb b) (A_zf j * A_zb b * Ki (A_ma (j / 4) * A_al b / (A_ma (j / 4) + A_al b)) (∑ k ∈ range 3, (A_fc j k - A_ce b k) ^ 2) / p4A_) -/ exact GI.g p q _ _
    --> p : ¬i < 4 * 1066;  q : ¬j < 4 * 1066
    --> ⊢ GI (LF 1594 A_Eb (A_Cp (i - 4 * 1066))) (LF 1594 A_Eb (A_Cp (j - 4 * 1066))) (∑ a ∈ range 1594, A_Cp (i - 4 * 1066) a * A_GC (j - 4 * 1066) a)
    · exact GI.l _ fun a p => by rw [A_GC]; /-> a : ℕ;  p : a < 1594  ⊢ GI (A_Eb a) (LF 1594 A_Eb (A_Cp (j - 4 * 1066))) (∑ b ∈ range 1594, A_Gbb a b * A_Cp (j - 4 * 1066) b) -/ exact GI.r _ (A_gb h a p)
  have B := crude2 (J := 4 * 1066) (K := 329) (θ := 0.18246) P (fun i j => A_Gall (max i j) (min i j)) (fun i k => A_us i * (A_Un2 i k - 32768)) (fun i => A_mw (i / 4) / Zg (A_ma (i / 4))) (by norm_num)
    (fun i p => div_pos (mp i p).2 (Zg_pos (mp i p).1)) (GI.dual (F := F) (fun i _ g => by
      --> i : ℕ;  x✝ : i < 4 * 1066 + 329;  g : ↥NS  ⊢ GI (F i) (fun x => pd x ↑g) ((BS (P i)) g)
      simp only [F, P]; split_ifs with p
      --> p : i < 4 * 1066
      --> ⊢ GI (Ef (A_ma (i / 4)) (pt (A_fc i))) (fun x => pd x ↑g) ((BS (G (A_ma (i / 4)) (pt (A_fc i)))) g)
      · exact Ef_p (mp i p).1 _ g
      --> p : ¬i < 4 * 1066
      --> ⊢ GI (LF 1594 A_Eb (A_Cp (i - 4 * 1066))) (fun x => pd x ↑g) ((BS (LC 1594 A_B.b (A_Cp (i - 4 * 1066)))) g)
      · rw [LC_l]; exact GI.l _ fun a p => A_gp h a p g) fun i _ j _ => by
      --> i : ℕ;  x✝¹ : i < 4 * 1066 + 329;  j : ℕ;  x✝ : j < 4 * 1066 + 329
      --> ⊢ GI (F i) (F j) (A_Gall (max i j) (min i j))
      rcases le_total i j with l | l
      --> l : i ≤ j
      · simpa [l] using (g j i l).s
      --> l : j ≤ i
      · simpa [l] using g i j l) (fun k => A_us (4 * 1066 + k)) (f_A_us h) (fun j k => by rw [A_Un2, if_neg (by omega)]; by_cases e : j = k <;> simp [e]; /-> j k : ℕ;  e : j = k  ⊢ A_us (4264 + k) * (32769 - 32768) = A_us (4264 + k) -/ norm_num)
    (fun x => (psd_q (f_A_crude h) x).trans_eq (QF_tri (fun i _ j l => by
      --> x : ℕ → ℝ;  i : ℕ;  x✝ : i < 4 * 1066 + 329;  j : ℕ;  l : j ≤ i  ⊢ (long)
      constructor
      --> ⊢ (if i = j then A_dg i else 0) - A_Gall i j + A_UU i j = (if i = j then if i < 4 * 1066 then 0.18246 / (A_mw (i / 4) / Zg (A_ma (i / 4))) else -0.18246 else 0) - A_Gall (max i j) (min i j) + ∑ k ∈ range 329, A_us i * (↑(A_Un2 i k) - 32768) * (A_us j * (↑(A_Un2 j k) - 32768))
      · rw [max_eq_left l, min_eq_right l, ← ndot, div_div_eq_mul_div]; /-> ⊢ … = (if i = j then if i < 4 * 1066 then 0.18246 * Zg (A_ma (i / 4)) / A_mw (i / 4) else -0.18246 else 0) - A_Gall i j + A_us i * A_us j * (↑(∑ k ∈ range 329, A_Un2 i k * A_Un2 j k + 329 * 32768 * 32768) - ↑(32768 * (∑ k ∈ range 329, A_Un2 i k + ∑ k ∈ range 329, A_Un2 j k))) -/ rfl
      · rw [max_comm, min_comm, sc fun k _ => mul_comm _ _]; by_cases e : i = j
        --> e : i = j  ⊢ (long)
        · rw [e]
        --> e : ¬i = j  ⊢ (long)
        · rw [if_neg e, if_neg (Ne.symm e)]) x)) f
  --> B : ∑ i ∈ range (4 * 1066), A_mw (i / 4) / Zg (A_ma (i / 4)) * (BS (P i)) f ^ 2 ≤ 0.18246 * (BT f) f + ∑ k ∈ range 329, (BS (P (4 * 1066 + k))) f ^ 2
  rw [sc (n := 4 * 1066) (g := fun i => A_mw (i / 4) / Zg (A_ma (i / 4)) * BS (G (A_ma (i / 4)) (pt fun k => S4 i k * A_mc (i / 4) k)) f ^ 2) fun i p => by simp only [P, if_pos p]; rfl] at B
  --> B : ∑ i ∈ range (4 * 1066), A_mw (i / 4) / Zg (A_ma (i / 4)) * (BS (G (A_ma (i / 4)) (pt fun k => S4 i k * A_mc (i / 4) k))) f ^ 2 ≤ …
  simp only [P, add_lt_iff_neg_left, Nat.not_lt_zero, if_false, Nat.add_sub_cancel_left] at B
  --> B : … ≤ 0.18246 * (BT f) f + ∑ x ∈ range 329, (BS (LC 1594 A_B.b (A_Cp x))) f ^ 2
  with_reducible linear_combination A + B
lemma A_one (h : Facts) (ψ : NS) : QF 329 A_hh (fun p => BS (A_B.e p) ψ) (fun p => BS (A_B.e p) ψ) ≤ BH (fun c => pt (nuA c)) ψ ψ + 0.32 * BS ψ ψ := by
  generalize hc : (fun p => BS (A_B.e p) ψ) = c
  --> c : ℕ → ℝ;  hc : (fun p => (BS (A_B.e p)) ψ) = c
  --> ⊢ QF 329 A_hh c c ≤ BH (fun c => pt (nuA c)) ψ ψ + 0.32 * (BS ψ) ψ
  have z := psd_q (f_A_one h) c
  --> z : 0 ≤ QF 329 (fun p q => A_Ht p q - A_hh p q) c c
  rw [QF_sub, sub_nonneg] at z
  --> z : QF 329 A_hh c c ≤ QF 329 A_Ht c c
  refine z.trans ?_
  --> ⊢ QF 329 A_Ht c c ≤ BH (fun c => pt (nuA c)) ψ ψ + 0.32 * (BS ψ) ψ
  have L := MV_lin 1594 A_B.b 329 c
  --> L : IsLinearMap ℝ fun X => LC 1594 A_B.b (MV 329 c X)
  obtain ⟨V, hV⟩ : ∃ V : (ℕ → ℕ → ℝ) →ₗ[ℝ] NS, ∀ X, V X = LC 1594 A_B.b (MV 329 c X) := ⟨L.mk' _, fun _ => rfl⟩
  have r := refine1 (fun c => pt (nuA c)) 0.32 _ (QF 1594 A_Gbb (MV 329 c A_fT) (MV 329 c A_fT)) ψ (V A_ph) (V A_y) (fun m => V (A_f m)) (V A_fT) (V A_uu)
    (by simp only [s3, ← V.map_smul, ← V.map_add, ← V.map_sub]; refine congrArg V ?_; ext p a; rw [A_fT, s3]; /-> p a : ℕ  ⊢ 2 * (A_y p a - 0.32 * A_ph p a + (zn 0 * A_f 0 p a + zn 1 * A_f 1 p a + zn 2 * A_f 2 p a)) = (2 • (A_y - 0.32 • A_ph + (ZN 0 • A_f 0 + ZN 1 • A_f 1 + ZN 2 • A_f 2))) p a -/ rfl)
    (by simp only [s3, ← V.map_smul, ← V.map_add]; refine congrArg V ?_; ext p a; rw [A_uu, s3]; /-> p a : ℕ  ⊢ -2 * A_y p a + 40 * (zn 0 * A_f 0 p a + zn 1 * A_f 1 p a + zn 2 * A_f 2 p a) + 50 * A_fT p a + 0.32 * A_ph p a = (-2 • A_y + 40 • (ZN 0 • A_f 0 + ZN 1 • A_f 1 + ZN 2 • A_f 2) + 50 • A_fT + 0.32 • A_ph) p a -/ rfl)
    (fun g => by rw [hV]; exact GI.dual (A_gp h) (A_gb h) _ g) (A_crude h _)
  --> r : -24.5 * (BT (V A_ph)) (V A_ph) - 21 * ∑ m ∈ range 3, ZN m * ((BV (pt (nuA m))) (V A_ph)) (V A_ph) + (BS (V A_uu)) (V A_ph) - 25 * QF 1594 A_Gbb (MV 329 c A_fT) (MV 329 c A_fT) - 20 * ∑ m ∈ range 3, ZN m * ((BR (pt (nuA m))) (V (A_f m))) (V (A_f m)) + 2 * (BS (V A_y)) ψ - ∑ k ∈ range 329, (BS (LC 1594 A_B.b (A_Cp k))) (ψ - V A_ph) ^ 2 ≤ BH (fun c => pt (nuA c)) ψ ψ + 0.32 * (BS ψ) ψ
  refine le_of_eq_of_le ?_ r
  --> ⊢ QF 329 A_Ht c c = -24.5 * (BT (V A_ph)) (V A_ph) - 21 * ∑ m ∈ range 3, ZN m * ((BV (pt (nuA m))) (V A_ph)) (V A_ph) + (BS (V A_uu)) (V A_ph) - 25 * QF 1594 A_Gbb (MV 329 c A_fT) (MV 329 c A_fT) - 20 * ∑ m ∈ range 3, ZN m * ((BR (pt (nuA m))) (V (A_f m))) (V (A_f m)) + 2 * (BS (V A_y)) ψ - ∑ k ∈ range 329, (BS (LC 1594 A_B.b (A_Cp k))) (ψ - V A_ph) ^ 2
  have E (x) : BS (LC 1594 A_B.b (MV 329 x A_C)) ψ = ∑ q ∈ range 329, x q * c q := by rw [LC_LC, LC_l, ← hc]; /-> ⊢ ∑ a ∈ range 329, x a * (BS (LC 1594 A_B.b (A_C a))) ψ = ∑ q ∈ range 329, x q * (fun p => (BS (A_B.e p)) ψ) q -/ simp only [A_Be]
  have Y : BS (V A_y) ψ = QF 329 A_Y c c := by
    rw [hV, LC_LC, LC_l, QF]; /-> ⊢ ∑ a ∈ range 329, c a * (BS (LC 1594 A_B.b (A_y a))) ψ = ∑ a ∈ range 329, c a * ∑ b ∈ range 329, A_Y a b * c b -/ exact sc fun p _ => by rw [show A_y p = MV 329 (A_Y p) A_C from funext fun a => by rw [A_y, MV], E]
  have X (k) : BS (LC 1594 A_B.b (A_Cp k)) (ψ - V A_ph) = ∑ p ∈ range 329, c p * A_er k p := by
    rw [map_sub, hV, A_bs h, QF_r, show BS (LC 1594 A_B.b (A_Cp k)) ψ = ∑ q ∈ range 329, A_Bm k q * c q by rw [show A_Cp k = MV 329 (A_Bm k) A_C from funext fun a => by rw [A_Cp, MV], E], ← sum_sub_distrib]; /-> ⊢ ∑ x ∈ range 329, (A_Bm k x * c x - QF 1594 A_S (A_Cp k) (A_ph x) * c x) = ∑ p ∈ range 329, c p * A_er k p -/ exact sc fun p _ => by rw [← sub_mul, mul_comm]; /-> p : ℕ;  x✝ : p < 329  ⊢ c p * (A_Bm k p - QF 1594 A_S (A_Cp k) (A_ph p)) = c p * A_er k p -/ rfl
  have H : A_Ht = fun p q => QF 1594 A_Ap (A_ph p) (A_ph q) + QF 1594 A_S (A_uu p) (A_ph q) - 25 * QF 1594 A_Gbb (A_fT p) (A_fT q) - 20 * ∑ m ∈ range 3, ZN m * QF 1594 (A_Rn m) (A_f m p) (A_f m q) + 2 * A_Y p q - ∑ k ∈ range 329, A_er k p * A_er k q := rfl
  rw [H, Y]; simp only [X]; unfold A_Ap
  --> ⊢ QF 329 (fun p q => QF 1594 (fun a b => -24.5 * A_Tk a b - 21 * ∑ c ∈ range 3, zn c * A_Vn c a b) (A_ph p) (A_ph q) + QF 1594 A_S (A_uu p) (A_ph q) - 25 * QF 1594 A_Gbb (A_fT p) (A_fT q) - 20 * ∑ m ∈ range 3, ZN m * QF 1594 (A_Rn m) (A_f m p) (A_f m q) + 2 * A_Y p q - ∑ k ∈ range 329, A_er k p * A_er k q) c c = … + 2 * QF 329 A_Y c c - ∑ x ∈ range 329, (∑ p ∈ range 329, c p * A_er x p) ^ 2
  simp only [hV, A_bs h, A_bt h, A_bv h, A_br h, QF_MV, s3, QF_add, QF_sub, QF_mul, QF_gr, zn_e]
lemma A_Sgram : Gram A_SZ := by
  have : A_SZ = fun k j => if A_Sl k = A_Sl j then ∑ t ∈ range (A_Sr (A_Sl k)), (A_Ss k * (A_Sd k t - 32768)) * (A_Ss j * (A_Sd j t - 32768)) else 0 := by
    ext k j; rw [A_SZ]; split_ifs with l
    --> k j : ℕ;  l : A_Sl k = A_Sl j
    --> ⊢ A_Ss k * A_Ss j * (↑(A_St k j + A_Sr (A_Sl k) * 32768 * 32768) - ↑(32768 * (A_Sm k + A_Sm j))) = …
    · rw [← ndot, A_St, if_pos l, A_Sm, A_Sm, ← l]
    --> k j : ℕ;  l : ¬A_Sl k = A_Sl j  ⊢ 0 = 0
    · rfl
  rw [this]; /-> ⊢ Gram fun k j => if A_Sl k = A_Sl j then ∑ t ∈ range (A_Sr (A_Sl k)), A_Ss k * (↑(A_Sd k t) - 32768) * (A_Ss j * (↑(A_Sd j t) - 32768)) else 0 -/ exact Gram.blk A_Sl A_Sr _ fun k => Nat.mod_lt _ (by omega)
lemma A_Tgram : Gram A_TZ := by
  have : A_TZ = fun k j => if A_Tl k = A_Tl j then ∑ t ∈ range (A_Tr (A_Tl k)), (A_Ts k * (A_Td k t - 32768)) * (A_Ts j * (A_Td j t - 32768)) else 0 := by
    ext k j; rw [A_TZ]; split_ifs with l
    --> k j : ℕ;  l : A_Tl k = A_Tl j
    --> ⊢ A_Ts k * A_Ts j * (↑(A_Tt k j + A_Tr (A_Tl k) * 32768 * 32768) - ↑(32768 * (A_Tm k + A_Tm j))) = …
    · rw [← ndot, A_Tt, if_pos l, A_Tm, A_Tm, ← l]
    --> k j : ℕ;  l : ¬A_Tl k = A_Tl j  ⊢ 0 = 0
    · rfl
  rw [this]; /-> ⊢ Gram fun k j => if A_Tl k = A_Tl j then ∑ t ∈ range (A_Tr (A_Tl k)), A_Ts k * (↑(A_Td k t) - 32768) * (A_Ts j * (↑(A_Td j t) - 32768)) else 0 -/ exact Gram.blk A_Tl A_Tr _ fun k => Nat.mod_lt _ (by omega)
lemma A_rdx (h : Facts) {a b c d} (p : (a < 70 ∧ b < 70) ∨ (a < 3 ∧ 70 ≤ b ∧ b < 205)) (q : (c < 70 ∧ d < 70) ∨ (c < 3 ∧ 70 ≤ d ∧ d < 205)) : A_rd a b c d = ER A_B.e a c b d ∧ A_rx a b c d = ER A_B.e a d b c := by
  rw [A_rd, A_rx]; split_ifs
  --> h✝¹ : b < 70;  h✝ : d < 70  ⊢ A_1F a c b d = ER A_B.e a c b d ∧ A_1F a d b c = ER A_B.e a d b c
  · exact ⟨A_1erf h _ _ _ _ (by omega), A_1erf h _ _ _ _ (by omega)⟩
  --> h✝¹ : b < 70;  h✝ : ¬d < 70  ⊢ A_2E c a b d = ER A_B.e a c b d ∧ A_2E c b a d = ER A_B.e a d b c
  · exact ⟨(A_2eri h _ _ _ _ (by omega) (.inl rfl)).trans (E4_a ..), ((A_2eri h _ _ _ _ (by omega) (.inl rfl)).trans (E4_a ..)).trans (ER_c ..)⟩
  --> h✝¹ : ¬b < 70;  h✝ : d < 70  ⊢ A_2E a c d b = ER A_B.e a c b d ∧ A_2E a d c b = ER A_B.e a d b c
  · exact ⟨(A_2eri h _ _ _ _ (by omega) (.inl rfl)).trans (E4_b ..), (A_2eri h _ _ _ _ (by omega) (.inl rfl)).trans (E4_b ..)⟩
  --> h✝¹ : ¬b < 70;  h✝ : ¬d < 70  ⊢ A_3E a c b d = ER A_B.e a c b d ∧ A_4F a d c b = ER A_B.e a d b c
  · exact ⟨A_3eri h _ _ _ _ (by omega) (.inl rfl), (A_4erf h _ _ _ _ (by omega)).trans (E4_b ..)⟩
lemma A_Pspin (h : Facts) : TW 70 205 A_W (fun r => if 70 ≤ r then A_dr r / 5 else 0) A_B.e (1) := by
  obtain ⟨a, p, q, b⟩ := f_A_prs h
  --> a : ∀ k < 2890, A_ka k < 70 ∧ A_kb k < 70 ∨ A_ka k < 3 ∧ 70 ≤ A_kb k ∧ A_kb k < 205
  --> p : ∀ a < 70, ∀ b < 70, A_kx a b < 2890 ∧ (A_ka (A_kx a b) = a ∧ A_kb (A_kx a b) = b ∨ A_ka (A_kx a b) = b ∧ A_kb (A_kx a b) = a)
  --> q : ∀ o < 3, ∀ r < 205, A_kx o r < 2890 ∧ A_ka (A_kx o r) = min o r ∧ A_kb (A_kx o r) = max o r
  --> b : ∀ k < 2890, A_st k + A_ln k ≤ 2890 ∧ ∀ j < 2890, if A_st k ≤ j ∧ j < A_st k + A_ln k then A_kl j = A_kl k ∧ A_st j = A_st k ∧ A_ln j = A_ln k else A_kl j ≠ A_kl k
  refine spin (N := 2890) (A := A_ka) (B := A_kb) (ix := A_kx) (st := A_st) (ln := A_ln) (kl := A_kl) (by simp) p q b A_PX A_PY A_PR A_PXf A_PQ A_PWk A_ku (fun k x j y n => ?_) (fun k x t y => ?_) (fun k t y => by rw [A_PY, if_pos y, A_PY0]) (fun _ _ => rfl) (fun _ _ => rfl) (fun k j => ?_) (fun _ => rfl) (f_A_Ppsd h)
  --> k : ℕ;  x : k < 2890;  j : ℕ;  y : j < 2890;  n : A_kl k ≠ A_kl j  ⊢ Rs A_B.e 1 A_ka A_kb k j = 0
  · have u := a k x; have v := a j y; have w := A_BK
    --> u : A_ka k < 70 ∧ A_kb k < 70 ∨ A_ka k < 3 ∧ 70 ≤ A_kb k ∧ A_kb k < 205
    --> v : A_ka j < 70 ∧ A_kb j < 70 ∨ A_ka j < 3 ∧ 70 ≤ A_kb j ∧ A_kb j < 205;  w : A_B.K = 329
    obtain ⟨_, u, v⟩ := (A_ok h).ez (r := A_ka k) (s := A_kb k) (p := A_ka j) (q := A_kb j) ker_r (by omega) (by omega) (by omega) (by omega) n
    --> left✝ : E4 (fun x => ‖x‖) (A_B.e (A_ka k)) (A_B.e (A_kb k)) (A_B.e (A_ka j)) (A_B.e (A_kb j)) = 0
    --> u : E4 (fun x => ‖x‖) (A_B.e (A_ka k)) (A_B.e (A_ka j)) (A_B.e (A_kb k)) (A_B.e (A_kb j)) = 0
    --> v : E4 (fun x => ‖x‖) (A_B.e (A_ka k)) (A_B.e (A_kb j)) (A_B.e (A_kb k)) (A_B.e (A_ka j)) = 0
    simp only [Rs, ER, u, v]; /-> ⊢ (0 + 1 * 0) / 2 = 0 -/ simp
  --> k : ℕ;  x : k < 2890;  t : ℕ;  y : t < A_ln k  ⊢ A_PR k t = Rs A_B.e 1 A_ka A_kb k (A_st k + t)
  · obtain ⟨u, v⟩ := A_rdx h (a k x) (a (A_st k + t) (by have := (b k x).1; /-> this : A_st k + A_ln k ≤ 2890  ⊢ A_st k + t < 2890 -/ omega))
    --> u : A_rd (A_ka k) (A_kb k) (A_ka (A_st k + t)) (A_kb (A_st k + t)) = ER A_B.e (A_ka k) (A_ka (A_st k + t)) (A_kb k) (A_kb (A_st k + t))
    --> v : A_rx (A_ka k) (A_kb k) (A_ka (A_st k + t)) (A_kb (A_st k + t)) = ER A_B.e (A_ka k) (A_kb (A_st k + t)) (A_kb k) (A_ka (A_st k + t))
    rw [A_PR, if_pos y, u, v, Rs]
  --> k j : ℕ
  --> ⊢ A_PWk k j = ↑(cnt 70 70 A_kx k) * ↑(cnt 70 70 A_kx j) * (A_W (A_ka k) (A_kb k) (A_ka j) (A_kb j) + A_W (A_kb k) (A_ka k) (A_kb j) (A_ka j) + 1 * (A_W (A_ka k) (A_kb k) (A_kb j) (A_ka j) + A_W (A_kb k) (A_ka k) (A_ka j) (A_kb j))) / 2
  · rw [A_PWk, A_PWs, show cnt 70 70 A_kx = A_kc from rfl, ← Nat.cast_mul]; split_ifs with z
    --> z : A_kc k * A_kc j = 0  ⊢ 0 = ↑(A_kc k * A_kc j) * … / 2
    · rw [z]; /-> ⊢ 0 = ↑0 * … / 2 -/ simp
    --> z : ¬A_kc k * A_kc j = 0
    --> ⊢ ↑(A_kc k * A_kc j) * … / 2 = ↑(A_kc k * A_kc j) * (A_W (A_ka k) (A_kb k) (A_ka j) (A_kb j) + A_W (A_kb k) (A_ka k) (A_kb j) (A_ka j) + 1 * (A_W (A_ka k) (A_kb k) (A_kb j) (A_ka j) + A_W (A_kb k) (A_ka k) (A_ka j) (A_kb j))) / 2
    · rfl
lemma A_Mspin (h : Facts) : TW 70 205 A_W (fun r => if 70 ≤ r then A_dr r / 5 else 0) A_B.e (-1) := by
  obtain ⟨a, p, q, b⟩ := f_A_prs h
  --> a : ∀ k < 2890, A_ka k < 70 ∧ A_kb k < 70 ∨ A_ka k < 3 ∧ 70 ≤ A_kb k ∧ A_kb k < 205
  --> p : ∀ a < 70, ∀ b < 70, A_kx a b < 2890 ∧ (A_ka (A_kx a b) = a ∧ A_kb (A_kx a b) = b ∨ A_ka (A_kx a b) = b ∧ A_kb (A_kx a b) = a)
  --> q : ∀ o < 3, ∀ r < 205, A_kx o r < 2890 ∧ A_ka (A_kx o r) = min o r ∧ A_kb (A_kx o r) = max o r
  --> b : ∀ k < 2890, A_st k + A_ln k ≤ 2890 ∧ ∀ j < 2890, if A_st k ≤ j ∧ j < A_st k + A_ln k then A_kl j = A_kl k ∧ A_st j = A_st k ∧ A_ln j = A_ln k else A_kl j ≠ A_kl k
  refine spin (N := 2890) (A := A_ka) (B := A_kb) (ix := A_kx) (st := A_st) (ln := A_ln) (kl := A_kl) (by simp) p q b A_MX A_MY A_MR A_MXf A_MQ A_MWk A_ku (fun k x j y n => ?_) (fun k x t y => ?_) (fun k t y => by rw [A_MY, if_pos y, A_MY0]) (fun _ _ => rfl) (fun _ _ => rfl) (fun k j => ?_) (fun _ => rfl) (f_A_Mpsd h)
  --> k : ℕ;  x : k < 2890;  j : ℕ;  y : j < 2890;  n : A_kl k ≠ A_kl j  ⊢ Rs A_B.e (-1) A_ka A_kb k j = 0
  · have u := a k x; have v := a j y; have w := A_BK
    --> u : A_ka k < 70 ∧ A_kb k < 70 ∨ A_ka k < 3 ∧ 70 ≤ A_kb k ∧ A_kb k < 205
    --> v : A_ka j < 70 ∧ A_kb j < 70 ∨ A_ka j < 3 ∧ 70 ≤ A_kb j ∧ A_kb j < 205;  w : A_B.K = 329
    obtain ⟨_, u, v⟩ := (A_ok h).ez (r := A_ka k) (s := A_kb k) (p := A_ka j) (q := A_kb j) ker_r (by omega) (by omega) (by omega) (by omega) n
    --> left✝ : E4 (fun x => ‖x‖) (A_B.e (A_ka k)) (A_B.e (A_kb k)) (A_B.e (A_ka j)) (A_B.e (A_kb j)) = 0
    --> u : E4 (fun x => ‖x‖) (A_B.e (A_ka k)) (A_B.e (A_ka j)) (A_B.e (A_kb k)) (A_B.e (A_kb j)) = 0
    --> v : E4 (fun x => ‖x‖) (A_B.e (A_ka k)) (A_B.e (A_kb j)) (A_B.e (A_kb k)) (A_B.e (A_ka j)) = 0
    simp only [Rs, ER, u, v]; /-> ⊢ (0 + -1 * 0) / 2 = 0 -/ simp
  --> k : ℕ;  x : k < 2890;  t : ℕ;  y : t < A_ln k  ⊢ A_MR k t = Rs A_B.e (-1) A_ka A_kb k (A_st k + t)
  · obtain ⟨u, v⟩ := A_rdx h (a k x) (a (A_st k + t) (by have := (b k x).1; omega))
    --> u : A_rd (A_ka k) (A_kb k) (A_ka (A_st k + t)) (A_kb (A_st k + t)) = ER A_B.e (A_ka k) (A_ka (A_st k + t)) (A_kb k) (A_kb (A_st k + t))
    --> v : A_rx (A_ka k) (A_kb k) (A_ka (A_st k + t)) (A_kb (A_st k + t)) = ER A_B.e (A_ka k) (A_kb (A_st k + t)) (A_kb k) (A_ka (A_st k + t))
    rw [A_MR, if_pos y, u, v, Rs]
  --> k j : ℕ
  --> ⊢ A_MWk k j = ↑(cnt 70 70 A_kx k) * ↑(cnt 70 70 A_kx j) * (A_W (A_ka k) (A_kb k) (A_ka j) (A_kb j) + A_W (A_kb k) (A_ka k) (A_kb j) (A_ka j) + -1 * (A_W (A_ka k) (A_kb k) (A_kb j) (A_ka j) + A_W (A_kb k) (A_ka k) (A_ka j) (A_kb j))) / 2
  · rw [A_MWk, A_MWs, show cnt 70 70 A_kx = A_kc from rfl, ← Nat.cast_mul]; split_ifs with z
    --> z : A_kc k * A_kc j = 0  ⊢ 0 = ↑(A_kc k * A_kc j) * … / 2
    · rw [z]; simp
    --> z : ¬A_kc k * A_kc j = 0
    --> ⊢ ↑(A_kc k * A_kc j) * … / 2 = ↑(A_kc k * A_kc j) * (A_W (A_ka k) (A_kb k) (A_ka j) (A_kb j) + A_W (A_kb k) (A_ka k) (A_kb j) (A_ka j) + -1 * (A_W (A_ka k) (A_kb k) (A_kb j) (A_ka j) + A_W (A_kb k) (A_ka k) (A_ka j) (A_kb j))) / 2
    · rfl
lemma A_main (h : Facts) (u) (s : (Mo fun c => pt (nuA c)).IsState u) : -19.332011 + nuclearRepulsion (nuc fun c => pt (nuA c)) ≤ (Mo fun c => pt (nuA c)).energy u := by
  have := lower2 (K := 329) (A_ok h).on (by omega) A_hh 0.32 (-30 * 0.11601 - 30 * 0.0443318 - A_SZ 0 0) (A_one h) (A_Pspin h) (A_Mspin h)
    (fun g O r => sdp (La := A_La) (hP := A_hP) (ξ := 0.0443318) (z := 0.11601) (d := A_dr) r (by omega) A_id A_Sgram A_Tgram (Gram.sum 70 fun t => Gram.one fun a => A_ld a t) (by norm_num) (f_A_fin h).1 (fun _ _ => rfl) fun _ _ _ _ => rfl) u s
  --> this : -30 * 0.11601 - 30 * 443318e-7 - A_SZ 0 0 - 6 * 0.32 + nuclearRepulsion (nuc fun c => pt (nuA c)) ≤ (Mo fun c => pt (nuA c)).energy u
  linarith [(f_A_fin h).2]

end
noncomputable section
open MeasureTheory Real Finset
set_option maxHeartbeats 1000000
open Numerics
set_option maxRecDepth 10000

def B_B : Bas := ⟨1394, 279, 8, B_al, B_ce, sg, chi, B_C0, B_C, B_Lc, B_pm, xr, B_lab⟩
lemma B_Bn : B_B.n = 1394 := rfl
lemma B_BK : B_B.K = 279 := rfl
lemma B_BC : B_B.C = B_C := rfl
lemma B_BS : B_B.S = B_S := rfl
lemma B_Be (p) : B_B.e p = LC 1394 B_B.b (B_C p) := rfl
lemma B_ok (h : Facts) : B_B.Ok := ⟨(f_B_bas h).1, (f_B_bas h).2.1, (f_B_bas h).2.2, (f_B_grp h).1, (f_B_grp h).2, f_B_lc h,
  fun i j => by
    --> ⊢ B_B.Lc i j = if j < i then (QF B_B.n B_B.S (B_B.C0 i) (B_B.C0 j) - ∑ k ∈ range j, B_B.Lc i k * B_B.Lc j k) / B_B.Lc j j else if i = j then √(QF B_B.n B_B.S (B_B.C0 i) (B_B.C0 i) - ∑ k ∈ range j, B_B.Lc i k * B_B.Lc i k) else 0
    have e (p q) : QF B_B.n B_B.S (B_B.C0 p) (B_B.C0 q) = B_S0 p q := by simp only [B_S0, B_SC, QF, B_BS, B_Bn]; /-> ⊢ ∑ a ∈ range 1394, B_B.C0 p a * ∑ b ∈ range 1394, B_S a b * B_B.C0 q b = ∑ a ∈ range 1394, B_C0 p a * ∑ b ∈ range 1394, B_S a b * B_C0 q b -/ rfl
    rw [e, e]; exact B_Lc.eq_1 i j, fun p a => B_C.eq_1 p a⟩
lemma B_ap (h : Facts) {a} (p : a < 1394) : 0 < B_al a := (f_B_bas h).1 a p
lemma B_bs (h : Facts) (x y) : BS (LC 1394 B_B.b x) (LC 1394 B_B.b y) = QF 1394 B_S x y := (B_ok h).bs x y
lemma B_bt (h : Facts) (x y) : BT (LC 1394 B_B.b x) (LC 1394 B_B.b y) = QF 1394 B_Tk x y := (B_ok h).bt x y
lemma B_bv (h : Facts) (c x y) : BV (pt (nuB c)) (LC 1394 B_B.b x) (LC 1394 B_B.b y) = QF 1394 (B_Vn c) x y :=
  ((B_ok h).bv _ x y).trans (QF_c (fun a p b q => by rw [B_Vn, ki_e (add_pos (B_ap h p) (B_ap h q))]; rfl) _ _)
lemma B_br (h : Facts) (c x y) : BR (pt (nuB c)) (LC 1394 B_B.b x) (LC 1394 B_B.b y) = QF 1394 (B_Rn c) x y :=
  ((B_ok h).br _ x y).trans (QF_c (fun a p b q => by rw [B_Rn, kr_e (add_pos (B_ap h p) (B_ap h q))]; rfl) _ _)

lemma B_1half (h : Facts) {k p q} (a : k < 1488) (b : p < 76) (c : q < 76) : B_1T3 k p q = B_B.Hf Kr p q (B_1ra k) (B_1rb k) := by
  obtain ⟨_, _, u, v⟩ := f_B_1sup h
  --> left✝¹ left✝ u v : ∀ p < 76, ∀ a < 1394, a < 122 ∨ B_C0 p a = 0
  rw [Bas.Hf, Bas.QF_cut (m := 122) (k := 122) (by rw [B_Bn] <;> omega) (by rw [B_Bn] <;> omega) ((B_ok h).sup u p b) ((B_ok h).sup v q c), sum_comm, B_1T3]
  --> ⊢ ∑ d ∈ range 122, B_C q d * B_1T1 k p d = ∑ y ∈ range 122, ∑ x ∈ range 122, B_B.C p x * B_B.C q y * B_B.I Kr (B_1ra k) (B_1rb k) x y
  refine sc fun d x => ?_
  --> d : ℕ;  x : d < 122
  --> ⊢ B_C q d * B_1T1 k p d = ∑ x ∈ range 122, B_B.C p x * B_B.C q d * B_B.I Kr (B_1ra k) (B_1rb k) x d
  rw [B_1T1, mul_sum]; refine sc fun c y => ?_
  --> c : ℕ;  y : c < 122
  --> ⊢ B_C q d * (B_C p c * B_1I k (pix 122 c d)) = B_B.C p c * B_B.C q d * B_B.I Kr (B_1ra k) (B_1rb k) c d
  have : B_1I k (pix 122 c d) = B_B.I Kr (B_1ra k) (B_1rb k) c d := by
    rw [← pix_e h (m := 122) (a := c) (b := d) (by omega) _ (B_B.I_s _ _ _)]
    --> ⊢ B_1I k (pix 122 c d) = B_B.I Kr (B_1ra k) (B_1rb k) (pa 122 (pix 122 c d)) (pb 122 (pix 122 c d))
    have w := pix_b h 122 c d (by omega)
    --> w : pa 122 (pix 122 c d) = min c d ∧ pb 122 (pix 122 c d) = max c d
    generalize pix 122 c d = j at w
    --> j : ℕ;  w : pa 122 j = min c d ∧ pb 122 j = max c d
    --> ⊢ B_1I k j = B_B.I Kr (B_1ra k) (B_1rb k) (pa 122 j) (pb 122 j)
    have p1 := B_ap h ((f_B_1orb h).1 k a).1; have p2 := B_ap h ((f_B_1orb h).1 k a).2
    --> p1 : 0 < B_al (B_1ra k);  p2 : 0 < B_al (B_1rb k)
    have p3 := B_ap h (a := pa 122 j) (by omega); have p4 := B_ap h (a := pb 122 j) (by omega)
    --> p3 : 0 < B_al (pa 122 j);  p4 : 0 < B_al (pb 122 j)
    simp only [B_1I, B_1I0]; rw [kr_e (by positivity)]; /-> ⊢ B_S (B_1ra k) (B_1rb k) * B_S (pa 122 j) (pb 122 j) * Kr ((B_al (B_1ra k) + B_al (B_1rb k)) * (B_al (pa 122 j) + B_al (pb 122 j)) / (B_al (B_1ra k) + B_al (B_1rb k) + (B_al (pa 122 j) + B_al (pb 122 j)))) (∑ t ∈ range 3, (B_1ml k t - B_1mr j t) ^ 2) = … -/ rfl
  rw [this, B_BC]; /-> ⊢ B_C q d * (B_C p c * B_B.I Kr (B_1ra k) (B_1rb k) c d) = B_C p c * B_C q d * B_B.I Kr (B_1ra k) (B_1rb k) c d -/ ring
lemma B_1eri (h : Facts) (r s p q) (a : r < 76 ∧ s < 76 ∧ p < 76 ∧ q < 76 ∧ 0 ≤ q) (t : 1 = 0 ∨ pix 76 p q ≤ pix 76 r s) : B_1E r s p q = E4 (fun x => ‖x‖) (B_B.e r) (B_B.e s) (B_B.e p) (B_B.e q) := by
  rw [← pix_e h (m := 76) (a := r) (b := s) (by omega) (fun r s => E4 (fun x => ‖x‖) (B_B.e r) (B_B.e s) (B_B.e p) (B_B.e q)) fun _ _ => E4_a ..,
    ← pix_e h (m := 76) (a := p) (b := q) (by omega) (fun p q => E4 (fun x => ‖x‖) _ _ (B_B.e p) (B_B.e q)) fun _ _ => E4_b .., B_1E]
  --> ⊢ B_1O (pix 76 r s) (pix 76 p q) = E4 (fun x => ‖x‖) (B_B.e (pa 76 (pix 76 r s))) (B_B.e (pb 76 (pix 76 r s))) (B_B.e (pa 76 (pix 76 p q))) (B_B.e (pb 76 (pix 76 p q)))
  have x := pix_b h 76 r s (by omega); have y := pix_b h 76 p q (by omega)
  --> x : pa 76 (pix 76 r s) = min r s ∧ pb 76 (pix 76 r s) = max r s
  --> y : pa 76 (pix 76 p q) = min p q ∧ pb 76 (pix 76 p q) = max p q
  generalize pix 76 r s = u, pix 76 p q = v at *
  --> u v : ℕ;  t : 1 = 0 ∨ v ≤ u;  x : pa 76 u = min r s ∧ pb 76 u = max r s
  --> y : pa 76 v = min p q ∧ pb 76 v = max p q
  --> ⊢ B_1O u v = E4 (fun x => ‖x‖) (B_B.e (pa 76 u)) (B_B.e (pb 76 u)) (B_B.e (pa 76 v)) (B_B.e (pb 76 v))
  have k := B_BK; have n := B_Bn
  --> k : B_B.K = 279;  n : B_B.n = 1394
  obtain ⟨s1, s2, -⟩ := f_B_1sup h
  --> s1 s2 : ∀ p < 76, ∀ a < 1394, a < 122 ∨ B_C0 p a = 0
  rw [B_1O]; refine ite_eq_iff'.2 ⟨fun l => ?_, fun l => ?_⟩
  --> l : pb 76 v < 0 ∨ 1 = 1 ∧ u < v ∨ xr (B_lab (pa 76 u)) (B_lab (pb 76 u)) ≠ xr (B_lab (pa 76 v)) (B_lab (pb 76 v))
  --> ⊢ 0 = E4 (fun x => ‖x‖) (B_B.e (pa 76 u)) (B_B.e (pb 76 u)) (B_B.e (pa 76 v)) (B_B.e (pb 76 v))
  · exact ((B_ok h).ez ker_r (by omega) (by omega) (by omega) (by omega) ((l.resolve_left (by omega)).resolve_left (by omega))).1.symm
  --> l : ¬(pb 76 v < 0 ∨ 1 = 1 ∧ u < v ∨ xr (B_lab (pa 76 u)) (B_lab (pb 76 u)) ≠ xr (B_lab (pa 76 v)) (B_lab (pb 76 v)))
  --> ⊢ ∑ k ∈ range 1488, B_1Wt u k * B_1T2 v k = …
  rw [(B_ok h).orb (na := 122) (nb := 122) (nk := 1488) (rp := B_1rp) (gp := B_1gp) (ra := B_1ra) (rb := B_1rb) ker_r (by omega) (by omega) (by omega) (by omega) (not_not.1 fun z => l (.inr (.inr z))) (by omega) (by omega) ((B_ok h).sup s1 _ (by omega)) ((B_ok h).sup s2 _ (by omega)) (f_B_1orb h).2]
  --> ⊢ … = ∑ j ∈ range 1488, (↑(cnt 122 122 B_1rp (2 * j)) * (B_B.C (pa 76 u) (B_1ra j) * B_B.C (pb 76 u) (B_1rb j)) + ↑(cnt 122 122 B_1rp (2 * j + 1)) * (B_B.C (pa 76 u) (B_1rb j) * B_B.C (pb 76 u) (B_1ra j))) * B_B.Hf Kr (pa 76 v) (pb 76 v) (B_1ra j) (B_1rb j)
  refine sc fun j w => ?_
  --> j : ℕ;  w : j < 1488  ⊢ B_1Wt u j * B_1T2 v j = …
  rw [B_1T2, if_neg (by omega), B_1half h w (by omega) (by omega), B_1Wt, show B_1cn = cnt 122 122 B_1rp from rfl, B_BC]
lemma B_1erf (h : Facts) (r s p q) (a : r < 76 ∧ s < 76 ∧ p < 76 ∧ q < 76) : B_1F r s p q = E4 (fun x => ‖x‖) (B_B.e r) (B_B.e s) (B_B.e p) (B_B.e q) := by
  rw [B_1F]; split_ifs with l
  --> l : pix 76 r s < pix 76 p q
  --> ⊢ B_1E p q r s = E4 (fun x => ‖x‖) (B_B.e r) (B_B.e s) (B_B.e p) (B_B.e q)
  · rw [B_1eri h _ _ _ _ (by omega) (by omega), E4_c fun x y => by rw [norm_sub_rev]]
  --> l : ¬pix 76 r s < pix 76 p q
  --> ⊢ B_1E r s p q = E4 (fun x => ‖x‖) (B_B.e r) (B_B.e s) (B_B.e p) (B_B.e q)
  · exact B_1eri h _ _ _ _ (by omega) (by omega)

lemma B_2half (h : Facts) {k p q} (a : k < 404) (b : p < 76) (c : q < 190) : B_2T3 k p q = B_B.Hf Kr p q (B_2ra k) (B_2rb k) := …  -- left out, as it's much like another proof
lemma B_2eri (h : Facts) (r s p q) (a : r < 3 ∧ s < 76 ∧ p < 76 ∧ q < 190 ∧ 76 ≤ q) (t : 0 = 0 ∨ pix 76 p q ≤ pix 3 r s) : B_2E r s p q = E4 (fun x => ‖x‖) (B_B.e r) (B_B.e s) (B_B.e p) (B_B.e q) := …  -- left out, as it's much like another proof

lemma B_3half (h : Facts) {k p q} (a : k < 51) (b : p < 190) (c : q < 190) : B_3T3 k p q = B_B.Hf Kr p q (B_3ra k) (B_3rb k) := …  -- left out, as it's much like another proof
lemma B_3eri (h : Facts) (r s p q) (a : r < 3 ∧ s < 3 ∧ p < 190 ∧ q < 190 ∧ 76 ≤ q) (t : 0 = 0 ∨ pix 190 p q ≤ pix 3 r s) : B_3E r s p q = E4 (fun x => ‖x‖) (B_B.e r) (B_B.e s) (B_B.e p) (B_B.e q) := …  -- left out, as it's much like another proof

lemma B_4half (h : Facts) {k p q} (a : k < 690) (b : p < 3) (c : q < 190) : B_4T3 k p q = B_B.Hf Kr p q (B_4ra k) (B_4rb k) := …  -- left out, as it's much like another proof
lemma B_4eri (h : Facts) (r s p q) (a : r < 3 ∧ s < 190 ∧ p < 3 ∧ q < 190 ∧ 0 ≤ q) (t : 1 = 0 ∨ pix 3 p q ≤ pix 3 r s) : B_4E r s p q = E4 (fun x => ‖x‖) (B_B.e r) (B_B.e s) (B_B.e p) (B_B.e q) := …  -- left out, as it's much like another proof
lemma B_4erf (h : Facts) (r s p q) (a : r < 3 ∧ s < 190 ∧ p < 3 ∧ q < 190) : B_4F r s p q = E4 (fun x => ‖x‖) (B_B.e r) (B_B.e s) (B_B.e p) (B_B.e q) := …  -- left out, as it's much like another proof

def B_Eb (a : ℕ) := Ef (B_al a) (pt (B_ce a))
lemma B_gb (h : Facts) (a) (p : a < 1394) (b) (q : b < 1394) : GI (B_Eb a) (B_Eb b) (B_Gbb a b) := by
  have p := B_ap h p; have q := B_ap h q
  --> p : 0 < B_al a;  q : 0 < B_al b
  rw [B_Gbb, ki_e (by positivity)]; /-> ⊢ GI (B_Eb a) (B_Eb b) (B_zb a * B_zb b * Ki (B_al a * B_al b / (B_al a + B_al b)) (B_dd a b) / p4B_) -/ exact GI.g p q _ _
lemma B_gp (h : Facts) (a) (p : a < 1394) (g : NS) : GI (B_Eb a) (pd · g.1) (BS (B_B.b a) g) := Ef_p (B_ap h p) _ g
lemma B_rl (h : Facts) {p q r} (a : p < B_Ln 0 + 1) (b : q < B_Ln 1 + 1) (c : r < B_Ln 2 + 1) (s l) : B_wsum p q r s l ≤ ∑ i ∈ range (min l (776 - s)), B_Lg 0 p (s + i) * B_Lg 1 q (s + i) * B_Lg 2 r (s + i) := by
  obtain ⟨j, rfl, rfl, rfl, k⟩ := pick a b c
  --> j : ℕ → ℕ;  a : j 0 < B_Ln 0 + 1;  b : j 1 < B_Ln 1 + 1;  k : ∀ d < 3, j d < B_Ln d + 1
  --> c : j 2 < B_Ln 2 + 1
  --> ⊢ B_wsum (j 0) (j 1) (j 2) s l ≤ ∑ i ∈ range (min l (776 - s)), B_Lg 0 (j 0) (s + i) * B_Lg 1 (j 1) (s + i) * B_Lg 2 (j 2) (s + i)
  rw [B_wsum, Nat.cast_sum, sum_div]; refine sum_le_sum fun i m => ?_
  --> i : ℕ;  m : i ∈ range (min l (776 - s))
  --> ⊢ ↑(B_LN 0 (j 0) (s + i) * B_LN 1 (j 1) (s + i) / 2097152 * B_LN 2 (j 2) (s + i)) / 140737488355328 ≤ …
  have m : s + i < 776 := by have := mem_range.1 m; /-> this : i < min l (776 - s) -/ omega
  exact rnd_l (fun d => B_LN d (j d) (s + i)) (fun d => B_Lg d (j d) (s + i)) (fun d => by have := (f_B_mix h _ m).2.1; unfold B_Lg glo; positivity) fun d e => (f_B_rnd h).1 d e _ (k d e) _ m
lemma B_ru (h : Facts) (p) (a : p < B_Un 0 + 1) (q) (b : q < B_Un 1 + 1) (r) (c : r < B_Un 2 + 1) : ∑ i ∈ range 776, B_Ug 0 p i * B_Ug 1 q i * B_Ug 2 r i ≤ 0.613 := by
  refine le_trans ?_ (f_B_ghi h p a q b r c)
  --> ⊢ … ≤ ↑(∑ i ∈ range 776, B_UN 0 p i * B_UN 1 q i * B_UN 2 r i) / 1152921504606846976
  obtain ⟨j, rfl, rfl, rfl, k⟩ := pick a b c
  --> j : ℕ → ℕ;  a : j 0 < B_Un 0 + 1;  b : j 1 < B_Un 1 + 1;  k : ∀ d < 3, j d < B_Un d + 1
  --> c : j 2 < B_Un 2 + 1
  --> ⊢ ∑ i ∈ range 776, B_Ug 0 (j 0) i * B_Ug 1 (j 1) i * B_Ug 2 (j 2) i ≤ ↑(∑ i ∈ range 776, B_UN 0 (j 0) i * B_UN 1 (j 1) i * B_UN 2 (j 2) i) / 1152921504606846976
  rw [Nat.cast_sum, sum_div]; refine sum_le_sum fun i m => ?_
  --> i : ℕ;  m : i ∈ range 776
  --> ⊢ … ≤ ↑(B_UN 0 (j 0) i * B_UN 1 (j 1) i * B_UN 2 (j 2) i) / 1152921504606846976
  have m := mem_range.1 m
  --> m : i < 776
  exact rnd_u (fun d => B_UN d (j d) i) (fun d => B_Ug d (j d) i) (fun d => by obtain ⟨_, _, _⟩ := f_B_mix h _ m; unfold B_Ug ghi; positivity) fun d e => (f_B_rnd h).2 d e _ (k d e) _ m
lemma B_crude (h : Facts) (f : NS) : 1.05 * ∑ m ∈ range 3, ZN m * BV (pt (nuB m)) f f ≤ 0.385 * BS f f + 0.49 * BT f f + ∑ k ∈ range 279, BS (LC 1394 B_B.b (B_Cp k)) f ^ 2 := by
  have m := f_B_mix h
  --> m : ∀ i < 776, 0 < B_ma i ∧ 0 < B_mw i ∧ ∀ k < 3, |B_mc i k| ≤ 20
  have mp (i) (p : i < 4 * 776) : 0 < B_ma (i / 4) ∧ 0 < B_mw (i / 4) := ⟨(m _ (by omega)).1, (m _ (by omega)).2.1⟩
  have A := crude1 (J := 4 * 776) (a := fun i => B_ma (i / 4)) (w := fun i => B_mw (i / 4)) (c := fun i => pt fun k => S4 i k * B_mc (i / 4) k) (N := fun m => pt (nuB m)) (κ := 0.385) (δ := 0.613) mp
    (mix_l (R := 20) (n := B_Ln) (X := B_Lx) (H := B_LH) (f_B_Lgrid h) m (by norm_num) B_Lg (fun _ _ _ => rfl) nuB nuB_b nuB_s B_qn (fun _ _ _ _ => rfl)
      fun p x q y r z => ⟨(f_B_glo h p x q y r z).1, _, _, (f_B_glo h p x q y r z).2.trans (add_le_add le_rfl (B_rl h x y z _ _))⟩)
    (mix_u (R := 20) (n := B_Un) (X := B_Ux) (H := B_UH) (f_B_Ugrid h) (by norm_num) m B_Ug (fun _ _ _ => rfl) (B_ru h)) f
  --> A : 1.05 * ∑ m ∈ range 3, ZN m * ((BV (pt (nuB m))) f) f ≤ 0.385 * (BS f) f + (0.613 / 2 + 504e-5) * (BT f) f + ∑ i ∈ range (4 * 776), B_mw (i / 4) / Zg (B_ma (i / 4)) * (BS (G (B_ma (i / 4)) (pt fun k => S4 i k * B_mc (i / 4) k))) f ^ 2
  let P (i : ℕ) : NS := if i < 4 * 776 then G (B_ma (i / 4)) (pt (B_fc i)) else LC 1394 B_B.b (B_Cp (i - 4 * 776))
  let F (i : ℕ) := if i < 4 * 776 then Ef (B_ma (i / 4)) (pt (B_fc i)) else LF 1394 B_Eb (B_Cp (i - 4 * 776))
  have g (i j) (l : j ≤ i) : GI (F i) (F j) (B_Gall i j) := by
    simp only [F, B_Gall]; split_ifs with p q q
    --> p : i < 4 * 776;  q : j < 4 * 776
    --> ⊢ GI (Ef (B_ma (i / 4)) (pt (B_fc i))) (Ef (B_ma (j / 4)) (pt (B_fc j))) (B_Gff i j)
    · have p := (mp i p).1; have q := (mp j q).1
      --> p : 0 < B_ma (i / 4);  q : 0 < B_ma (j / 4)
      rw [B_Gff, ki_e (by positivity)]; /-> ⊢ GI (Ef (B_ma (i / 4)) (pt (B_fc i))) (Ef (B_ma (j / 4)) (pt (B_fc j))) (B_zf i * B_zf j * Ki (B_ma (i / 4) * B_ma (j / 4) / (B_ma (i / 4) + B_ma (j / 4))) (∑ k ∈ range 3, (B_fc i k - B_fc j k) ^ 2) / p4B_) -/ exact GI.g p q _ _
    --> p : i < 4 * 776;  q : ¬j < 4 * 776
    --> ⊢ GI (Ef (B_ma (i / 4)) (pt (B_fc i))) (LF 1394 B_Eb (B_Cp (j - 4 * 776))) (B_Gff i j)
    · omega
    --> p : ¬i < 4 * 776;  q : j < 4 * 776
    --> ⊢ GI (LF 1394 B_Eb (B_Cp (i - 4 * 776))) (Ef (B_ma (j / 4)) (pt (B_fc j))) (∑ b ∈ range 1394, B_Gfb j b * B_Cp (i - 4 * 776) b)
    · refine (GI.r _ fun b r => ?_).s
      --> b : ℕ;  r : b < 1394  ⊢ GI (Ef (B_ma (j / 4)) (pt (B_fc j))) (B_Eb b) (B_Gfb j b)
      have p := (mp j q).1; have q := B_ap h r
      --> p : 0 < B_ma (j / 4);  q : 0 < B_al b
      rw [B_Gfb, ki_e (by positivity)]; /-> ⊢ GI (Ef (B_ma (j / 4)) (pt (B_fc j))) (B_Eb b) (B_zf j * B_zb b * Ki (B_ma (j / 4) * B_al b / (B_ma (j / 4) + B_al b)) (∑ k ∈ range 3, (B_fc j k - B_ce b k) ^ 2) / p4B_) -/ exact GI.g p q _ _
    --> p : ¬i < 4 * 776;  q : ¬j < 4 * 776
    --> ⊢ GI (LF 1394 B_Eb (B_Cp (i - 4 * 776))) (LF 1394 B_Eb (B_Cp (j - 4 * 776))) (∑ a ∈ range 1394, B_Cp (i - 4 * 776) a * B_GC (j - 4 * 776) a)
    · exact GI.l _ fun a p => by rw [B_GC]; /-> a : ℕ;  p : a < 1394  ⊢ GI (B_Eb a) (LF 1394 B_Eb (B_Cp (j - 4 * 776))) (∑ b ∈ range 1394, B_Gbb a b * B_Cp (j - 4 * 776) b) -/ exact GI.r _ (B_gb h a p)
  have B := crude2 (J := 4 * 776) (K := 279) (θ := 0.17846) P (fun i j => B_Gall (max i j) (min i j)) (fun i k => B_us i * (B_Un2 i k - 32768)) (fun i => B_mw (i / 4) / Zg (B_ma (i / 4))) (by norm_num)
    (fun i p => div_pos (mp i p).2 (Zg_pos (mp i p).1)) (GI.dual (F := F) (fun i _ g => by
      --> i : ℕ;  x✝ : i < 4 * 776 + 279;  g : ↥NS  ⊢ GI (F i) (fun x => pd x ↑g) ((BS (P i)) g)
      simp only [F, P]; split_ifs with p
      --> p : i < 4 * 776
      --> ⊢ GI (Ef (B_ma (i / 4)) (pt (B_fc i))) (fun x => pd x ↑g) ((BS (G (B_ma (i / 4)) (pt (B_fc i)))) g)
      · exact Ef_p (mp i p).1 _ g
      --> p : ¬i < 4 * 776
      --> ⊢ GI (LF 1394 B_Eb (B_Cp (i - 4 * 776))) (fun x => pd x ↑g) ((BS (LC 1394 B_B.b (B_Cp (i - 4 * 776)))) g)
      · rw [LC_l]; exact GI.l _ fun a p => B_gp h a p g) fun i _ j _ => by
      --> i : ℕ;  x✝¹ : i < 4 * 776 + 279;  j : ℕ;  x✝ : j < 4 * 776 + 279
      --> ⊢ GI (F i) (F j) (B_Gall (max i j) (min i j))
      rcases le_total i j with l | l
      --> l : i ≤ j
      · simpa [l] using (g j i l).s
      --> l : j ≤ i
      · simpa [l] using g i j l) (fun k => B_us (4 * 776 + k)) (f_B_us h) (fun j k => by rw [B_Un2, if_neg (by omega)]; by_cases e : j = k <;> simp [e]; /-> j k : ℕ;  e : j = k  ⊢ B_us (3104 + k) * (32769 - 32768) = B_us (3104 + k) -/ norm_num)
    (fun x => (psd_q (f_B_crude h) x).trans_eq (QF_tri (fun i _ j l => by
      --> x : ℕ → ℝ;  i : ℕ;  x✝ : i < 4 * 776 + 279;  j : ℕ;  l : j ≤ i  ⊢ (long)
      constructor
      --> ⊢ (if i = j then B_dg i else 0) - B_Gall i j + B_UU i j = (if i = j then if i < 4 * 776 then 0.17846 / (B_mw (i / 4) / Zg (B_ma (i / 4))) else -0.17846 else 0) - B_Gall (max i j) (min i j) + ∑ k ∈ range 279, B_us i * (↑(B_Un2 i k) - 32768) * (B_us j * (↑(B_Un2 j k) - 32768))
      · rw [max_eq_left l, min_eq_right l, ← ndot, div_div_eq_mul_div]; /-> ⊢ … = (if i = j then if i < 4 * 776 then 0.17846 * Zg (B_ma (i / 4)) / B_mw (i / 4) else -0.17846 else 0) - B_Gall i j + B_us i * B_us j * (↑(∑ k ∈ range 279, B_Un2 i k * B_Un2 j k + 279 * 32768 * 32768) - ↑(32768 * (∑ k ∈ range 279, B_Un2 i k + ∑ k ∈ range 279, B_Un2 j k))) -/ rfl
      · rw [max_comm, min_comm, sc fun k _ => mul_comm _ _]; by_cases e : i = j
        --> e : i = j  ⊢ (long)
        · rw [e]
        --> e : ¬i = j  ⊢ (long)
        · rw [if_neg e, if_neg (Ne.symm e)]) x)) f
  --> B : ∑ i ∈ range (4 * 776), B_mw (i / 4) / Zg (B_ma (i / 4)) * (BS (P i)) f ^ 2 ≤ 0.17846 * (BT f) f + ∑ k ∈ range 279, (BS (P (4 * 776 + k))) f ^ 2
  rw [sc (n := 4 * 776) (g := fun i => B_mw (i / 4) / Zg (B_ma (i / 4)) * BS (G (B_ma (i / 4)) (pt fun k => S4 i k * B_mc (i / 4) k)) f ^ 2) fun i p => by simp only [P, if_pos p]; rfl] at B
  --> B : ∑ i ∈ range (4 * 776), B_mw (i / 4) / Zg (B_ma (i / 4)) * (BS (G (B_ma (i / 4)) (pt fun k => S4 i k * B_mc (i / 4) k))) f ^ 2 ≤ …
  simp only [P, add_lt_iff_neg_left, Nat.not_lt_zero, if_false, Nat.add_sub_cancel_left] at B
  --> B : … ≤ 0.17846 * (BT f) f + ∑ x ∈ range 279, (BS (LC 1394 B_B.b (B_Cp x))) f ^ 2
  with_reducible linear_combination A + B
lemma B_one (h : Facts) (ψ : NS) : QF 279 B_hh (fun p => BS (B_B.e p) ψ) (fun p => BS (B_B.e p) ψ) ≤ BH (fun c => pt (nuB c)) ψ ψ + 0.385 * BS ψ ψ := by
  generalize hc : (fun p => BS (B_B.e p) ψ) = c
  --> c : ℕ → ℝ;  hc : (fun p => (BS (B_B.e p)) ψ) = c
  --> ⊢ QF 279 B_hh c c ≤ BH (fun c => pt (nuB c)) ψ ψ + 0.385 * (BS ψ) ψ
  have z := psd_q (f_B_one h) c
  --> z : 0 ≤ QF 279 (fun p q => B_Ht p q - B_hh p q) c c
  rw [QF_sub, sub_nonneg] at z
  --> z : QF 279 B_hh c c ≤ QF 279 B_Ht c c
  refine z.trans ?_
  --> ⊢ QF 279 B_Ht c c ≤ BH (fun c => pt (nuB c)) ψ ψ + 0.385 * (BS ψ) ψ
  have L := MV_lin 1394 B_B.b 279 c
  --> L : IsLinearMap ℝ fun X => LC 1394 B_B.b (MV 279 c X)
  obtain ⟨V, hV⟩ : ∃ V : (ℕ → ℕ → ℝ) →ₗ[ℝ] NS, ∀ X, V X = LC 1394 B_B.b (MV 279 c X) := ⟨L.mk' _, fun _ => rfl⟩
  have r := refine1 (fun c => pt (nuB c)) 0.385 _ (QF 1394 B_Gbb (MV 279 c B_fT) (MV 279 c B_fT)) ψ (V B_ph) (V B_y) (fun m => V (B_f m)) (V B_fT) (V B_uu)
    (by simp only [s3, ← V.map_smul, ← V.map_add, ← V.map_sub]; refine congrArg V ?_; ext p a; rw [B_fT, s3]; /-> p a : ℕ  ⊢ 2 * (B_y p a - 0.385 * B_ph p a + (zn 0 * B_f 0 p a + zn 1 * B_f 1 p a + zn 2 * B_f 2 p a)) = (2 • (B_y - 0.385 • B_ph + (ZN 0 • B_f 0 + ZN 1 • B_f 1 + ZN 2 • B_f 2))) p a -/ rfl)
    (by simp only [s3, ← V.map_smul, ← V.map_add]; refine congrArg V ?_; ext p a; rw [B_uu, s3]; /-> p a : ℕ  ⊢ -2 * B_y p a + 40 * (zn 0 * B_f 0 p a + zn 1 * B_f 1 p a + zn 2 * B_f 2 p a) + 50 * B_fT p a + 0.385 * B_ph p a = (-2 • B_y + 40 • (ZN 0 • B_f 0 + ZN 1 • B_f 1 + ZN 2 • B_f 2) + 50 • B_fT + 0.385 • B_ph) p a -/ rfl)
    (fun g => by rw [hV]; exact GI.dual (B_gp h) (B_gb h) _ g) (B_crude h _)
  --> r : -24.5 * (BT (V B_ph)) (V B_ph) - 21 * ∑ m ∈ range 3, ZN m * ((BV (pt (nuB m))) (V B_ph)) (V B_ph) + (BS (V B_uu)) (V B_ph) - 25 * QF 1394 B_Gbb (MV 279 c B_fT) (MV 279 c B_fT) - 20 * ∑ m ∈ range 3, ZN m * ((BR (pt (nuB m))) (V (B_f m))) (V (B_f m)) + 2 * (BS (V B_y)) ψ - ∑ k ∈ range 279, (BS (LC 1394 B_B.b (B_Cp k))) (ψ - V B_ph) ^ 2 ≤ BH (fun c => pt (nuB c)) ψ ψ + 0.385 * (BS ψ) ψ
  refine le_of_eq_of_le ?_ r
  --> ⊢ QF 279 B_Ht c c = -24.5 * (BT (V B_ph)) (V B_ph) - 21 * ∑ m ∈ range 3, ZN m * ((BV (pt (nuB m))) (V B_ph)) (V B_ph) + (BS (V B_uu)) (V B_ph) - 25 * QF 1394 B_Gbb (MV 279 c B_fT) (MV 279 c B_fT) - 20 * ∑ m ∈ range 3, ZN m * ((BR (pt (nuB m))) (V (B_f m))) (V (B_f m)) + 2 * (BS (V B_y)) ψ - ∑ k ∈ range 279, (BS (LC 1394 B_B.b (B_Cp k))) (ψ - V B_ph) ^ 2
  have E (x) : BS (LC 1394 B_B.b (MV 279 x B_C)) ψ = ∑ q ∈ range 279, x q * c q := by rw [LC_LC, LC_l, ← hc]; /-> ⊢ ∑ a ∈ range 279, x a * (BS (LC 1394 B_B.b (B_C a))) ψ = ∑ q ∈ range 279, x q * (fun p => (BS (B_B.e p)) ψ) q -/ simp only [B_Be]
  have Y : BS (V B_y) ψ = QF 279 B_Y c c := by
    rw [hV, LC_LC, LC_l, QF]; /-> ⊢ ∑ a ∈ range 279, c a * (BS (LC 1394 B_B.b (B_y a))) ψ = ∑ a ∈ range 279, c a * ∑ b ∈ range 279, B_Y a b * c b -/ exact sc fun p _ => by rw [show B_y p = MV 279 (B_Y p) B_C from funext fun a => by rw [B_y, MV], E]
  have X (k) : BS (LC 1394 B_B.b (B_Cp k)) (ψ - V B_ph) = ∑ p ∈ range 279, c p * B_er k p := by
    rw [map_sub, hV, B_bs h, QF_r, show BS (LC 1394 B_B.b (B_Cp k)) ψ = ∑ q ∈ range 279, B_Bm k q * c q by rw [show B_Cp k = MV 279 (B_Bm k) B_C from funext fun a => by rw [B_Cp, MV], E], ← sum_sub_distrib]; /-> ⊢ ∑ x ∈ range 279, (B_Bm k x * c x - QF 1394 B_S (B_Cp k) (B_ph x) * c x) = ∑ p ∈ range 279, c p * B_er k p -/ exact sc fun p _ => by rw [← sub_mul, mul_comm]; /-> p : ℕ;  x✝ : p < 279  ⊢ c p * (B_Bm k p - QF 1394 B_S (B_Cp k) (B_ph p)) = c p * B_er k p -/ rfl
  have H : B_Ht = fun p q => QF 1394 B_Ap (B_ph p) (B_ph q) + QF 1394 B_S (B_uu p) (B_ph q) - 25 * QF 1394 B_Gbb (B_fT p) (B_fT q) - 20 * ∑ m ∈ range 3, ZN m * QF 1394 (B_Rn m) (B_f m p) (B_f m q) + 2 * B_Y p q - ∑ k ∈ range 279, B_er k p * B_er k q := rfl
  rw [H, Y]; simp only [X]; unfold B_Ap
  --> ⊢ QF 279 (fun p q => QF 1394 (fun a b => -24.5 * B_Tk a b - 21 * ∑ c ∈ range 3, zn c * B_Vn c a b) (B_ph p) (B_ph q) + QF 1394 B_S (B_uu p) (B_ph q) - 25 * QF 1394 B_Gbb (B_fT p) (B_fT q) - 20 * ∑ m ∈ range 3, ZN m * QF 1394 (B_Rn m) (B_f m p) (B_f m q) + 2 * B_Y p q - ∑ k ∈ range 279, B_er k p * B_er k q) c c = … + 2 * QF 279 B_Y c c - ∑ x ∈ range 279, (∑ p ∈ range 279, c p * B_er x p) ^ 2
  simp only [hV, B_bs h, B_bt h, B_bv h, B_br h, QF_MV, s3, QF_add, QF_sub, QF_mul, QF_gr, zn_e]
lemma B_Sgram : Gram B_SZ := by
  have : B_SZ = fun k j => if B_Sl k = B_Sl j then ∑ t ∈ range (B_Sr (B_Sl k)), (B_Ss k * (B_Sd k t - 32768)) * (B_Ss j * (B_Sd j t - 32768)) else 0 := by
    ext k j; rw [B_SZ]; split_ifs with l
    --> k j : ℕ;  l : B_Sl k = B_Sl j
    --> ⊢ B_Ss k * B_Ss j * (↑(B_St k j + B_Sr (B_Sl k) * 32768 * 32768) - ↑(32768 * (B_Sm k + B_Sm j))) = …
    · rw [← ndot, B_St, if_pos l, B_Sm, B_Sm, ← l]
    --> k j : ℕ;  l : ¬B_Sl k = B_Sl j  ⊢ 0 = 0
    · rfl
  rw [this]; /-> ⊢ Gram fun k j => if B_Sl k = B_Sl j then ∑ t ∈ range (B_Sr (B_Sl k)), B_Ss k * (↑(B_Sd k t) - 32768) * (B_Ss j * (↑(B_Sd j t) - 32768)) else 0 -/ exact Gram.blk B_Sl B_Sr _ fun k => Nat.mod_lt _ (by omega)
lemma B_Tgram : Gram B_TZ := by
  have : B_TZ = fun k j => if B_Tl k = B_Tl j then ∑ t ∈ range (B_Tr (B_Tl k)), (B_Ts k * (B_Td k t - 32768)) * (B_Ts j * (B_Td j t - 32768)) else 0 := by
    ext k j; rw [B_TZ]; split_ifs with l
    --> k j : ℕ;  l : B_Tl k = B_Tl j
    --> ⊢ B_Ts k * B_Ts j * (↑(B_Tt k j + B_Tr (B_Tl k) * 32768 * 32768) - ↑(32768 * (B_Tm k + B_Tm j))) = …
    · rw [← ndot, B_Tt, if_pos l, B_Tm, B_Tm, ← l]
    --> k j : ℕ;  l : ¬B_Tl k = B_Tl j  ⊢ 0 = 0
    · rfl
  rw [this]; /-> ⊢ Gram fun k j => if B_Tl k = B_Tl j then ∑ t ∈ range (B_Tr (B_Tl k)), B_Ts k * (↑(B_Td k t) - 32768) * (B_Ts j * (↑(B_Td j t) - 32768)) else 0 -/ exact Gram.blk B_Tl B_Tr _ fun k => Nat.mod_lt _ (by omega)
lemma B_rdx (h : Facts) {a b c d} (p : (a < 76 ∧ b < 76) ∨ (a < 3 ∧ 76 ≤ b ∧ b < 190)) (q : (c < 76 ∧ d < 76) ∨ (c < 3 ∧ 76 ≤ d ∧ d < 190)) : B_rd a b c d = ER B_B.e a c b d ∧ B_rx a b c d = ER B_B.e a d b c := by
  rw [B_rd, B_rx]; split_ifs
  --> h✝¹ : b < 76;  h✝ : d < 76  ⊢ B_1F a c b d = ER B_B.e a c b d ∧ B_1F a d b c = ER B_B.e a d b c
  · exact ⟨B_1erf h _ _ _ _ (by omega), B_1erf h _ _ _ _ (by omega)⟩
  --> h✝¹ : b < 76;  h✝ : ¬d < 76  ⊢ B_2E c a b d = ER B_B.e a c b d ∧ B_2E c b a d = ER B_B.e a d b c
  · exact ⟨(B_2eri h _ _ _ _ (by omega) (.inl rfl)).trans (E4_a ..), ((B_2eri h _ _ _ _ (by omega) (.inl rfl)).trans (E4_a ..)).trans (ER_c ..)⟩
  --> h✝¹ : ¬b < 76;  h✝ : d < 76  ⊢ B_2E a c d b = ER B_B.e a c b d ∧ B_2E a d c b = ER B_B.e a d b c
  · exact ⟨(B_2eri h _ _ _ _ (by omega) (.inl rfl)).trans (E4_b ..), (B_2eri h _ _ _ _ (by omega) (.inl rfl)).trans (E4_b ..)⟩
  --> h✝¹ : ¬b < 76;  h✝ : ¬d < 76  ⊢ B_3E a c b d = ER B_B.e a c b d ∧ B_4F a d c b = ER B_B.e a d b c
  · exact ⟨B_3eri h _ _ _ _ (by omega) (.inl rfl), (B_4erf h _ _ _ _ (by omega)).trans (E4_b ..)⟩
lemma B_Pspin (h : Facts) : TW 76 190 B_W (fun r => if 76 ≤ r then B_dr r / 5 else 0) B_B.e (1) := by
  obtain ⟨a, p, q, b⟩ := f_B_prs h
  --> a : ∀ k < 3268, B_ka k < 76 ∧ B_kb k < 76 ∨ B_ka k < 3 ∧ 76 ≤ B_kb k ∧ B_kb k < 190
  --> p : ∀ a < 76, ∀ b < 76, B_kx a b < 3268 ∧ (B_ka (B_kx a b) = a ∧ B_kb (B_kx a b) = b ∨ B_ka (B_kx a b) = b ∧ B_kb (B_kx a b) = a)
  --> q : ∀ o < 3, ∀ r < 190, B_kx o r < 3268 ∧ B_ka (B_kx o r) = min o r ∧ B_kb (B_kx o r) = max o r
  --> b : ∀ k < 3268, B_st k + B_ln k ≤ 3268 ∧ ∀ j < 3268, if B_st k ≤ j ∧ j < B_st k + B_ln k then B_kl j = B_kl k ∧ B_st j = B_st k ∧ B_ln j = B_ln k else B_kl j ≠ B_kl k
  refine spin (N := 3268) (A := B_ka) (B := B_kb) (ix := B_kx) (st := B_st) (ln := B_ln) (kl := B_kl) (by simp) p q b B_PX B_PY B_PR B_PXf B_PQ B_PWk B_ku (fun k x j y n => ?_) (fun k x t y => ?_) (fun k t y => by rw [B_PY, if_pos y, B_PY0]) (fun _ _ => rfl) (fun _ _ => rfl) (fun k j => ?_) (fun _ => rfl) (f_B_Ppsd h)
  --> k : ℕ;  x : k < 3268;  j : ℕ;  y : j < 3268;  n : B_kl k ≠ B_kl j  ⊢ Rs B_B.e 1 B_ka B_kb k j = 0
  · have u := a k x; have v := a j y; have w := B_BK
    --> u : B_ka k < 76 ∧ B_kb k < 76 ∨ B_ka k < 3 ∧ 76 ≤ B_kb k ∧ B_kb k < 190
    --> v : B_ka j < 76 ∧ B_kb j < 76 ∨ B_ka j < 3 ∧ 76 ≤ B_kb j ∧ B_kb j < 190;  w : B_B.K = 279
    obtain ⟨_, u, v⟩ := (B_ok h).ez (r := B_ka k) (s := B_kb k) (p := B_ka j) (q := B_kb j) ker_r (by omega) (by omega) (by omega) (by omega) n
    --> left✝ : E4 (fun x => ‖x‖) (B_B.e (B_ka k)) (B_B.e (B_kb k)) (B_B.e (B_ka j)) (B_B.e (B_kb j)) = 0
    --> u : E4 (fun x => ‖x‖) (B_B.e (B_ka k)) (B_B.e (B_ka j)) (B_B.e (B_kb k)) (B_B.e (B_kb j)) = 0
    --> v : E4 (fun x => ‖x‖) (B_B.e (B_ka k)) (B_B.e (B_kb j)) (B_B.e (B_kb k)) (B_B.e (B_ka j)) = 0
    simp only [Rs, ER, u, v]; simp
  --> k : ℕ;  x : k < 3268;  t : ℕ;  y : t < B_ln k  ⊢ B_PR k t = Rs B_B.e 1 B_ka B_kb k (B_st k + t)
  · obtain ⟨u, v⟩ := B_rdx h (a k x) (a (B_st k + t) (by have := (b k x).1; /-> this : B_st k + B_ln k ≤ 3268  ⊢ B_st k + t < 3268 -/ omega))
    --> u : B_rd (B_ka k) (B_kb k) (B_ka (B_st k + t)) (B_kb (B_st k + t)) = ER B_B.e (B_ka k) (B_ka (B_st k + t)) (B_kb k) (B_kb (B_st k + t))
    --> v : B_rx (B_ka k) (B_kb k) (B_ka (B_st k + t)) (B_kb (B_st k + t)) = ER B_B.e (B_ka k) (B_kb (B_st k + t)) (B_kb k) (B_ka (B_st k + t))
    rw [B_PR, if_pos y, u, v, Rs]
  --> k j : ℕ
  --> ⊢ B_PWk k j = ↑(cnt 76 76 B_kx k) * ↑(cnt 76 76 B_kx j) * (B_W (B_ka k) (B_kb k) (B_ka j) (B_kb j) + B_W (B_kb k) (B_ka k) (B_kb j) (B_ka j) + 1 * (B_W (B_ka k) (B_kb k) (B_kb j) (B_ka j) + B_W (B_kb k) (B_ka k) (B_ka j) (B_kb j))) / 2
  · rw [B_PWk, B_PWs, show cnt 76 76 B_kx = B_kc from rfl, ← Nat.cast_mul]; split_ifs with z
    --> z : B_kc k * B_kc j = 0  ⊢ 0 = ↑(B_kc k * B_kc j) * … / 2
    · rw [z]; simp
    --> z : ¬B_kc k * B_kc j = 0
    --> ⊢ ↑(B_kc k * B_kc j) * … / 2 = ↑(B_kc k * B_kc j) * (B_W (B_ka k) (B_kb k) (B_ka j) (B_kb j) + B_W (B_kb k) (B_ka k) (B_kb j) (B_ka j) + 1 * (B_W (B_ka k) (B_kb k) (B_kb j) (B_ka j) + B_W (B_kb k) (B_ka k) (B_ka j) (B_kb j))) / 2
    · rfl
lemma B_Mspin (h : Facts) : TW 76 190 B_W (fun r => if 76 ≤ r then B_dr r / 5 else 0) B_B.e (-1) := by
  obtain ⟨a, p, q, b⟩ := f_B_prs h
  --> a : ∀ k < 3268, B_ka k < 76 ∧ B_kb k < 76 ∨ B_ka k < 3 ∧ 76 ≤ B_kb k ∧ B_kb k < 190
  --> p : ∀ a < 76, ∀ b < 76, B_kx a b < 3268 ∧ (B_ka (B_kx a b) = a ∧ B_kb (B_kx a b) = b ∨ B_ka (B_kx a b) = b ∧ B_kb (B_kx a b) = a)
  --> q : ∀ o < 3, ∀ r < 190, B_kx o r < 3268 ∧ B_ka (B_kx o r) = min o r ∧ B_kb (B_kx o r) = max o r
  --> b : ∀ k < 3268, B_st k + B_ln k ≤ 3268 ∧ ∀ j < 3268, if B_st k ≤ j ∧ j < B_st k + B_ln k then B_kl j = B_kl k ∧ B_st j = B_st k ∧ B_ln j = B_ln k else B_kl j ≠ B_kl k
  refine spin (N := 3268) (A := B_ka) (B := B_kb) (ix := B_kx) (st := B_st) (ln := B_ln) (kl := B_kl) (by simp) p q b B_MX B_MY B_MR B_MXf B_MQ B_MWk B_ku (fun k x j y n => ?_) (fun k x t y => ?_) (fun k t y => by rw [B_MY, if_pos y, B_MY0]) (fun _ _ => rfl) (fun _ _ => rfl) (fun k j => ?_) (fun _ => rfl) (f_B_Mpsd h)
  --> k : ℕ;  x : k < 3268;  j : ℕ;  y : j < 3268;  n : B_kl k ≠ B_kl j  ⊢ Rs B_B.e (-1) B_ka B_kb k j = 0
  · have u := a k x; have v := a j y; have w := B_BK
    --> u : B_ka k < 76 ∧ B_kb k < 76 ∨ B_ka k < 3 ∧ 76 ≤ B_kb k ∧ B_kb k < 190
    --> v : B_ka j < 76 ∧ B_kb j < 76 ∨ B_ka j < 3 ∧ 76 ≤ B_kb j ∧ B_kb j < 190;  w : B_B.K = 279
    obtain ⟨_, u, v⟩ := (B_ok h).ez (r := B_ka k) (s := B_kb k) (p := B_ka j) (q := B_kb j) ker_r (by omega) (by omega) (by omega) (by omega) n
    --> left✝ : E4 (fun x => ‖x‖) (B_B.e (B_ka k)) (B_B.e (B_kb k)) (B_B.e (B_ka j)) (B_B.e (B_kb j)) = 0
    --> u : E4 (fun x => ‖x‖) (B_B.e (B_ka k)) (B_B.e (B_ka j)) (B_B.e (B_kb k)) (B_B.e (B_kb j)) = 0
    --> v : E4 (fun x => ‖x‖) (B_B.e (B_ka k)) (B_B.e (B_kb j)) (B_B.e (B_kb k)) (B_B.e (B_ka j)) = 0
    simp only [Rs, ER, u, v]; simp
  --> k : ℕ;  x : k < 3268;  t : ℕ;  y : t < B_ln k  ⊢ B_MR k t = Rs B_B.e (-1) B_ka B_kb k (B_st k + t)
  · obtain ⟨u, v⟩ := B_rdx h (a k x) (a (B_st k + t) (by have := (b k x).1; omega))
    --> u : B_rd (B_ka k) (B_kb k) (B_ka (B_st k + t)) (B_kb (B_st k + t)) = ER B_B.e (B_ka k) (B_ka (B_st k + t)) (B_kb k) (B_kb (B_st k + t))
    --> v : B_rx (B_ka k) (B_kb k) (B_ka (B_st k + t)) (B_kb (B_st k + t)) = ER B_B.e (B_ka k) (B_kb (B_st k + t)) (B_kb k) (B_ka (B_st k + t))
    rw [B_MR, if_pos y, u, v, Rs]
  --> k j : ℕ
  --> ⊢ B_MWk k j = ↑(cnt 76 76 B_kx k) * ↑(cnt 76 76 B_kx j) * (B_W (B_ka k) (B_kb k) (B_ka j) (B_kb j) + B_W (B_kb k) (B_ka k) (B_kb j) (B_ka j) + -1 * (B_W (B_ka k) (B_kb k) (B_kb j) (B_ka j) + B_W (B_kb k) (B_ka k) (B_ka j) (B_kb j))) / 2
  · rw [B_MWk, B_MWs, show cnt 76 76 B_kx = B_kc from rfl, ← Nat.cast_mul]; split_ifs with z
    --> z : B_kc k * B_kc j = 0  ⊢ 0 = ↑(B_kc k * B_kc j) * … / 2
    · rw [z]; simp
    --> z : ¬B_kc k * B_kc j = 0
    --> ⊢ ↑(B_kc k * B_kc j) * … / 2 = ↑(B_kc k * B_kc j) * (B_W (B_ka k) (B_kb k) (B_ka j) (B_kb j) + B_W (B_kb k) (B_ka k) (B_kb j) (B_ka j) + -1 * (B_W (B_ka k) (B_kb k) (B_kb j) (B_ka j) + B_W (B_kb k) (B_ka k) (B_ka j) (B_kb j))) / 2
    · rfl
lemma B_main (h : Facts) (u) (s : (Mo fun c => pt (nuB c)).IsState u) : -19.371628 + nuclearRepulsion (nuc fun c => pt (nuB c)) ≤ (Mo fun c => pt (nuB c)).energy u := by
  have := lower2 (K := 279) (B_ok h).on (by omega) B_hh 0.385 (-30 * 0.13001 - 30 * 0.0285290 - B_SZ 0 0) (B_one h) (B_Pspin h) (B_Mspin h)
    (fun g O r => sdp (La := B_La) (hP := B_hP) (ξ := 0.0285290) (z := 0.13001) (d := B_dr) r (by omega) B_id B_Sgram B_Tgram (Gram.sum 76 fun t => Gram.one fun a => B_ld a t) (by norm_num) (f_B_fin h).1 (fun _ _ => rfl) fun _ _ _ _ => rfl) u s
  --> this : -30 * 0.13001 - 30 * 285290e-7 - B_SZ 0 0 - 6 * 0.385 + nuclearRepulsion (nuc fun c => pt (nuB c)) ≤ (Mo fun c => pt (nuB c)).energy u
  linarith [(f_B_fin h).2]

end
theorem main : Facts → Claim (-0.0208041) ∧ ¬Claim (0.1569263) := by
  intro h
  --> h : Facts
  have a := sandw (A_main h) (UA_main h)
  --> a : -19.332011 + nuclearRepulsion (nuc fun c => pt (Numerics.nuA c)) ≤ (molecule 6 3 (nuc fun c => pt (Numerics.nuA c))).groundEnergy ∧ (molecule 6 3 (nuc fun c => pt (Numerics.nuA c))).groundEnergy < -19.238747 + nuclearRepulsion (nuc fun c => pt (Numerics.nuA c))
  have b := sandw (B_main h) (UB_main h)
  --> b : -19.371628 + nuclearRepulsion (nuc fun c => pt (Numerics.nuB c)) ≤ (molecule 6 3 (nuc fun c => pt (Numerics.nuB c))).groundEnergy ∧ (molecule 6 3 (nuc fun c => pt (Numerics.nuB c))).groundEnergy < -19.287162 + nuclearRepulsion (nuc fun c => pt (Numerics.nuB c))
  rw [geoA] at a; rw [geoB, repB] at b
  --> a : -19.332011 + nuclearRepulsion geometryA ≤ (molecule 6 3 geometryA).groundEnergy ∧ (molecule 6 3 geometryA).groundEnergy < -19.238747 + nuclearRepulsion geometryA
  --> b : -19.371628 + 8.5 / 2.507 ≤ (molecule 6 3 geometryB).groundEnergy ∧ (molecule 6 3 geometryB).groundEnergy < -19.287162 + 8.5 / 2.507
  have c := abs_le.1 repA
  --> c : -1e-7 ≤ nuclearRepulsion geometryA - 3.4145517 ∧ nuclearRepulsion geometryA - 3.4145517 ≤ 1e-7
  unfold Claim quantity
  --> ⊢ -208041e-7 ≤ (molecule 6 3 geometryA).groundEnergy - (molecule 6 3 geometryB).groundEnergy ∧ ¬0.1569263 ≤ (molecule 6 3 geometryA).groundEnergy - (molecule 6 3 geometryB).groundEnergy
  constructor
  --> ⊢ -208041e-7 ≤ (molecule 6 3 geometryA).groundEnergy - (molecule 6 3 geometryB).groundEnergy
  · linarith [a.1, b.2, c.1]
  --> ⊢ ¬0.1569263 ≤ (molecule 6 3 geometryA).groundEnergy - (molecule 6 3 geometryB).groundEnergy
  · linarith [a.2, b.1, c.2]
```
